# LiBH⁻ in every geometry: bounds proved in Lean

## Problem

I want rigorous lower and upper bounds on the infimum of the ground-state energy of LiBH⁻ (10 electrons), in hartree, over all geometries. The nuclei may be arbitrarily close together or far apart. The Hamiltonian is the nonrelativistic Coulomb one, with point nuclei clamped at each geometry, and the energy includes their repulsion.

## Result

The exact value is between -38.8534 and -32.7574. The bounds differ by 16% of the size of the lower one.

## The claim in Lean 4

```lean
import Mathlib

open MeasureTheory

abbrev Space := EuclideanSpace ℝ (Fin 3)

/-- `N` quantum particles: their masses, their potential energy, and a condition on their wave function. -/
structure Particles (N : ℕ) where
  mass : Fin N → ℝ
  potential : (Fin N → Space) → ℝ
  Allowed : ((Fin N → Space) → ℝ) → Prop

def Particles.IsState {N : ℕ} (S : Particles N) (ψ : (Fin N → Space) → ℝ) : Prop :=
  ContDiff ℝ (⊤ : ℕ∞) ψ ∧ HasCompactSupport ψ ∧ S.Allowed ψ ∧ ∫ x, ψ x ^ 2 = 1

noncomputable def kinetic {N : ℕ} (mass : Fin N → ℝ) (ψ : (Fin N → Space) → ℝ)
    (x : Fin N → Space) : ℝ :=
  ∑ i, ∑ k, fderiv ℝ ψ x (Pi.single i (EuclideanSpace.single k 1)) ^ 2 / (2 * mass i)

noncomputable def Particles.energy {N : ℕ} (S : Particles N) (ψ : (Fin N → Space) → ℝ) : ℝ :=
  ∫ x, (kinetic S.mass ψ x + S.potential x * ψ x ^ 2)

noncomputable def Particles.groundEnergy {N : ℕ} (S : Particles N) : ℝ :=
  sInf (S.energy '' {ψ | S.IsState ψ})

/-- The Pauli principle for electrons, of which the first `up` have spin up and the rest spin down. -/
def Pauli {N : ℕ} (up : ℕ) (ψ : (Fin N → Space) → ℝ) : Prop :=
  ∀ i j : Fin N, i ≠ j → (i.val < up ↔ j.val < up) → ∀ x, ψ (x ∘ Equiv.swap i j) = -ψ x

/-- The Coulomb energy of electrons at `x`, among nuclei given as (charge, position). -/
noncomputable def coulomb {N : ℕ} (nuclei : List (ℝ × Space)) (x : Fin N → Space) : ℝ :=
  ∑ i, ((∑ j ∈ Finset.Iio i, 1 / ‖x i - x j‖) - (nuclei.map fun n => n.1 / ‖x i - n.2‖).sum)

/-- The Coulomb repulsion of the nuclei, with each pair counted once. -/
noncomputable def nuclearRepulsion : List (ℝ × Space) → ℝ
  | [] => 0
  | n :: rest => (rest.map fun m => n.1 * m.1 / ‖n.2 - m.2‖).sum + nuclearRepulsion rest

/-- `N` electrons, `up` of them with spin up, among fixed nuclei. -/
noncomputable def molecule (N up : ℕ) (nuclei : List (ℝ × Space)) : Particles N where
  mass _ := 1
  potential x := coulomb nuclei x + nuclearRepulsion nuclei
  Allowed := Pauli up

/-- The same particles, with a further condition on their wave function. -/
def Particles.restrict {N : ℕ} (S : Particles N) (P : ((Fin N → Space) → ℝ) → Prop) : Particles N :=
  { S with Allowed := fun ψ => S.Allowed ψ ∧ P ψ }

/-- The same particles, with `V` added to their potential energy. -/
def Particles.perturb {N : ℕ} (S : Particles N) (V : (Fin N → Space) → ℝ) : Particles N :=
  { S with potential := fun x => S.potential x + V x }

/-- The energy levels, by the min-max principle. They are counted from 0, with multiplicity. -/
noncomputable def Particles.level {N : ℕ} (S : Particles N) (k : ℕ) : ℝ :=
  sInf {E | ∃ ψ : Fin (k + 1) → (Fin N → Space) → ℝ, ∀ c : Fin (k + 1) → ℝ, ∑ a, c a ^ 2 = 1 →
    S.IsState (∑ a, c a • ψ a) ∧ S.energy (∑ a, c a • ψ a) ≤ E}

noncomputable def mean {N : ℕ} (f ψ : (Fin N → Space) → ℝ) : ℝ :=
  ∫ x, f x * ψ x ^ 2

/-- The value of `A` in the ground state, or its least value if there are several: the lower limit of
`A ψ` as the energy of `ψ` tends to the lowest. -/
noncomputable def Particles.groundValue {N : ℕ} (S : Particles N) (A : ((Fin N → Space) → ℝ) → ℝ) : ℝ :=
  sSup {a | ∃ ε > 0, ∀ ψ, S.IsState ψ → S.energy ψ ≤ S.groundEnergy + ε → a ≤ A ψ}

/-- The ground-state energy with nuclei of the given charges at `R`. -/
noncomputable def surface (N up : ℕ) {M : ℕ} (charges : Fin M → ℝ) (R : Fin M → Space) : ℝ :=
  (molecule N up (List.ofFn fun a => (charges a, R a))).groundEnergy

noncomputable def energyAt : (Fin 3 → Space) → ℝ :=
  surface 10 5 ![5, 3, 1]

noncomputable def quantity : ℝ :=
  sInf (energyAt '' {R | Function.Injective R})

def Claim (bound : ℝ) : Prop :=
  bound ≤ quantity
```

## Numerical facts

These assertions were checked in ball arithmetic. The proof assumes them, as the proposition `Facts` about exact real numbers, with their definitions in the namespace `Numerics`. A body of `...` stands for an array in the certificate.

```python
# Left out here: 65 repetitive lines, which define qm_gauss_derivative, qm_gauss_coefficient, qm_boys_down, qm_hermite_coulomb, qm_expansion, qm_product, qm_overlap, qm_slopes, qm_triple, kap.

def grid(n: Nat, i: Nat) -> Real:
    return (real(i) / real(n + 1 - i)) ** 2 / 2
# The smooth kernel w, smeared with Gaussians of total width s.
def wNum() -> Nat: ...
def wRaw(k: Nat, i: Nat) -> Real: ...
@table(wNum())
def wExp(k: Nat) -> Real:
    return exp(wRaw(k, 0))
def wSm(s: Real, q: Real) -> Real:
    return sum(abs(wRaw(k, 1)) / sqrt(1 + wExp(k) * s) ** 3 * exp(-(wExp(k) / (1 + wExp(k) * s)) * q) for k in range(wNum()))
def sgN(k: Nat) -> Nat: ...
def sgRaw(k: Nat, m: Nat, i: Nat) -> Real: ...
def sgQ(k: Nat, m: Nat) -> Real:
    return abs(sgRaw(k, m, 1))
def sgW(k: Nat, m: Nat) -> Real:
    return exp(sgRaw(k, m, 0))
def chg(k: Nat) -> Real:
    return 5 if k == 0 else 3 if k == 1 else 1 if k == 2 else 0
def scr(k: Nat, q: Real) -> Real:
    return sum(sgQ(k, m) * wSm(sgW(k, m), q) for m in range(sgN(k)))
def ccl(k: Nat, l: Nat, q: Real) -> Real:
    return sum(sgQ(k, m) * sgQ(l, n) * wSm(sgW(k, m) + sgW(l, n), q) for m in range(sgN(k)) for n in range(sgN(l)))
assert sgN(3) == 0
# 1/r + dee >= w + 1/Phi
def dee() -> Real: ...
def phN(i: Nat) -> Nat: ...
def phX(j: Nat) -> Real: ...
def phY(j: Nat) -> Real: ...
def phA(j: Nat) -> Real: ...
def phT() -> Real: ...
def Phi(q: Real) -> Real:
    return sum(abs(phX(j)) * (1 - exp(-abs(phT()) * q)) ** j for j in range(phN(0))) + sum(abs(phY(j)) * (1 - exp(-abs(phA(j)) * q)) for j in range(phN(1)))
def eeN() -> Nat: ...
assert 0 < Phi(0) and 0 < phN(0) and wSm(0, grid(eeN(), eeN()) ** 2) + 1 / Phi(grid(eeN(), eeN()) ** 2) <= dee()
assert all(wSm(0, grid(eeN(), i) ** 2) + 1 / Phi(grid(eeN(), i) ** 2) <= 1 / grid(eeN(), i + 1) + dee() for i in range(eeN()))
# Types t: Z/r - scr <= U + tDel + tOm exp(-tA r^2)|grad|^2, after dividing coefficients by the Jensen factors exp(a tVar).
def nTy() -> Nat: ...
def tKind(t: Nat) -> Nat: ...
def tVar(t: Nat) -> Real: ...
def tDel(t: Nat) -> Real: ...
def tOm(t: Nat) -> Real: ...
def tAl(t: Nat) -> Real: ...
def tGrid(t: Nat) -> Nat: ...
def uNum(t: Nat) -> Nat: ...
def uRaw(t: Nat, k: Nat, i: Nat) -> Real: ...
def uEx(t: Nat, k: Nat) -> Real:
    return abs(uRaw(t, k, 0))
def uCo(t: Nat, k: Nat) -> Real:
    return abs(uRaw(t, k, 1))
def uPot(t: Nat, q: Real) -> Real:
    return sum(uCo(t, k) * exp(-uEx(t, k) * q) for k in range(uNum(t)))
@table(nTy())
def cusp(t: Nat) -> Real:
    return chg(tKind(t)) ** 2 / (4 * (tOm(t) * exp(-tAl(t) * tVar(t))))
def uCell(t: Nat, i: Nat) -> Real:
    a = grid(tGrid(t), i)
    b = grid(tGrid(t), i + 1)
    return scr(tKind(t), b ** 2) + uPot(t, b ** 2 + tVar(t)) + tDel(t) - chg(tKind(t)) * (tAl(t) * b if i == 0 else (1 - exp(-tAl(t) * b ** 2)) / a) - exp(-tAl(t) * a ** 2) * (chg(tKind(t)) * tAl(t) * b + cusp(t))
assert all(0 < tDel(t) and 0 < tOm(t) and 0 < tAl(t) and 0 <= tVar(t) and 0 < tGrid(t) and 2 * chg(tKind(t)) / grid(tGrid(t), tGrid(t)) + exp(-tAl(t) * grid(tGrid(t), tGrid(t)) ** 2) * cusp(t) <= tDel(t) for t in range(nTy()))
assert all(0 <= uCell(t, i) for t in range(nTy()) for i in range(tGrid(t)))
# Lines below the screened nuclear repulsion: lnA - |lnB| q <= Z Z'/r - ccl.
def nLn() -> Nat: ...
def lnG() -> Nat: ...
def lnK(m: Nat, i: Nat) -> Nat: ...
def lnA(m: Nat) -> Real: ...
def lnB(m: Nat) -> Real: ...
def line(m: Nat, q: Real) -> Real:
    return lnA(m) - abs(lnB(m)) * q
@table(lnG() + 1)
def lnR(i: Nat) -> Real:
    return grid(lnG(), i)
@table(lnG() + 1, 4, 4)
def lnC(i: Nat, k: Nat, l: Nat) -> Real:
    return ccl(k, l, lnR(i) ** 2)
assert all(line(m, lnR(lnG()) ** 2) + lnC(lnG(), lnK(m, 0), lnK(m, 1)) <= 0 and all(line(m, lnR(i) ** 2) + lnC(i, lnK(m, 0), lnK(m, 1)) <= chg(lnK(m, 0)) * chg(lnK(m, 1)) / lnR(i + 1) for i in range(lnG())) for m in range(nLn()))
def tiny() -> Real: ...
assert 16 <= nLn() and all(lnK(4 * k + l, 0) == k and lnK(4 * k + l, 1) == l and lnB(4 * k + l) == 0 and -tiny() <= lnA(4 * k + l) for k in range(4) for l in range(4))
# Tails for the localisation, with two sets p of parameters: V_k(r) min(1, (imK (r - imR))^2) <= imT for r >= imR.
def imK(p: Nat) -> Real: ...
def imR(p: Nat) -> Real: ...
def imD(p: Nat) -> Real: ...
def imT(p: Nat, k: Nat) -> Real: ...
assert all(0 < imK(p) and 0 < imR(p) and pi / 2 < imK(p) * (imD(p) - 2 * imR(p)) for p in range(2))
assert all(chg(k) / (imR(p) + lnR(lnG())) <= imT(p, k) and all((chg(k) / (imR(p) + lnR(i)) - scr(k, (imR(p) + lnR(i + 1)) ** 2)) * min(1, (imK(p) * lnR(i + 1)) ** 2) <= imT(p, k) for i in range(lnG())) for p in range(2) for k in range(4))

# A function is an angular part A (sum of angC * derivatives angX) applied to a radial part (t, r) (sum of radC * Gaussians gex(radS + k)).
def nEx() -> Nat: ...
def exLog(e: Nat) -> Real: ...
@table(nEx())
def gex(e: Nat) -> Real:
    return exp(exLog(e))
def nAng() -> Nat: ...
def angN(A: Nat) -> Nat: ...
def angL(A: Nat) -> Nat: ...
def angC(A: Nat, k: Nat) -> Real: ...
def angX(A: Nat, k: Nat, d: Nat) -> Nat: ...
def radS(t: Nat, r: Nat) -> Nat: ...
def radN(t: Nat, r: Nat) -> Nat: ...
def radC(t: Nat, r: Nat, k: Nat) -> Real: ...
def nRad() -> Nat: ...
def nDeg() -> Nat: ...
# The coefficient of x^k in the n-th derivative of exp(-x^2), divided by exp(-x^2).
def hmc(n: Nat, k: Nat) -> Real:
    return (1 if k == 0 else 0) if n == 0 else -2 * ((0 if k == 0 else hmc(n - 1, k - 1)) + (0 if n == 1 else (n - 1) * hmc(n - 2, k)))
assert all(angX(A, k, 0) + angX(A, k, 1) + angX(A, k, 2) == angL(A) for A in range(nAng()) for k in range(angN(A)))
assert all(a + b + c == angL(A) or sum(angC(A, k) * (hmc(angX(A, k, 0), a) * hmc(angX(A, k, 1), b) * hmc(angX(A, k, 2), c)) for k in range(angN(A))) == 0 for A in range(nAng()) for a in range(angL(A) + 1) for b in range(angL(A) + 1) for c in range(angL(A) + 1))
def muF(a: Real, b: Real, j: Nat) -> Real:
    return sqrt(pi / (a + b)) ** 3 * (-2 * (a * b / (a + b))) ** j
@table(nEx(), nEx(), nDeg())
def muP(e: Nat, f: Nat, j: Nat) -> Real:
    return muF(gex(e), gex(f), j)
@table(nEx(), nEx())
def muE(e: Nat, f: Nat) -> Real:
    return -(gex(e) * gex(f) / (gex(e) + gex(f)))
# Pairs g of families: type geoT(g, 0) at (0, 0, geoZ(g)) relative to type geoT(g, 1). The first nTy are (t, t, 0).
def nGeo() -> Nat: ...
def geoT(g: Nat, d: Nat) -> Nat: ...
def geoZ(g: Nat) -> Real: ...
assert all(geoT(t, 0) == t and geoT(t, 1) == t and geoZ(t) == 0 for t in range(nTy()))
@table(nDeg(), nDeg())
def cf0(n: Nat, j: Nat) -> Real:
    return qm_gauss_coefficient(n, j, 0)
@table(nGeo(), nDeg(), nDeg())
def cfZ(g: Nat, n: Nat, j: Nat) -> Real:
    return qm_gauss_coefficient(n, j, geoZ(g))
@table(nGeo(), nDeg(), nDeg(), nDeg(), nDeg())
def gN0(g: Nat, a: Nat, b: Nat, c: Nat, j: Nat) -> Real:
    return cf0(a, a // 2) * sum(cf0(b, i) * cfZ(g, c, j - a // 2 - i) for i in range(j + 1 - a // 2))
@table(nGeo(), nDeg() - 2, nDeg() - 2, nDeg() - 2, nDeg())
def gN1(g: Nat, a: Nat, b: Nat, c: Nat, j: Nat) -> Real:
    return kap() * gN0(g, a, b, c, j) - (gN0(g, a + 2, b, c, j) + gN0(g, a, b + 2, c, j) + gN0(g, a, b, c + 2, j)) / 2
@table(nGeo(), nDeg() - 4, nDeg() - 4, nDeg() - 4, nDeg())
def gN2(g: Nat, a: Nat, b: Nat, c: Nat, j: Nat) -> Real:
    return kap() * gN1(g, a, b, c, j) - (gN1(g, a + 2, b, c, j) + gN1(g, a, b + 2, c, j) + gN1(g, a, b, c + 2, j)) / 2
def gNo(g: Nat, o: Nat, a: Nat, b: Nat, c: Nat, j: Nat) -> Real:
    return gN0(g, a, b, c, j) if o == 0 else gN1(g, a, b, c, j) if o == 1 else gN2(g, a, b, c, j)
@table(nGeo(), 3, nAng(), nAng(), nDeg())
def gAng(g: Nat, o: Nat, A: Nat, B: Nat, j: Nat) -> Real:
    return (-1) ** angL(A) * sum(angC(A, k) * angC(B, l) * gNo(g, o, angX(A, k, 0) + angX(B, l, 0), angX(A, k, 1) + angX(B, l, 1), angX(A, k, 2) + angX(B, l, 2), j) for k in range(angN(A)) for l in range(angN(B)))
@table(nGeo(), nEx(), nEx(), nDeg())
def gPrm(g: Nat, e: Nat, f: Nat, j: Nat) -> Real:
    return exp(muE(e, f) * geoZ(g) ** 2) * muP(e, f, j)
@table(nGeo(), nRad(), nEx(), nDeg())
def gHalf(g: Nat, r: Nat, f: Nat, j: Nat) -> Real:
    return sum(radC(geoT(g, 0), r, k) * gPrm(g, radS(geoT(g, 0), r) + k, f, j) for k in range(radN(geoT(g, 0), r)))
@table(nGeo(), nRad(), nRad(), nDeg())
def gRad(g: Nat, r: Nat, p: Nat, j: Nat) -> Real:
    return sum(radC(geoT(g, 1), p, k) * gHalf(g, r, radS(geoT(g, 1), p) + k, j) for k in range(radN(geoT(g, 1), p)))
# <(A, r), K^o (B, p)>, where K = kap - Laplacian/2.
def gInt(g: Nat, o: Nat, A: Nat, r: Nat, B: Nat, p: Nat) -> Real:
    return sum(gAng(g, o, A, B, j) * gRad(g, r, p, j) for j in range(angL(A) + angL(B) + 2 * o + 1))
# D n a (x - A) * D m b (x - B) = sum_u hEx(a, b, A - B, n, m, u) * D u (a + b) (x - P).
def hE0(a: Real, b: Real, X: Real, n: Nat, u: Nat) -> Real:
    return (exp(-(a * b / (a + b)) * X ** 2) if u == 0 else 0) if n == 0 else -2 * a * (-b * X / (a + b) * hE0(a, b, X, n - 1, u) - (0 if u == 0 else hE0(a, b, X, n - 1, u - 1)) / (2 * (a + b)) - (u + 1) * hE0(a, b, X, n - 1, u + 1) + (0 if n == 1 else (n - 1) * hE0(a, b, X, n - 2, u)))
def hEx(a: Real, b: Real, X: Real, n: Nat, m: Nat, u: Nat) -> Real:
    return hE0(a, b, X, n, u) if m == 0 else -2 * b * (a * X / (a + b) * hEx(a, b, X, n, m - 1, u) - (0 if u == 0 else hEx(a, b, X, n, m - 1, u - 1)) / (2 * (a + b)) - (u + 1) * hEx(a, b, X, n, m - 1, u + 1) + (0 if m == 1 else (m - 1) * hEx(a, b, X, n, m - 2, u)))
# Members i of the family of type t: angular part memA, radial part memR, order memO of the functional <K^o f, .>, auxiliary radial parts memP, memQ.
def famN(t: Nat) -> Nat: ...
def famL(t: Nat) -> Nat: ...
def radL(t: Nat, r: Nat) -> Nat: ...
def memA(t: Nat, i: Nat) -> Nat: ...
def memR(t: Nat, i: Nat) -> Nat: ...
def memO(t: Nat, i: Nat) -> Nat: ...
def memP(t: Nat, i: Nat) -> Nat: ...
def memQ(t: Nat, i: Nat) -> Nat: ...
assert all(memA(t, i) < nAng() and memO(t, i) <= 1 and angL(memA(t, i)) <= famL(t) and radL(t, memR(t, i)) == angL(memA(t, i)) for t in range(nTy()) for i in range(famN(t)))

# U + tDel <= tEps K on the kernel of sum (2l+1) nodeN functionals. Flux r * flux(.., 0 or 1) at the left and right ends of cells.
def tEps(t: Nat) -> Real: ...
def cntL(t: Nat) -> Nat: ...
def cntN(t: Nat) -> Nat: ...
def nodeN(t: Nat, l: Nat) -> Nat: ...
def node(t: Nat, l: Nat, k: Nat) -> Nat: ...
def nodeK(t: Nat, l: Nat, i: Nat) -> Nat: ...
def fxO(t: Nat, l: Nat) -> Nat: ...
def fxD(i: Nat, e: Nat) -> Real: ...
def flux(t: Nat, l: Nat, i: Nat, e: Nat) -> Real:
    return fxD(fxO(t, l) + i, e)
def cntR(t: Nat, i: Nat) -> Real:
    return 16 * (real(i) / cntN(t)) ** 3
def cntQ(t: Nat, r: Real) -> Real:
    return 2 * kap() - 2 * (uPot(t, r ** 2) + tDel(t)) / tEps(t)
def cntCell(t: Nat, l: Nat, i: Nat) -> Real:
    a = cntR(t, i)
    b = cntR(t, i + 1)
    q = cntQ(t, a)
    return real(l) * (real(l) + 1) + min(q * a ** 2, q * b ** 2) - (flux(t, l, i, 1) * b - flux(t, l, i, 0) * a) / (b - a) - max(abs(flux(t, l, i, 0)), abs(flux(t, l, i, 1))) ** 2
assert all(0 < tEps(t) and 0 < cntN(t) and nodeN(t, cntL(t)) == 0 and 0 <= cntQ(t, cntR(t, cntN(t))) for t in range(nTy()))
assert all(flux(t, l, cntN(t), 0) == 0 and all(0 <= cntCell(t, l, i) and (flux(t, l, i + 1, 0) <= flux(t, l, i, 1) or nodeK(t, l, i) < nodeN(t, l) and node(t, l, nodeK(t, l, i)) == i + 1) for i in range(cntN(t))) for t in range(nTy()) for l in range(cntL(t) + 1))

# g_a is member gOff + a. For all psi, e, with U including tDel, F = sum K(g_a, .)^2, Om the gradient term:
# U(psi) + Om(psi) <= F(psi) + tC1 (U(e) - F(e)) + tC2 Om(e) + tTh K(psi - e) - sum tNu K(g_a, psi - e)^2.
def gNum(t: Nat) -> Nat: ...
def gOff(t: Nat) -> Nat: ...
def tPar(t: Nat, i: Nat) -> Real: ...
def gPar(t: Nat, a: Nat, i: Nat) -> Real: ...
def tTh(t: Nat) -> Real: ...
def tExact(t: Nat) -> Nat: ...
def gAn(t: Nat, a: Nat) -> Nat:
    return memA(t, gOff(t) + a)
def gRa(t: Nat, a: Nat) -> Nat:
    return memR(t, gOff(t) + a)
def gRq(t: Nat, a: Nat) -> Nat:
    return memQ(t, gOff(t) + a)
# The weight 1 for u = 0, and uPot otherwise.
def wtN(t: Nat, u: Nat) -> Nat:
    return 1 if u == 0 else uNum(t)
def wtE(t: Nat, u: Nat, k: Nat) -> Real:
    return 0 if u == 0 else uEx(t, k)
def wtC(t: Nat, u: Nat, k: Nat) -> Real:
    return 1 if u == 0 else uCo(t, k)
def wrE(t: Nat, r: Nat, u: Nat, k: Nat, w: Nat) -> Real:
    return gex(radS(t, r) + k) + wtE(t, u, w)
def wrC(t: Nat, l: Nat, r: Nat, u: Nat, k: Nat, w: Nat) -> Real:
    return radC(t, r, k) * wtC(t, u, w) * (gex(radS(t, r) + k) / wrE(t, r, u, k, w)) ** l
def wRad(t: Nat, l: Nat, r: Nat, u: Nat, m: Nat, p: Nat, v: Nat, j: Nat) -> Real:
    @table(radN(t, p), wtN(t, v))
    def C(i: Nat, x: Nat) -> Real:
        return wrC(t, m, p, v, i, x)
    return sum(wrC(t, l, r, u, k, w) * sum(C(i, x) * muF(wrE(t, r, u, k, w), wrE(t, p, v, i, x), j) for i in range(radN(t, p)) for x in range(wtN(t, v))) for k in range(radN(t, r)) for w in range(wtN(t, u)))
# A cache for wRad.
def wwK(t: Nat, r: Nat, p: Nat, v: Nat) -> Nat: ...
def weC(t: Nat, l: Nat, e: Nat, u: Nat, w: Nat) -> Real:
    return wtC(t, u, w) * (gex(e) / (gex(e) + wtE(t, u, w))) ** l
def wEx(t: Nat, l: Nat, e: Nat, f: Nat, v: Nat, j: Nat) -> Real:
    @table(wtN(t, v))
    def C(x: Nat) -> Real:
        return weC(t, l, f, v, x)
    return sum(weC(t, l, e, 1, w) * sum(C(x) * muF(gex(e) + wtE(t, 1, w), gex(f) + wtE(t, v, x), j) for x in range(wtN(t, v))) for w in range(wtN(t, 1)))
def weK(t: Nat, l: Nat, e: Nat, f: Nat, v: Nat) -> Nat: ...
def weL() -> Nat: ...
def weN() -> Nat: ...
@table(weN(), weN(), nTy(), weL(), 2, 3)
def weT(e: Nat, f: Nat, t: Nat, l: Nat, v: Nat, i: Nat) -> Real:
    return wEx(t, l, e, f, v, l + i) if i < weK(t, l, e, f, v) else 0
def wExC(t: Nat, l: Nat, e: Nat, f: Nat, v: Nat, i: Nat) -> Real:
    return weT(e, f, t, l, v, i) if i < weK(t, l, e, f, v) else wEx(t, l, e, f, v, l + i)
def wRad2(t: Nat, l: Nat, r: Nat, p: Nat, v: Nat, j: Nat) -> Real:
    return sum(radC(t, r, k) * sum(radC(t, p, i) * wExC(t, l, radS(t, r) + k, radS(t, p) + i, v, j) for i in range(radN(t, p))) for k in range(radN(t, r)))
@table(nTy(), nRad(), nRad(), 2, 3)
def wwR(t: Nat, r: Nat, p: Nat, v: Nat, i: Nat) -> Real:
    return wRad2(t, radL(t, r), r, p, v, i) if i < wwK(t, r, p, v) else 0
def wRadC(t: Nat, l: Nat, r: Nat, u: Nat, m: Nat, p: Nat, v: Nat, j: Nat) -> Real:
    return wwR(t, r, p, v, j - l) if u == 1 and radL(t, r) == l and m == l and l <= j and j - l < wwK(t, r, p, v) else wRad(t, l, r, u, m, p, v, j)
# <weight_u (A, r), K^o weight_v (B, p)> on one centre.
def wInt(t: Nat, o: Nat, A: Nat, r: Nat, u: Nat, B: Nat, p: Nat, v: Nat) -> Real:
    return sum(0 if gAng(t, o, A, B, j) == 0 else gAng(t, o, A, B, j) * wRadC(t, angL(A), r, u, angL(B), p, v, j) for j in range(angL(A) + angL(B) + 2 * o + 1))
def gMax() -> Nat: ...
@table(nTy(), gMax(), gMax())
def atLo(t: Nat, a: Nat, b: Nat) -> Real:
    return wInt(t, 0, gAn(t, a), gRq(t, a), 1, gAn(t, b), gRq(t, b), 0) + (wInt(t, 0, gAn(t, a), gRq(t, a), 1, gAn(t, b), gRq(t, b), 1) - 2 * wInt(t, 1, gAn(t, a), gRq(t, a), 1, gAn(t, b), gRa(t, b), 0) + gInt(t, 2, gAn(t, a), gRa(t, a), gAn(t, b), gRa(t, b))) / tDel(t) if a < gNum(t) and b < gNum(t) else 0
@table(nTy(), gMax(), gMax())
def atK(t: Nat, a: Nat, b: Nat) -> Real:
    return gInt(t, 1, gAn(t, a), gRa(t, a), gAn(t, b), gRa(t, b)) if a < gNum(t) and b < gNum(t) else 0
@table(nTy(), gMax(), gMax())
def atU(t: Nat, a: Nat, b: Nat) -> Real:
    return wInt(t, 0, gAn(t, a), gRa(t, a), 1, gAn(t, b), gRa(t, b), 0) + tDel(t) * gInt(t, 0, gAn(t, a), gRa(t, a), gAn(t, b), gRa(t, b)) if a < gNum(t) and b < gNum(t) else 0
def atF(t: Nat, a: Nat, b: Nat) -> Real:
    return sum(atK(t, c, a) * atK(t, c, b) for c in range(gNum(t)))
def exMax() -> Nat: ...
@table(exMax(), exMax(), 5, 5, 9)
def omEx(e: Nat, f: Nat, n: Nat, m: Nat, u: Nat) -> Real:
    return hEx(gex(e), gex(f), 0, n, m, u)
# The integral of D n a x * D m b x * exp(-tAl x^2).
@table(nTy(), exMax(), exMax(), 5, 5)
def omOne(t: Nat, e: Nat, f: Nat, n: Nat, m: Nat) -> Real:
    return sqrt(pi / (gex(e) + gex(f) + tAl(t))) * sum(omEx(e, f, n, m, u) * qm_gauss_derivative(u, (gex(e) + gex(f)) * tAl(t) / (gex(e) + gex(f) + tAl(t)), 0) for u in range(n + m + 1))
def omInt(t: Nat, A: Nat, r: Nat, B: Nat, p: Nat) -> Real:
    return sum(angC(A, k) * radC(t, r, i) * sum(angC(B, l) * radC(t, p, j) * sum(prod(omOne(t, radS(t, r) + i, radS(t, p) + j, angX(A, k, d) + (1 if d == g else 0), angX(B, l, d) + (1 if d == g else 0)) for d in range(3)) for g in range(3)) for l in range(angN(B)) for j in range(radN(t, p))) for k in range(angN(A)) for i in range(radN(t, r)))
def atO(t: Nat, a: Nat, b: Nat) -> Real:
    return 2 * tOm(t) * atK(t, a, b) if tExact(t) == 0 else tOm(t) * omInt(t, gAn(t, a), gRa(t, a), gAn(t, b), gRa(t, b))
def kron(i: Nat, j: Nat) -> Real:
    return 1 if i == j else 0
# tPar: s1, t1, s2, t2. gPar: nu1, nu2, D.
def atHi(t: Nat, i: Nat, j: Nat) -> Real:
    n = gNum(t)
    return ((1 + tPar(t, 1)) * (atF(t, i, j) - tEps(t) * atK(t, i, j)) - (1 + 1 / tPar(t, 1)) * (atU(t, i, j) - atF(t, i, j)) if j < n else 0) if i < n else (2 * (1 + tPar(t, 1)) * (atK(t, i - n, j) - tEps(t) * kron(i - n, j)) if j < n else (1 + tPar(t, 1) - gPar(t, i - n, 0)) * kron(i - n, j - n))
@table(nTy())
def tC1(t: Nat) -> Real:
    return 1 + 1 / tPar(t, 0)
@table(nTy())
def tC2(t: Nat) -> Real:
    return 1 + 1 / tPar(t, 2)
@table(nTy(), gMax())
def tNu(t: Nat, a: Nat) -> Real:
    return (1 + tPar(t, 0)) * gPar(t, a, 0) + (1 + tPar(t, 2)) * gPar(t, a, 1)
assert all(all(0 < tPar(t, i) for i in range(4)) and gOff(t) + gNum(t) <= famN(t) and sum((2 * l + 1) * nodeN(t, l) for l in range(cntL(t))) <= gNum(t) and (1 + tPar(t, 0)) * (1 + tPar(t, 1)) * tEps(t) + (1 + tPar(t, 2)) * (1 + tPar(t, 3)) * (2 * tOm(t)) <= tTh(t) for t in range(nTy()))
assert all(psd(gNum(t), lambda a, b: kron(a, b) - atLo(t, a, b)) for t in range(nTy()))
assert all(psd(gNum(t), lambda a, b: atU(t, a, b) - tEps(t) * atK(t, a, b) - 0.000000000001 * kron(a, b)) for t in range(nTy()))
assert all(psd(gNum(t) + gNum(t), lambda a, b: atHi(t, a, b)) for t in range(nTy()))
assert all(psd(gNum(t), lambda a, b: ((1 + tPar(t, 3)) * (2 * tOm(t)) * 2 * gPar(t, a, 2) - gPar(t, a, 1)) * kron(a, b) - gPar(t, a, 2) * ((1 + 1 / tPar(t, 3)) * atO(t, a, b) + (1 + tPar(t, 3)) * (2 * tOm(t)) * atK(t, a, b)) * gPar(t, b, 2)) for t in range(nTy()))

# Slice s: type slT(s, 0) at the origin and type slT(s, 1) at (0, 0, slR). Functional j is member fnM on side fnS.
def nSl() -> Nat: ...
def slT(s: Nat, d: Nat) -> Nat:
    return geoT(nTy() + s, d)
def slR(s: Nat) -> Real:
    return -geoZ(nTy() + s)
def slZ(s: Nat, d: Nat) -> Real:
    return 0 if d == 0 else slR(s)
def slN(s: Nat) -> Nat: ...
def fnMax() -> Nat: ...
def fnS(s: Nat, j: Nat) -> Nat: ...
def fnM(s: Nat, j: Nat) -> Nat: ...
def fnT(s: Nat, j: Nat) -> Nat:
    return slT(s, fnS(s, j))
@table(nSl(), fnMax())
def fnA(s: Nat, j: Nat) -> Nat:
    return memA(fnT(s, j), fnM(s, j))
@table(nSl(), fnMax())
def fnO(s: Nat, j: Nat) -> Nat:
    return memO(fnT(s, j), fnM(s, j))
@table(nSl(), fnMax(), 2)
def fnR(s: Nat, j: Nat, u: Nat) -> Nat:
    return memR(fnT(s, j), fnM(s, j)) if u == 0 else memP(fnT(s, j), fnM(s, j))
def fnE(s: Nat, j: Nat) -> Nat:
    return radS(fnT(s, j), fnR(s, j, 0))
def fnC(s: Nat, j: Nat) -> Real:
    return radC(fnT(s, j), fnR(s, j, 0), 0)
assert all(slT(s, 0) < nTy() and slT(s, 1) < nTy() and all(fnS(s, j) < 2 and fnM(s, j) < famN(fnT(s, j)) for j in range(slN(s))) for s in range(nSl()))
# <f_i, K^o f_j>, where u, v = 1 select the approximants.
def slI(s: Nat, o: Nat, i: Nat, u: Nat, j: Nat, v: Nat) -> Real:
    return gInt(fnT(s, i), o, fnA(s, i), fnR(s, i, u), fnA(s, j), fnR(s, j, v)) if fnS(s, i) == fnS(s, j) else gInt(nTy() + s, o, fnA(s, i), fnR(s, i, u), fnA(s, j), fnR(s, j, v)) if fnS(s, i) == 0 else gInt(nTy() + s, o, fnA(s, j), fnR(s, j, v), fnA(s, i), fnR(s, i, u))
# Lists of functionals of order o with a single exponent. Those of order 1 have a single angular term.
def prN(s: Nat, o: Nat) -> Nat: ...
def prJ(s: Nat, o: Nat, p: Nat) -> Nat: ...
def prMax(o: Nat) -> Nat: ...
assert all(prJ(s, o, p) < slN(s) and fnO(s, prJ(s, o, p)) == o and radN(fnT(s, prJ(s, o, p)), fnR(s, prJ(s, o, p), 0)) == 1 and (o == 0 or angN(fnA(s, prJ(s, o, p))) == 1) for s in range(nSl()) for o in range(2) for p in range(prN(s, o)))
def epA(s: Nat, p: Nat) -> Real:
    return gex(fnE(s, prJ(s, 1, p)))
def epZ(s: Nat, p: Nat) -> Real:
    return slZ(s, fnS(s, prJ(s, 1, p)))
@table(nSl(), prMax(1), 4, 3)
def epX(s: Nat, p: Nat, g: Nat, d: Nat) -> Nat:
    return angX(fnA(s, prJ(s, 1, p)), 0, d) + (1 if d == g else 0)
@table(nSl(), prMax(1))
def epC(s: Nat, p: Nat) -> Real:
    return angC(fnA(s, prJ(s, 1, p)), 0) * fnC(s, prJ(s, 1, p))
@table(nSl(), prMax(1), prMax(1), 4, 3, 5)
def epE(s: Nat, p: Nat, q: Nat, g: Nat, d: Nat, u: Nat) -> Real:
    return hEx(epA(s, p), epA(s, q), epZ(s, p) - epZ(s, q) if d == 2 else 0, epX(s, p, g, d), epX(s, q, g, d), u)
@table(nSl(), prMax(1), prMax(1))
def epP(s: Nat, p: Nat, q: Nat) -> Real:
    return (epA(s, p) * epZ(s, p) + epA(s, q) * epZ(s, q)) / (epA(s, p) + epA(s, q))
@table(nSl(), 2, prMax(1), prMax(1))
def epI(s: Nat, o: Nat, p: Nat, q: Nat) -> Real:
    return slI(s, o, prJ(s, 1, p), 0, prJ(s, 1, q), 0)
# tC1 U + tC2 Om + tTh K between two such functions, for type t at (0, y, z). In W, g = 3 means no derivative.
def epW(s: Nat, t: Nat, y: Real, z: Real, p: Nat, q: Nat) -> Real:
    a = epA(s, p) + epA(s, q)
    Z = z - epP(s, p, q)
    r = y ** 2 + Z ** 2
    def W(w: Real, g: Nat) -> Real:
        m = a * w / (a + w)
        return sqrt(pi / (a + w)) ** 3 * exp(-m * r) * prod(sum(epE(s, p, q, g, d, u) * qm_gauss_derivative(u, m, 0 if d == 0 else y if d == 1 else Z) for u in range(epX(s, p, g, d) + epX(s, q, g, d) + 1)) for d in range(3))
    return epC(s, p) * epC(s, q) * (tC1(t) * sum(uCo(t, k) * W(uEx(t, k), 3) for k in range(uNum(t))) + tC2(t) * tOm(t) * sum(W(tAl(t), g) for g in range(3))) + tC1(t) * tDel(t) * epI(s, 0, p, q) + tTh(t) * epI(s, 1, p, q)

# Orbital a of slice s is sum_i orbC * f(prJ(s, 0, orbP)). eri(s, a, b, c, d) = int f_a(x) f_b(y) Phi f_c(x) f_d(y).
def slCert(s: Nat) -> Nat: ...
def orbN(z: Nat) -> Nat: ...
def orbMax() -> Nat: ...
def orbK(s: Nat, a: Nat) -> Nat: ...
def orbP(s: Nat, a: Nat, i: Nat) -> Nat: ...
def orbC(s: Nat, a: Nat, i: Nat) -> Real: ...
def tri(i: Nat, j: Nat) -> Nat: ...
def triA(P: Nat) -> Nat: ...
def triB(P: Nat) -> Nat: ...
assert all(triA(tri(i, j)) == i and triB(tri(i, j)) == j or triA(tri(i, j)) == j and triB(tri(i, j)) == i for i in range(orbMax()) for j in range(orbMax()))
@table(phN(0) + phN(1))
def phE(k: Nat) -> Real:
    return k * abs(phT()) if k < phN(0) else abs(phA(k - phN(0)))
@table(phN(0) + phN(1))
def phC(k: Nat) -> Real:
    return (-1) ** k * sum(abs(phX(j)) * choose(j, k) for j in range(phN(0))) + (sum(abs(phY(j)) for j in range(phN(1))) if k == 0 else 0) if k < phN(0) else -abs(phY(k - phN(0)))
# Functions of one variable: oneD(s, u, 0 / 1 / 2) is the exponent, side and order.
def oneMax() -> Nat: ...
def oneD(s: Nat, u: Nat, i: Nat) -> Nat: ...
def oneU(s: Nat, p: Nat, k: Nat, d: Nat) -> Nat: ...
@table(nSl(), orbMax())
def opA(s: Nat, p: Nat) -> Nat:
    return fnA(s, prJ(s, 0, p))
assert all(orbN(slCert(s)) <= orbMax() and orbN(slCert(s)) <= prN(s, 0) and all(orbP(s, a, i) < orbN(slCert(s)) for a in range(orbN(slCert(s))) for i in range(orbK(s, a))) for s in range(nSl()))
assert all(oneU(s, p, k, d) < orbMax() and oneD(s, oneU(s, p, k, d), 0) == fnE(s, prJ(s, 0, p)) and oneD(s, oneU(s, p, k, d), 1) == fnS(s, prJ(s, 0, p)) and oneD(s, oneU(s, p, k, d), 2) == angX(opA(s, p), k, d) for s in range(nSl()) for p in range(orbN(slCert(s))) for k in range(angN(opA(s, p))) for d in range(3))
def odA(s: Nat, u: Nat) -> Real:
    return gex(oneD(s, u, 0))
def odZ(s: Nat, e: Nat, u: Nat) -> Real:
    return 0 if e == 0 else slZ(s, oneD(s, u, 1))
nOne = oneMax() * (oneMax() + 1) // 2
nPair = orbMax() * (orbMax() + 1) // 2
@table(nSl(), nOne)
def odS(s: Nat, P: Nat) -> Real:
    return odA(s, triA(P)) + odA(s, triB(P))
@table(nSl(), 2, nOne)
def odP(s: Nat, e: Nat, P: Nat) -> Real:
    return (odA(s, triA(P)) * odZ(s, e, triA(P)) + odA(s, triB(P)) * odZ(s, e, triB(P))) / odS(s, P)
def odN(s: Nat, P: Nat) -> Nat:
    return oneD(s, triA(P), 2) + oneD(s, triB(P), 2) + 1
@table(nSl(), 2, nOne, 5)
def odE(s: Nat, e: Nat, P: Nat, u: Nat) -> Real:
    return hEx(odA(s, triA(P)), odA(s, triB(P)), odZ(s, e, triA(P)) - odZ(s, e, triB(P)), oneD(s, triA(P), 2), oneD(s, triB(P), 2), u)
@table(nSl(), 2, nOne, nOne, phN(0) + phN(1))
def odI(s: Nat, e: Nat, P: Nat, Q: Nat, k: Nat) -> Real:
    D = odS(s, P) * odS(s, Q) + phE(k) * (odS(s, P) + odS(s, Q))
    m = odS(s, P) * odS(s, Q) * phE(k) / D
    X = odP(s, e, P) - odP(s, e, Q)
    return pi / sqrt(D) * exp(-m * X ** 2) * sum((-1) ** u * odE(s, e, P, u) * sum(odE(s, e, Q, v) * qm_gauss_derivative(u + v, m, X) for v in range(odN(s, Q))) for u in range(odN(s, P)))
def eriIn(s: Nat, X: Nat, Y: Nat, Z: Nat, p: Nat, q: Nat) -> Real:
    def T(x: Nat, y: Nat, z: Nat) -> Real:
        return sum(phC(k) * (odI(s, 0, X, x, k) * odI(s, 0, Y, y, k) * odI(s, 1, Z, z, k)) for k in range(phN(0) + phN(1)))
    return sum(angC(opA(s, p), i) * angC(opA(s, q), j) * T(tri(oneU(s, p, i, 0), oneU(s, q, j, 0)), tri(oneU(s, p, i, 1), oneU(s, q, j, 1)), tri(oneU(s, p, i, 2), oneU(s, q, j, 2))) for i in range(angN(opA(s, p))) for j in range(angN(opA(s, q))))
@table(nSl(), nPair, nPair)
def eri0(s: Nat, P: Nat, Q: Nat) -> Real:
    p = triA(P)
    q = triB(P)
    return sum(angC(opA(s, p), i) * angC(opA(s, q), j) * eriIn(s, tri(oneU(s, p, i, 0), oneU(s, q, j, 0)), tri(oneU(s, p, i, 1), oneU(s, q, j, 1)), tri(oneU(s, p, i, 2), oneU(s, q, j, 2)), triA(Q), triB(Q)) for i in range(angN(opA(s, p))) for j in range(angN(opA(s, q))))
@table(nSl(), orbMax(), orbMax())
def orbD(s: Nat, a: Nat, i: Nat) -> Real:
    return orbC(s, a, i) * fnC(s, prJ(s, 0, orbP(s, a, i)))
@table(nSl(), nPair, nPair)
def eri1(s: Nat, P: Nat, Q: Nat) -> Real:
    return sum(orbD(s, triA(Q), i) * sum(orbD(s, triB(Q), j) * eri0(s, P, tri(orbP(s, triA(Q), i), orbP(s, triB(Q), j))) for j in range(orbK(s, triB(Q)))) for i in range(orbK(s, triA(Q))))
@table(nSl(), nPair, nPair)
def eri2(s: Nat, Q: Nat, P: Nat) -> Real:
    return sum(orbD(s, triA(P), i) * sum(orbD(s, triB(P), j) * eri1(s, tri(orbP(s, triA(P), i), orbP(s, triB(P), j)), Q) for j in range(orbK(s, triB(P)))) for i in range(orbK(s, triA(P))))
def eri(s: Nat, a: Nat, b: Nat, c: Nat, d: Nat) -> Real:
    return eri2(s, tri(b, d), tri(a, c))
assert all(psd(orbN(slCert(s)), lambda a, b: kron(a, b) - sum(orbC(s, a, i) * sum(orbC(s, b, j) * slI(s, 0, prJ(s, 0, orbP(s, a, i)), 0, prJ(s, 0, orbP(s, b, j)), 0) for j in range(orbK(s, b))) for i in range(orbK(s, a)))) for s in range(nSl()))

# Certificate z: multipliers k = 0 (Q), 1 (singlet G, with shifts sosB), 2 (triplet G). Pairs of orbitals fall in 4 classes.
def nCert() -> Nat: ...
def clsOf(z: Nat, a: Nat, b: Nat) -> Nat: ...
def clsI(z: Nat, a: Nat, b: Nat) -> Nat: ...
def clsN(z: Nat, c: Nat) -> Nat: ...
def clsMax() -> Nat: ...
def clsA(z: Nat, c: Nat, i: Nat) -> Nat: ...
def clsB(z: Nat, c: Nat, i: Nat) -> Nat: ...
def sosR(z: Nat, k: Nat, c: Nat) -> Nat: ...
def sosMax() -> Nat: ...
def sosRaw(z: Nat, k: Nat, r: Nat, a: Nat, b: Nat) -> Real: ...
def sosW(z: Nat, k: Nat, c: Nat, r: Nat) -> Real: ...
def sosB(z: Nat, c: Nat, r: Nat) -> Real: ...
def sosD(z: Nat, k: Nat, a: Nat, b: Nat) -> Real: ...
@table(nCert(), 3, orbMax(), orbMax(), sosMax())
def sosF(z: Nat, k: Nat, a: Nat, b: Nat, r: Nat) -> Real:
    return sosW(z, k, clsOf(z, a, b), r) * sosRaw(z, k, r, a, b)
def sosZ(z: Nat, k: Nat, a: Nat, b: Nat, c: Nat, d: Nat) -> Real:
    return (sum(sosF(z, k, a, b, r) * sosF(z, k, c, d, r) for r in range(sosR(z, k, clsOf(z, a, b)))) if clsOf(z, a, b) == clsOf(z, c, d) else 0) + (abs(sosD(z, k, a, b)) if a == c and b == d else 0)
# 0 <= -sosC - sosN . gamma + sosM . Gamma
@table(nCert(), orbMax(), orbMax(), orbMax(), orbMax())
def sosM(z: Nat, a: Nat, b: Nat, c: Nat, d: Nat) -> Real:
    return sosZ(z, 0, a, b, c, d) + sosZ(z, 1, a, c, d, b) - (2 * sosZ(z, 2, a, d, c, b) + sosZ(z, 2, a, c, d, b)) / 3
@table(nCert())
def sosC(z: Nat) -> Real:
    return -(sum(4 * sosZ(z, 0, a, b, a, b) - 2 * sosZ(z, 0, a, b, b, a) for a in range(orbN(z)) for b in range(orbN(z))) + sum(sosB(z, c, r) ** 2 for c in range(4) for r in range(sosR(z, 1, c))))
@table(nCert(), orbMax(), orbMax())
def sosN(z: Nat, a: Nat, b: Nat) -> Real:
    return sum(2 * sosZ(z, 0, c, a, c, b) + 2 * sosZ(z, 0, a, c, b, c) - sosZ(z, 0, c, a, b, c) - sosZ(z, 0, a, c, c, b) - sosZ(z, 1, a, c, b, c) - sosZ(z, 2, a, c, b, c) for c in range(orbN(z))) - 2 * sum(sosB(z, clsOf(z, a, b), r) * sosF(z, 1, a, b, r) for r in range(sosR(z, 1, clsOf(z, a, b))))
assert all(clsOf(z, a, b) < 4 and clsI(z, a, b) < clsN(z, clsOf(z, a, b)) and clsA(z, clsOf(z, a, b), clsI(z, a, b)) == a and clsB(z, clsOf(z, a, b), clsI(z, a, b)) == b for z in range(nCert()) for a in range(orbN(z)) for b in range(orbN(z)))
assert all(clsA(z, c, i) < orbN(z) and clsB(z, c, i) < orbN(z) and clsOf(z, clsA(z, c, i), clsB(z, c, i)) == c and clsI(z, clsA(z, c, i), clsB(z, c, i)) == i for z in range(nCert()) for c in range(4) for i in range(clsN(z, c)))
assert all(slCert(s) < nCert() and all(clsOf(slCert(s), a, b) == clsOf(slCert(s), c, d) or eri(s, a, b, c, d) == 0 and sosM(slCert(s), a, b, c, d) + sosM(slCert(s), b, a, d, c) == 0 for a in range(orbN(slCert(s))) for b in range(orbN(slCert(s))) for c in range(orbN(slCert(s))) for d in range(orbN(slCert(s)))) for s in range(nSl()))
@table(nCert(), 4, clsMax(), clsMax())
def clM(z: Nat, c: Nat, i: Nat, j: Nat) -> Real:
    return sosM(z, clsA(z, c, i), clsB(z, c, i), clsA(z, c, j), clsB(z, c, j)) + sosM(z, clsB(z, c, i), clsA(z, c, i), clsB(z, c, j), clsA(z, c, j))
# Transposed: clG(s, c, j, i) is the entry (i, j).
@table(nSl(), 4, clsMax(), clsMax())
def clG(s: Nat, c: Nat, j: Nat, i: Nat) -> Real:
    return eri(s, clsA(slCert(s), c, i), clsB(slCert(s), c, i), clsA(slCert(s), c, j), clsB(slCert(s), c, j)) + 0.000000001 * kron(i, j)
@table(nSl(), 4, clsMax(), clsMax())
def clMG(s: Nat, c: Nat, j: Nat, i: Nat) -> Real:
    z = slCert(s)
    return sum(clM(z, c, i, k) * clG(s, c, j, k) for k in range(clsN(z, c))) if i < clsN(z, c) and j < clsN(z, c) else 0
assert all(psd(clsN(slCert(s), c), lambda i, j: clG(s, c, j, i) - sum(clG(s, c, i, k) * clMG(s, c, j, k) for k in range(clsN(slCert(s), c)))) for s in range(nSl()) for c in range(4))

# Stage 1. l_j = <K^o f_j, .>. slG bounds their Gram matrix in the dual of K.
@table(nSl(), fnMax(), fnMax())
def slG(s: Nat, j: Nat, i: Nat) -> Real:
    a = fnO(s, i)
    b = fnO(s, j)
    return slI(s, a, i, 0, j, 1) + slI(s, b, i, 1, j, 0) - slI(s, 1, i, 1, j, 1) + (slI(s, a + b, i, 0, j, 0) - slI(s, a + 1, i, 0, j, 1) - slI(s, 1 + b, i, 1, j, 0) + slI(s, 2, i, 1, j, 1)) / kap() + 0.000000001 * kron(i, j)
def gFn(s: Nat, d: Nat, a: Nat) -> Nat: ...
def slC(s: Nat) -> Real: ...
assert all(0 < slC(s) and all(gFn(s, d, a) < slN(s) and fnS(s, gFn(s, d, a)) == d and fnM(s, gFn(s, d, a)) == gOff(slT(s, d)) + a and fnO(s, gFn(s, d, a)) == 1 for d in range(2) for a in range(gNum(slT(s, d)))) for s in range(nSl()))
# The atom on side d, with e = sum_p (pcY l)_p f(prJ(s, 1, p)): U + Om <= tTh K + pcS(l).
@table(nSl(), 2, prMax(1), gMax())
def pcB(s: Nat, d: Nat, p: Nat, a: Nat) -> Real:
    return slI(s, 1, prJ(s, 1, p), 0, gFn(s, d, a), 0)
@table(nSl(), 2, prMax(1), prMax(1))
def pcA(s: Nat, d: Nat, p: Nat, q: Nat) -> Real:
    return epW(s, slT(s, d), 0, slZ(s, d), p, q) - sum((tC1(slT(s, d)) + tNu(slT(s, d), a)) * pcB(s, d, p, a) * pcB(s, d, q, a) for a in range(gNum(slT(s, d))))
@table(nSl(), 2, prMax(1), fnMax())
def pcZ(s: Nat, d: Nat, p: Nat, j: Nat) -> Real:
    return (tTh(slT(s, d)) if prJ(s, 1, p) == j else 0) - sum(tNu(slT(s, d), a) * pcB(s, d, p, a) if gFn(s, d, a) == j else 0 for a in range(gNum(slT(s, d))))
def pcInv(s: Nat, d: Nat, p: Nat, q: Nat) -> Real: ...
@table(nSl(), 2, prMax(1), fnMax())
def pcY(s: Nat, d: Nat, p: Nat, j: Nat) -> Real:
    return sum(pcInv(s, d, p, q) * pcZ(s, d, q, j) for q in range(prN(s, 1)))
@table(nSl(), 2, prMax(1), fnMax())
def pcW(s: Nat, d: Nat, p: Nat, j: Nat) -> Real:
    return sum(pcA(s, d, p, q) * pcY(s, d, q, j) for q in range(prN(s, 1))) - 2 * pcZ(s, d, p, j)
def pcS(s: Nat, d: Nat, i: Nat, j: Nat) -> Real:
    return (sum(1 - tNu(slT(s, d), a) if gFn(s, d, a) == i else 0 for a in range(gNum(slT(s, d)))) if i == j else 0) + sum(pcY(s, d, p, i) * pcW(s, d, p, j) for p in range(prN(s, 1)))
# Low functionals: the first lowE have order 1, the others order 0.
def lowE(s: Nat) -> Nat: ...
def lowN(s: Nat) -> Nat: ...
def lowMax() -> Nat: ...
def lowC(s: Nat, i: Nat, p: Nat) -> Real: ...
def lowP(s: Nat, i: Nat) -> Real: ...
def lowO(s: Nat, i: Nat) -> Nat:
    return 1 if i < lowE(s) else 0
@table(nSl(), lowMax(), fnMax())
def lowM(s: Nat, i: Nat, j: Nat) -> Real:
    return sum(lowC(s, i, p) if prJ(s, lowO(s, i), p) == j else 0 for p in range(prN(s, lowO(s, i))))
@table(nSl(), orbMax(), fnMax())
def orbM(s: Nat, a: Nat, j: Nat) -> Real:
    return sum(orbC(s, a, i) if prJ(s, 0, orbP(s, a, i)) == j else 0 for i in range(orbK(s, a)))
@table(nSl(), orbMax(), fnMax())
def orbNM(s: Nat, a: Nat, j: Nat) -> Real:
    return sum(sosN(slCert(s), a, b) * orbM(s, b, j) for b in range(orbN(slCert(s))))
@table(nSl(), fnMax(), fnMax())
def slS0(s: Nat, i: Nat, j: Nat) -> Real:
    return pcS(s, 0, i, j) + pcS(s, 1, i, j) - sum(orbM(s, a, i) * orbNM(s, a, j) for a in range(orbN(slCert(s)))) - sum(lowM(s, a, i) * (lowP(s, a) * lowM(s, a, j)) for a in range(lowN(s)))
@table(nSl(), fnMax(), fnMax())
def slS(s: Nat, i: Nat, j: Nat) -> Real:
    return (slS0(s, i, j) + slS0(s, j, i)) / 2
@table(nSl(), fnMax(), fnMax())
def slSG(s: Nat, j: Nat, i: Nat) -> Real:
    return sum(slS(s, i, k) * slG(s, j, k) for k in range(slN(s)))
# With D = slC K - slS(l): 2 K(h, psi) + 2 x . low(psi) - D(psi) <= K(h) / slC + G0(l h) + 2 x . G1 (l h) + gam2(x).
# Row J of the sparse matrix gam belongs to G0 if J < slN, and else to G1.
def gamS(s: Nat, J: Nat) -> Nat: ...
def gamN(s: Nat, J: Nat) -> Nat: ...
def gamMax() -> Nat: ...
def gamRaw(s: Nat, J: Nat, k: Nat) -> Real: ...
@table(nSl(), fnMax() + lowMax(), gamMax())
def gam(s: Nat, J: Nat, k: Nat) -> Real:
    return gamRaw(s, J, k)
def gam2(s: Nat, i: Nat, j: Nat) -> Real: ...
def gamM(s: Nat, J: Nat, j: Nat) -> Real:
    return sum(gam(s, J, k) if gamS(s, J) + k == j else 0 for k in range(gamN(s, J)))
def oneM(s: Nat, i: Nat, j: Nat) -> Real:
    n = slN(s)
    return (slC(s) * slG(s, j, i) - sum(slG(s, i, k) * slSG(s, j, k) for k in range(n)) if j < n else 0) if i < n else ((-2 / slC(s) * slSG(s, j, i - n) if i - n < n else -2 * sum(lowM(s, i - n - n, k) * slG(s, j, k) for k in range(n))) if j < n else (gamM(s, i - n, j - n) - 1 / slC(s) ** 2 * slS(s, i - n, j - n) if j - n < n else 0) if i - n < n else (2 * gamM(s, n + (i - n - n), j - n) - 2 / slC(s) * lowM(s, i - n - n, j - n) if j - n < n else gam2(s, i - n - n, j - n - n)))
assert all(lowE(s) <= lowN(s) and all(gamS(s, J) + gamN(s, J) <= slN(s) for J in range(slN(s) + lowN(s))) for s in range(nSl()))
assert all(psd(slN(s) + (slN(s) + lowN(s)), lambda i, j: oneM(s, i, j)) for s in range(nSl()))

# Stage 2. Vertex v: type vxT at (0, vxY, vxZ) in slice vxS. Functionals: the low ones, then K(h, .) for the members h of the type.
# If 0 < vertex(v), then K - the three atoms + sosN + Lambda >= 0, and vxE <= sosC - 2 tr Lambda.
def nVx() -> Nat: ...
def vxS(v: Nat) -> Nat: ...
def vxT(v: Nat) -> Nat: ...
def vxI(v: Nat) -> Nat: ...
def vxJ(v: Nat) -> Nat: ...
def vxE(v: Nat) -> Real: ...
def side() -> Real: ...
def slOff(s: Nat) -> Real: ...
def vxY(v: Nat) -> Real:
    return side() * vxI(v) / 840
def vxZ(v: Nat) -> Real:
    return side() * vxJ(v) / 840 - slOff(vxS(v))
def lamR(v: Nat) -> Nat: ...
def lamN(v: Nat) -> Nat: ...
def lam(r: Nat, i: Nat, v: Nat) -> Real: ...
def famE(t: Nat) -> Nat: ...
def famR(t: Nat) -> Nat: ...
def famA(t: Nat) -> Nat: ...
@table(nSl(), lowMax(), lowMax())
def lowS(s: Nat, i: Nat, j: Nat) -> Real:
    return sum(lowC(s, i, p) * sum(lowC(s, j, q) * slI(s, 0, prJ(s, 0, p), 0, prJ(s, 0, q), 0) for q in range(prN(s, 0))) for p in range(prN(s, 0)))
def vertex(v: Nat, s: Nat, t: Nat, y: Real, z: Real, ne: Nat, nl: Nat, nh: Nat, ng: Nat) -> Real:
    L0 = famL(slT(s, 0)) + famL(t)
    q0 = (0 - y) ** 2 + (slZ(s, 0) - z) ** 2
    @table(L0 + 3, L0 + 3)
    def CY0(n: Nat, j: Nat) -> Real:
        return qm_gauss_coefficient(n, j, 0 - y)
    @table(L0 + 3, L0 + 3)
    def CZ0(n: Nat, j: Nat) -> Real:
        return qm_gauss_coefficient(n, j, slZ(s, 0) - z)
    @table(L0 + 3, L0 + 3, L0 + 3, L0 + 3)
    def NA0(a: Nat, b: Nat, c: Nat, j: Nat) -> Real:
        return cf0(a, a // 2) * sum(CY0(b, i) * CZ0(c, j - a // 2 - i) for i in range(j + 1 - a // 2)) if a + b + c <= L0 + 2 else 0
    @table(L0 + 1, L0 + 1, L0 + 1, L0 + 3)
    def NB0(a: Nat, b: Nat, c: Nat, j: Nat) -> Real:
        return kap() * NA0(a, b, c, j) - (NA0(a + 2, b, c, j) + NA0(a, b + 2, c, j) + NA0(a, b, c + 2, j)) / 2 if a + b + c <= L0 else 0
    def NC0(o: Nat, a: Nat, b: Nat, c: Nat, j: Nat) -> Real:
        return NA0(a, b, c, j) if o == 0 else NB0(a, b, c, j)
    @table(2, famA(slT(s, 0)), famA(t), L0 + 3)
    def AN0(o: Nat, A: Nat, B: Nat, j: Nat) -> Real:
        return (-1) ** angL(A) * sum(angC(A, k) * angC(B, l) * NC0(o, angX(A, k, 0) + angX(B, l, 0), angX(A, k, 1) + angX(B, l, 1), angX(A, k, 2) + angX(B, l, 2), j) for k in range(angN(A)) for l in range(angN(B))) if j <= angL(A) + angL(B) + 2 * o else 0
    @table(famE(slT(s, 0)), famE(t))
    def EE0(e: Nat, f: Nat) -> Real:
        return exp(muE(e, f) * q0)
    @table(famE(t), L0 + 3, famE(slT(s, 0)))
    def PM0(f: Nat, j: Nat, e: Nat) -> Real:
        return EE0(e, f) * muP(e, f, j)
    @table(famR(slT(s, 0)), L0 + 3, famE(t))
    def HF0(r: Nat, j: Nat, f: Nat) -> Real:
        return sum(radC(slT(s, 0), r, k) * PM0(f, j, radS(slT(s, 0), r) + k) for k in range(radN(slT(s, 0), r))) if j <= radL(slT(s, 0), r) + famL(t) + 2 else 0
    @table(famR(slT(s, 0)), famR(t), L0 + 3)
    def RD0(r: Nat, p: Nat, j: Nat) -> Real:
        return sum(radC(t, p, k) * HF0(r, j, radS(t, p) + k) for k in range(radN(t, p))) if j <= radL(slT(s, 0), r) + radL(t, p) + 2 else 0
    def IN0(o: Nat, A: Nat, r: Nat, B: Nat, p: Nat) -> Real:
        return sum(AN0(o, A, B, j) * RD0(r, p, j) for j in range(angL(A) + angL(B) + 2 * o + 1))
    L1 = famL(slT(s, 1)) + famL(t)
    q1 = (0 - y) ** 2 + (slZ(s, 1) - z) ** 2
    @table(L1 + 3, L1 + 3)
    def CY1(n: Nat, j: Nat) -> Real:
        return qm_gauss_coefficient(n, j, 0 - y)
    @table(L1 + 3, L1 + 3)
    def CZ1(n: Nat, j: Nat) -> Real:
        return qm_gauss_coefficient(n, j, slZ(s, 1) - z)
    @table(L1 + 3, L1 + 3, L1 + 3, L1 + 3)
    def NA1(a: Nat, b: Nat, c: Nat, j: Nat) -> Real:
        return cf0(a, a // 2) * sum(CY1(b, i) * CZ1(c, j - a // 2 - i) for i in range(j + 1 - a // 2)) if a + b + c <= L1 + 2 else 0
    @table(L1 + 1, L1 + 1, L1 + 1, L1 + 3)
    def NB1(a: Nat, b: Nat, c: Nat, j: Nat) -> Real:
        return kap() * NA1(a, b, c, j) - (NA1(a + 2, b, c, j) + NA1(a, b + 2, c, j) + NA1(a, b, c + 2, j)) / 2 if a + b + c <= L1 else 0
    def NC1(o: Nat, a: Nat, b: Nat, c: Nat, j: Nat) -> Real:
        return NA1(a, b, c, j) if o == 0 else NB1(a, b, c, j)
    @table(2, famA(slT(s, 1)), famA(t), L1 + 3)
    def AN1(o: Nat, A: Nat, B: Nat, j: Nat) -> Real:
        return (-1) ** angL(A) * sum(angC(A, k) * angC(B, l) * NC1(o, angX(A, k, 0) + angX(B, l, 0), angX(A, k, 1) + angX(B, l, 1), angX(A, k, 2) + angX(B, l, 2), j) for k in range(angN(A)) for l in range(angN(B))) if j <= angL(A) + angL(B) + 2 * o else 0
    @table(famE(slT(s, 1)), famE(t))
    def EE1(e: Nat, f: Nat) -> Real:
        return exp(muE(e, f) * q1)
    @table(famE(t), L1 + 3, famE(slT(s, 1)))
    def PM1(f: Nat, j: Nat, e: Nat) -> Real:
        return EE1(e, f) * muP(e, f, j)
    @table(famR(slT(s, 1)), L1 + 3, famE(t))
    def HF1(r: Nat, j: Nat, f: Nat) -> Real:
        return sum(radC(slT(s, 1), r, k) * PM1(f, j, radS(slT(s, 1), r) + k) for k in range(radN(slT(s, 1), r))) if j <= radL(slT(s, 1), r) + famL(t) + 2 else 0
    @table(famR(slT(s, 1)), famR(t), L1 + 3)
    def RD1(r: Nat, p: Nat, j: Nat) -> Real:
        return sum(radC(t, p, k) * HF1(r, j, radS(t, p) + k) for k in range(radN(t, p))) if j <= radL(slT(s, 1), r) + radL(t, p) + 2 else 0
    def IN1(o: Nat, A: Nat, r: Nat, B: Nat, p: Nat) -> Real:
        return sum(AN1(o, A, B, j) * RD1(r, p, j) for j in range(angL(A) + angL(B) + 2 * o + 1))
    def IN(o: Nat, j: Nat, h: Nat) -> Real:
        return IN0(o, fnA(s, j), fnR(s, j, 0), memA(t, h), memR(t, h)) if fnS(s, j) == 0 else IN1(o, fnA(s, j), fnR(s, j, 0), memA(t, h), memR(t, h))
    @table(nh, slN(s))
    def BB(h: Nat, j: Nat) -> Real:
        return IN(fnO(s, j), j, h)
    @table(nh, slN(s) + nl)
    def GB(h: Nat, J: Nat) -> Real:
        return sum(gam(s, J, k) * BB(h, gamS(s, J) + k) for k in range(gamN(s, J)))
    @table(nl + nh, nl + nh)
    def G0(i: Nat, j: Nat) -> Real:
        return (gam2(s, i, j) if j < nl else 2 * GB(j - nl, slN(s) + i)) if i < nl else (0 if j < nl else 1 / slC(s) * gInt(t, 1, memA(t, i - nl), memR(t, i - nl), memA(t, j - nl), memR(t, j - nl)) + sum(BB(i - nl, J) * GB(j - nl, J) for J in range(slN(s))))
    @table(nl + nh, nl + nh)
    def GG(i: Nat, j: Nat) -> Real:
        return (G0(i, j) + G0(j, i)) / 2 + 0.000000001 * kron(i, j)
    @table(prN(s, 1), prN(s, 1))
    def WW(p: Nat, q: Nat) -> Real:
        return epW(s, t, y, z, p, q) if q <= p else 0
    @table(ne, prN(s, 1))
    def WC(j: Nat, p: Nat) -> Real:
        return sum(lowC(s, j, q) * (WW(p, q) if q <= p else WW(q, p)) for q in range(prN(s, 1)))
    @table(ne, ng)
    def PB(i: Nat, a: Nat) -> Real:
        return sum(lowC(s, i, p) * BB(gOff(t) + a, prJ(s, 1, p)) for p in range(prN(s, 1)))
    @table(ne, ne)
    def PA(i: Nat, j: Nat) -> Real:
        return sum(lowC(s, i, p) * WC(j, p) for p in range(prN(s, 1))) - sum((tC1(t) + tNu(t, a)) * PB(i, a) * PB(j, a) for a in range(ng))
    @table(ne, nl + nh)
    def PZ(p: Nat, j: Nat) -> Real:
        return (tTh(t) if p == j else 0) - sum(tNu(t, a) * PB(p, a) if nl + (gOff(t) + a) == j else 0 for a in range(ng))
    @table(24, 24)
    def Y0(i: Nat, j: Nat) -> Real:
        return (PA(i, j) + 0.001 * kron(i, j) if i < ne and j < ne else kron(i, j)) if j <= i else 0
    @table(24)
    def U0(i: Nat) -> Real:
        return Y0(max(i, 0), min(i, 0)) / Y0(0, 0)
    @table(24, 24)
    def Y1(i: Nat, j: Nat) -> Real:
        return 0 if i < j else (-1 / Y0(0, 0) if j == 0 else U0(j)) if i == 0 else U0(i) if j == 0 else Y0(i, j) - U0(i) * Y0(max(j, 0), min(j, 0))
    @table(24)
    def U1(i: Nat) -> Real:
        return Y1(max(i, 1), min(i, 1)) / Y1(1, 1)
    @table(24, 24)
    def Y2(i: Nat, j: Nat) -> Real:
        return 0 if i < j else (-1 / Y1(1, 1) if j == 1 else U1(j)) if i == 1 else U1(i) if j == 1 else Y1(i, j) - U1(i) * Y1(max(j, 1), min(j, 1))
    @table(24)
    def U2(i: Nat) -> Real:
        return Y2(max(i, 2), min(i, 2)) / Y2(2, 2)
    @table(24, 24)
    def Y3(i: Nat, j: Nat) -> Real:
        return 0 if i < j else (-1 / Y2(2, 2) if j == 2 else U2(j)) if i == 2 else U2(i) if j == 2 else Y2(i, j) - U2(i) * Y2(max(j, 2), min(j, 2))
    @table(24)
    def U3(i: Nat) -> Real:
        return Y3(max(i, 3), min(i, 3)) / Y3(3, 3)
    … (122 more lines like those above)
        return 0 if i < j else (-1 / Y23(23, 23) if j == 23 else U23(j)) if i == 23 else U23(i) if j == 23 else Y23(i, j) - U23(i) * Y23(max(j, 23), min(j, 23))
    @table(ne, nl + nh)
    def PY(p: Nat, j: Nat) -> Real:
        return -sum(Y24(max(p, q), min(p, q)) * PZ(q, j) for q in range(ne))
    @table(ne, nl + nh)
    def PW(p: Nat, j: Nat) -> Real:
        return sum(PA(p, q) * PY(q, j) for q in range(ne)) - 2 * PZ(p, j)
    @table(nl + nh, lamR(v))
    def LV(i: Nat, r: Nat) -> Real:
        return lam(r, i - ne, v) / 4096 if ne <= i and i < lamN(v) else 0
    @table(nl + nh, nl + nh)
    def LM(i: Nat, j: Nat) -> Real:
        return sum(LV(i, r) * LV(j, r) for r in range(lamR(v)))
    @table(lamN(v) - nl, prN(s, 0))
    def LI(h: Nat, p: Nat) -> Real:
        return IN(1, prJ(s, 0, p), h)
    def LL(i: Nat, j: Nat) -> Real:
        return (lowS(s, i, j) if j < nl else sum(lowC(s, i, p) * LI(j - nl, p) for p in range(prN(s, 0)))) if i < nl else (sum(lowC(s, j, p) * LI(i - nl, p) for p in range(prN(s, 0))) if j < nl else gInt(t, 2, memA(t, i - nl), memR(t, i - nl), memA(t, j - nl), memR(t, j - nl)))
    @table(nl + nh, nl + nh)
    def S0(i: Nat, j: Nat) -> Real:
        return (sum(1 - tNu(t, a) if nl + (gOff(t) + a) == i else 0 for a in range(ng)) if i == j else 0) + sum(PY(p, i) * PW(p, j) for p in range(ne)) + ((lowP(s, i) if i < nl else 0) if i == j else 0) - LM(i, j)
    @table(nl + nh, nl + nh)
    def SS(i: Nat, j: Nat) -> Real:
        return (S0(i, j) + S0(j, i)) / 2
    @table(nl + nh, nl + nh)
    def SG(j: Nat, i: Nat) -> Real:
        return sum(SS(i, k) * GG(j, k) for k in range(nl + nh))
    tr = sosC(slCert(s)) - 2 * sum(LM(i, j) * LL(i, j) if ne <= i and i < lamN(v) and ne <= j and j < lamN(v) else 0 for i in range(nl + nh) for j in range(nl + nh)) - vxE(v)
    @table(82, 82)
    def M82(i: Nat, j: Nat) -> Real:
        return (GG(j, i) - sum(GG(i, k) * SG(j, k) for k in range(nl + nh)) if i < nl + nh else kron(i, j)) if j <= i else 0
    @table(81, 81)
    def M81(i: Nat, j: Nat) -> Real:
        return M82(i, j) - M82(81, i) * M82(81, j) / M82(81, 81) if j <= i else 0
    @table(80, 80)
    def M80(i: Nat, j: Nat) -> Real:
        return M81(i, j) - M81(80, i) * M81(80, j) / M81(80, 80) if j <= i else 0
    @table(79, 79)
    def M79(i: Nat, j: Nat) -> Real:
        return M80(i, j) - M80(79, i) * M80(79, j) / M80(79, 79) if j <= i else 0
    @table(78, 78)
    def M78(i: Nat, j: Nat) -> Real:
        return M79(i, j) - M79(78, i) * M79(78, j) / M79(78, 78) if j <= i else 0
    … (230 more lines like those above)
        return M2(i, j) - M2(1, i) * M2(1, j) / M2(1, 1) if j <= i else 0
    return min(M82(81, 81), min(M81(80, 80), min(M80(79, 79), min(M79(78, 78), min(M78(77, 77), min(M77(76, 76), min(M76(75, 75), min(M75(74, 74), min(M74(73, 73), min(M73(72, 72), min(M72(71, 71), min(M71(70, 70), min(M70(69, 69), min(M69(68, 68), min(M68(67, 67), min(M67(66, 66), min(M66(65, 65), min(M65(64, 64), min(M64(63, 63), min(M63(62, 62), min(M62(61, 61), min(M61(60, 60), min(M60(59, 59), min(M59(58, 58), min(M58(57, 57), min(M57(56, 56), min(M56(55, 55), min(M55(54, 54), min(M54(53, 53), min(M53(52, 52), min(M52(51, 51), min(M51(50, 50), min(M50(49, 49), min(M49(48, 48), min(M48(47, 47), min(M47(46, 46), min(M46(45, 45), min(M45(44, 44), min(M44(43, 43), min(M43(42, 42), min(M42(41, 41), min(M41(40, 40), min(M40(39, 39), min(M39(38, 38), min(M38(37, 37), min(M37(36, 36), min(M36(35, 35), min(M35(34, 34), min(M34(33, 33), min(M33(32, 32), min(M32(31, 31), min(M31(30, 30), min(M30(29, 29), min(M29(28, 28), min(M28(27, 27), min(M27(26, 26), min(M26(25, 25), min(M25(24, 24), min(M24(23, 23), min(M23(22, 22), min(M22(21, 21), min(M21(20, 20), min(M20(19, 19), min(M19(18, 18), min(M18(17, 17), min(M17(16, 16), min(M16(15, 15), min(M15(14, 14), min(M14(13, 13), min(M13(12, 12), min(M12(11, 11), min(M11(10, 10), min(M10(9, 9), min(M9(8, 8), min(M8(7, 7), min(M7(6, 6), min(M6(5, 5), min(M5(4, 4), min(M4(3, 3), min(M3(2, 2), min(M2(1, 1), min(M1(0, 0), tr))))))))))))))))))))))))))))))))))))))))))))))))))))))))))))))))))))))))))))))))))
assert all(vxS(v) < nSl() and vxT(v) < nTy() and lowN(vxS(v)) + famN(vxT(v)) <= 82 and slC(vxS(v)) + tTh(slT(vxS(v), 0)) + tTh(slT(vxS(v), 1)) + tTh(vxT(v)) <= 1 for v in range(nVx()))
assert all(0 < vertex(v, vxS(v), vxT(v), vxY(v), vxZ(v), lowE(vxS(v)), lowN(vxS(v)), famN(vxT(v)), gNum(vxT(v))) for v in range(nVx()))

# Good(kinds, positions, E): the cluster property for V1 + V2 + V3 with E minus the three screened nuclear repulsions.
# For s < 3 only y = 0 is covered. Slice s is Good with slE0 without H, and with slE for H in the box, except in skipped squares: far (slD) from both, or from one if slLens = 1.
def slNY(s: Nat) -> Nat: ...
def slNZ(s: Nat) -> Nat: ...
def slD(s: Nat) -> Real: ...
def slLens(s: Nat) -> Nat: ...
def slE(s: Nat) -> Real: ...
def slE0(s: Nat) -> Real: ...
def slV0(s: Nat) -> Nat: ...
def slLn(s: Nat) -> Nat: ...
def sqK(s: Nat, I: Nat, J: Nat) -> Nat: ...
def sqO(s: Nat, I: Nat, J: Nat) -> Nat: ...
def cellV(a: Nat, b: Nat, c: Nat) -> Nat: ...
def cellL(d: Nat, c: Nat) -> Nat: ...
def sqDist(s: Nat, I: Nat, J: Nat, d: Nat) -> Real:
    return (side() * I) ** 2 + max(0, max(side() * J - slOff(s) - slZ(s, d), slZ(s, d) - (side() * (real(J) + 1) - slOff(s)))) ** 2
def cell(s: Nat, I: Nat, J: Nat, i: Nat, j: Nat) -> Nat:
    return sqO(s, I, J) + i * sqK(s, I, J) + j
def corner(s: Nat, c: Nat, k: Nat, i: Nat, j: Nat, t: Nat, v: Nat) -> Real:
    return vxE(v) + line(cellL(0, c), vxY(v) ** 2 + (vxZ(v) - slZ(s, 0)) ** 2) + line(cellL(1, c), vxY(v) ** 2 + (vxZ(v) - slZ(s, 1)) ** 2) + line(slLn(s), slR(s) ** 2) - slE(s) if v < nVx() and vxS(v) == s and vxT(v) == t and tKind(t) == 2 and (side() / k) ** 2 / 2 <= tVar(t) and vxI(v) * k == 840 * i and vxJ(v) * k == 840 * j else -1
assert 0 < side() and all(slLn(s) < nLn() and all(lnK(slLn(s), d) == tKind(slT(s, d)) for d in range(2)) and slV0(s) < nVx() and vxS(slV0(s)) == s and tKind(vxT(slV0(s))) == 3 and slE0(s) <= vxE(slV0(s)) + line(slLn(s), slR(s) ** 2) and 0 < slR(s) for s in range(nSl()))
assert all(0 < sqK(s, I, J) or slD(s) ** 2 <= sqDist(s, I, J, 0) and slD(s) ** 2 <= sqDist(s, I, J, 1) or slLens(s) == 1 and (slD(s) ** 2 <= sqDist(s, I, J, 0) or slD(s) ** 2 <= sqDist(s, I, J, 1)) for s in range(nSl()) for I in range(slNY(s)) for J in range(slNZ(s)))
assert all(all(cellL(d, cell(s, I, J, i, j)) < nLn() and lnK(cellL(d, cell(s, I, J, i, j)), 0) == tKind(slT(s, d)) and lnK(cellL(d, cell(s, I, J, i, j)), 1) == 2 for d in range(2)) and all(0 <= corner(s, cell(s, I, J, i, j), sqK(s, I, J), I * sqK(s, I, J) + i + a, J * sqK(s, I, J) + j + b, vxT(cellV(0, 0, cell(s, I, J, i, j))), cellV(a, b, cell(s, I, J, i, j))) for a in range(2) for b in range(2)) for s in range(nSl()) for I in range(slNY(s)) for J in range(slNZ(s)) for i in range(1 if s < 3 else sqK(s, I, J)) for j in range(sqK(s, I, J)))

# Slices 0, 1, 2 are (B, absent), (Li, absent), (absent, absent). The others are (B, Li), with increasing distance.
def cost(p: Nat) -> Real:
    return 10 * (imK(p) ** 2 / 2 + sum(imT(p, k) for k in range(4))) + 2 * tiny()
def pairE(s: Nat) -> Real:
    return min(slE(s), slE0(s) + slE(2) - cost(1))
apart = min(slE0(0) + pairE(1), slE0(1) + pairE(0)) - cost(0)
shift = 10 * kap() + 45 * dee() + 5 * wSm(0, 0) + sum(ccl(k, k, 0) for k in range(3)) / 2
def lower() -> Real: ...
def slM(s: Nat) -> Real: ...
def slF(s: Nat) -> Real:
    return lower() + slM(s) ** 2
assert 3 < nSl() and all(tKind(slT(s, 0)) == (s if s < 2 else 3) and tKind(slT(s, 1)) == 3 and slOff(s) == 0 and slLens(s) == 0 and 0 < slNY(s) and 0 < slD(s) and slD(s) <= side() * slNZ(s) and slD(s) <= slR(s) for s in range(3)) and all(slD(s) == imD(1) for s in range(2))
assert all(s < 3 or tKind(slT(s, 0)) == 0 and tKind(slT(s, 1)) == 1 and slD(s) == imD(0) and imD(0) <= side() * slNY(s) and imD(0) <= slOff(s) and slR(s) + imD(0) <= side() * slNZ(s) - slOff(s) and slF(s) + shift <= slE(s) and slF(s) + shift <= slE0(s) + slE(2) - cost(0) and (slLens(s) == 0 or imD(0) <= slR(s) and slF(s) + shift <= apart) for s in range(nSl()))
assert all(s < 3 or 0 <= slF(s) * slR(s) / slR(s + 1) + slF(s + 1) * slR(s + 1) / slR(s) - 2 * lower() + 2 * slM(s) * slM(s + 1) for s in range(nSl() - 1))
assert 0 <= slF(3) and lower() <= 0 and 2 * imD(0) <= slR(nSl() - 1) and lower() + shift <= apart
assert 0 < phN(0)

# The trial state: a sum of determinants of orthonormalised combinations of Cartesian Gaussians.
def ubN() -> Nat: ...
def uoN() -> Nat: ...
def udN() -> Nat: ...
def ubA(a: Nat) -> Real: ...
def ubX(a: Nat, k: Nat) -> Real: ...
def ubL(a: Nat, k: Nat) -> Nat: ...
def unX(a: Nat, k: Nat) -> Real: ...
def uoC(i: Nat, a: Nat) -> Real: ...
def udO(I: Nat, p: Nat) -> Nat: ...
def udC(I: Nat) -> Real: ...
@table(ubN(), ubN(), 3, 5)
def ubE(a: Nat, b: Nat, k: Nat, t: Nat) -> Real:
    return qm_product(ubA(a), ubX(a, k), ubL(a, k), ubA(b), ubX(b, k), ubL(b, k), t)
@table(ubN(), ubN(), 3)
def ubP(a: Nat, b: Nat, k: Nat) -> Real:
    return (ubA(a) * ubX(a, k) + ubA(b) * ubX(b, k)) / (ubA(a) + ubA(b))
def ubO(a: Nat, b: Nat, k: Nat) -> Real:
    return qm_overlap(ubA(a), ubX(a, k), ubL(a, k), ubA(b), ubX(b, k), ubL(b, k))
def ubD(a: Nat, b: Nat, k: Nat) -> Real:
    return qm_slopes(ubA(a), ubX(a, k), ubL(a, k), ubA(b), ubX(b, k), ubL(b, k))
@table(ubN(), ubN())
def ubS(a: Nat, b: Nat) -> Real:
    return ubO(a, b, 0) * ubO(a, b, 1) * ubO(a, b, 2)
def ubM(a: Nat, b: Nat, k: Nat) -> Nat:
    return ubL(a, k) + ubL(b, k) + 1
def ubV(a: Nat, b: Nat, n: Nat) -> Real:
    return 2 * pi / (ubA(a) + ubA(b)) * sum(ubE(a, b, 0, t) * sum(ubE(a, b, 1, u) * sum(ubE(a, b, 2, v) * qm_hermite_coulomb(ubA(a) + ubA(b), t, u, v, ubP(a, b, 0) - unX(n, 0), ubP(a, b, 1) - unX(n, 1), ubP(a, b, 2) - unX(n, 2)) for v in range(ubM(a, b, 2))) for u in range(ubM(a, b, 1))) for t in range(ubM(a, b, 0)))
@table(ubN(), ubN())
def ubH(a: Nat, b: Nat) -> Real:
    return (ubD(a, b, 0) * ubO(a, b, 1) * ubO(a, b, 2) + ubO(a, b, 0) * ubD(a, b, 1) * ubO(a, b, 2) + ubO(a, b, 0) * ubO(a, b, 1) * ubD(a, b, 2)) / 2 - (5 * ubV(a, b, 0) + 3 * ubV(a, b, 1) + ubV(a, b, 2))
def ubI(a: Nat, b: Nat, c: Nat, d: Nat, x: Nat, y: Nat, z: Nat) -> Real:
    return sum(0 if ubE(c, d, 0, t) == 0 else ubE(c, d, 0, t) * sum(0 if ubE(c, d, 1, u) == 0 else ubE(c, d, 1, u) * sum(ubE(c, d, 2, v) * ((-1) ** (t + u + v) * qm_hermite_coulomb((ubA(a) + ubA(b)) * (ubA(c) + ubA(d)) / (ubA(a) + ubA(b) + (ubA(c) + ubA(d))), x + t, y + u, z + v, ubP(a, b, 0) - ubP(c, d, 0), ubP(a, b, 1) - ubP(c, d, 1), ubP(a, b, 2) - ubP(c, d, 2))) for v in range(ubM(c, d, 2))) for u in range(ubM(c, d, 1))) for t in range(ubM(c, d, 0)))
@table(ubN(), ubN(), ubN(), ubN())
def ubG0(a: Nat, b: Nat, c: Nat, d: Nat) -> Real:
    return 2 * pi ** 2 * sqrt(pi / (ubA(a) + ubA(b) + (ubA(c) + ubA(d)))) / ((ubA(a) + ubA(b)) * (ubA(c) + ubA(d))) * sum(0 if ubE(a, b, 0, t) == 0 else ubE(a, b, 0, t) * sum(0 if ubE(a, b, 1, u) == 0 else ubE(a, b, 1, u) * sum(ubE(a, b, 2, v) * ubI(a, b, c, d, t, u, v) for v in range(ubM(a, b, 2))) for u in range(ubM(a, b, 1))) for t in range(ubM(a, b, 0))) if b <= a and d <= c and c <= a else 0
def ubG(a: Nat, b: Nat, c: Nat, d: Nat) -> Real:
    return ubG0(a, b, c, d) if c <= a else ubG0(c, d, a, b)
@table(uoN(), uoN())
def uoW(i: Nat, j: Nat) -> Real:
    return sum(uoC(j, p) * sum(ubS(p, q) * uoC(i, q) for q in range(ubN())) for p in range(ubN())) - sum(uoW(k, j) * uoW(k, i) / uoW(k, k) for k in range(i))
@table(uoN(), ubN())
def uoU(i: Nat, p: Nat) -> Real:
    return (uoC(i, p) - sum(uoW(k, i) / sqrt(uoW(k, k)) * uoU(k, p) for k in range(i))) / sqrt(uoW(i, i))
@table(uoN(), uoN())
def uoH(i: Nat, j: Nat) -> Real:
    return sum(uoU(i, a) * ubH(a, b) * uoU(j, b) for a in range(ubN()) for b in range(ubN()))
@table(ubN(), ubN(), uoN(), ubN())
def uoG1(a: Nat, b: Nat, l: Nat, c: Nat) -> Real:
    return sum(uoU(l, d) * ubG(a, b, max(c, d), min(c, d)) for d in range(ubN())) if b <= a else 0
@table(uoN(), uoN(), ubN(), ubN())
def uoG2(k: Nat, l: Nat, a: Nat, b: Nat) -> Real:
    return sum(uoU(k, c) * uoG1(a, b, l, c) for c in range(ubN())) if b <= a and l <= k else 0
@table(uoN(), uoN(), uoN(), ubN())
def uoG3(k: Nat, l: Nat, j: Nat, a: Nat) -> Real:
    return sum(uoU(j, b) * uoG2(k, l, max(a, b), min(a, b)) for b in range(ubN())) if l <= k else 0
@table(uoN(), uoN(), uoN(), uoN())
def uoG4(k: Nat, l: Nat, i: Nat, j: Nat) -> Real:
    return sum(uoU(i, a) * uoG3(k, l, j, a) for a in range(ubN())) if l <= k else 0
def uoG(i: Nat, j: Nat, k: Nat, l: Nat) -> Real:
    return uoG4(max(k, l), min(k, l), i, j)
@table(udN(), 2 * uoN())
def udP(I: Nat, p: Nat) -> Real:
    return prod((-1 if q < p else 1) if udO(I, q) == 1 else 1 for q in range(2 * uoN()))
def udQ(I: Nat, p: Nat, r: Nat) -> Real:
    return udP(I, p) * ((-1 if p < r else 1) * udP(I, r))
# How many occupied spin orbitals of I other than p and r are not among those of J other than q and s.
def udD(I: Nat, J: Nat, p: Nat, r: Nat, q: Nat, s: Nat) -> Nat:
    return sum(1 if (udO(I, x) == 1 and x != p and x != r) and not (udO(J, x) == 1 and x != q and x != s) else 0 for x in range(2 * uoN()))
def udF(I: Nat, J: Nat) -> Nat:
    return udD(I, J, 2 * uoN(), 2 * uoN(), 2 * uoN(), 2 * uoN())
def udS(I: Nat, J: Nat) -> Real:
    return 1 if udF(I, J) == 0 and udF(J, I) == 0 else 0
def ud1(I: Nat, J: Nat) -> Real:
    return sum(sum(uoH(p // 2, q // 2) * (udP(I, p) * udP(J, q)) if udO(J, q) == 1 and p % 2 == q % 2 and udD(I, J, p, p, q, q) == 0 and udD(J, I, q, q, p, p) == 0 else 0 for q in range(2 * uoN())) if udO(I, p) == 1 and udD(I, J, p, p, 2 * uoN(), 2 * uoN()) == 0 else 0 for p in range(2 * uoN()))
def ud3(I: Nat, J: Nat, p: Nat, r: Nat) -> Real:
    return sum(sum(uoG(p // 2, q // 2, r // 2, s // 2) * (udQ(I, p, r) * udQ(J, q, s)) if udO(J, s) == 1 and s != q and r % 2 == s % 2 and udD(I, J, p, r, q, s) == 0 and udD(J, I, q, s, p, r) == 0 else 0 for s in range(2 * uoN())) if udO(J, q) == 1 and p % 2 == q % 2 else 0 for q in range(2 * uoN()))
def ud2(I: Nat, J: Nat) -> Real:
    return sum(sum(ud3(I, J, p, r) if udO(I, r) == 1 and r != p and udD(I, J, p, r, 2 * uoN(), 2 * uoN()) == 0 else 0 for r in range(2 * uoN())) if udO(I, p) == 1 else 0 for p in range(2 * uoN()))
def unR(a: Nat, b: Nat) -> Real:
    return sqrt((unX(a, 0) - unX(b, 0)) ** 2 + (unX(a, 1) - unX(b, 1)) ** 2 + (unX(a, 2) - unX(b, 2)) ** 2)
unE = 15 / unR(0, 1) + 5 / unR(0, 2) + 3 / unR(1, 2)
def udH(I: Nat, J: Nat) -> Real:
    return unE * udS(I, J) + ud1(I, J) + ud2(I, J) / 2 if udF(I, J) <= 2 else 0
upS = sum(udC(I) * udS(I, J) * udC(J) for I in range(udN()) for J in range(udN()))
upH = sum(udC(I) * udH(I, J) * udC(J) for I in range(udN()) for J in range(udN()))
assert all(0 < ubA(a) for a in range(ubN()))
assert all(0 < uoW(i, i) for i in range(uoN()))
assert 0 < unR(0, 1) and 0 < unR(0, 2) and 0 < unR(1, 2)
assert all(sum(1 if udO(I, p) == 1 and p % 2 == s else 0 for p in range(2 * uoN())) == 5 for I in range(udN()) for s in range(2))

assert -38.8534 <= lower()
assert upH < -32.7574 * upS
```

The certificate's arrays, by value or by size: kap = 0.12; wRaw: 32 × 2; sgRaw: 4 × 2 × 2; dee = 0.0003; phX: 11; phY: 8; phA: 8; phT = 0.1171875; tVar: 23; tDel: 23; tOm: 23; tAl: 23; uRaw: 23 × 29 × 2; lnA: 509; lnB: 509; tiny = 0.0019673411367166077; imK = [0.43066566001368206, 0.142058785467886]; imR = [0.9263157894736842, 1.9213157894736845]; imD = [5.5, 14.9]; imT: 2 × 4; wNum = 32; sgN = [2, 2, 1, 0]; phN = [11, 8]; eeN = 100000; nTy = 23; tKind = [0, 1, 3, 3, 3, 2, 3, 3, 3, 3, 3, 3, 2, 3, 2, 3, 3, 2, 3, 2, 2, 0, 1]; tGrid = [200000, 100000, 1, 1, 1, 20000, 1, 1, 1, 1, 1, 1, 20000, 1, 20000, 1, 1, 20000, 1, 20000, 20000, 200000, 100000]; uNum = [29, 27, 0, 0, 0, 3, 0, 0, 0, 0, 0, 0, 4, 0, 4, 0, 0, 4, 0, 5, 5, 29, 27]; nLn = 509; lnG = 20000; lnK: 509 × 2; tEps: 23; fxD: 551069 × 2; cntL = [7, 7, 0, 0, 0, 3, 0, 0, 0, 0, 0, 0, 3, 0, 3, 0, 0, 4, 0, 4, 4, 7, 7]; cntN = [40000, 12000, 1, 1, 1, 5000, 1, 1, 1, 1, 1, 1, 5000, 1, 5000, 1, 1, 5000, 1, 5000, 5000, 40000, 12000]; nodeN: 23 × 8; node: 23 × 8 × 8; nodeK: 23 × 8 × 40000; fxO: 23 × 8; exLog: 47; angC: 49 × 10; radC: 23 × 118 × 43; geoZ: 36; tPar: 23 × 4; gPar: 23 × 176 × 3; tTh: 23; nEx = 47; nAng = 49; angN: 49; angL: 49; angX: 49 × 10 × 3; radS: 23 × 118; radN: 23 × 118; radL: 23 × 118; nRad = 118; nDeg = 17; nGeo = 36; geoT: 36 × 2; famN = [241, 186, 0, 0, 0, 15, 0, 0, 0, 0, 0, 0, 15, 0, 15, 0, 0, 31, 0, 31, 31, 231, 186]; famL = [6, 6, 0, 0, 0, 2, 0, 0, 0, 0, 0, 0, 2, 0, 2, 0, 0, 3, 0, 3, 3, 6, 6]; memA: 23 × 241; memR: 23 × 241; memO: 23 × 241; memP: 23 × 241; memQ: 23 × 241; gNum = [176, 149, 0, 0, 0, 14, 0, 0, 0, 0, 0, 0, 14, 0, 14, 0, 0, 30, 0, 30, 30, 176, 149]; gOff = [0, 0, 0, 0, 0, 1, 0, 0, 0, 0, 0, 0, 1, 0, 1, 0, 0, 1, 0, 1, 1, 0, 0]; tExact = [0, 0, 0, 0, 0, 1, 0, 0, 0, 0, 0, 0, 1, 0, 1, 0, 0, 1, 0, 1, 1, 0, 0]; gMax = 176; exMax = 28; famE = [42, 39, 0, 0, 0, 20, 0, 0, 0, 0, 0, 0, 23, 0, 24, 0, 0, 25, 0, 27, 28, 42, 39]; famR = [67, 54, 0, 0, 0, 7, 0, 0, 0, 0, 0, 0, 7, 0, 7, 0, 0, 11, 0, 11, 11, 65, 54]; famA = [49, 49, 1, 1, 1, 9, 1, 1, 1, 1, 1, 1, 9, 1, 9, 1, 1, 16, 1, 16, 16, 49, 49]; wwK: 23 × 118 × 118 × 2; weK: 23 × 7 × 47 × 47 × 2; weL = 7; weN = 47; nSl = 13; slN = [231, 186, 0, 427, 427, 427, 427, 427, 427, 417, 417, 417, 417]; fnMax = 427; ….

## Proof

Comments that start with `-->` or `/->` are Lean's own output: what is new in the first goal and its hypotheses before the next tactic, apart from very long entries. In them, … is a subterm that hasn't changed since that goal or hypothesis was last shown.

```lean
-- Left out here: 1342 repetitive declarations (Config, unit, unitOf, …, newton_shells).
section
noncomputable section
namespace LB
open QM Real Finset Numerics
open QM.HermiteGaussian (D)

def hgf (p : ℝ) (n : ℕ → ℕ) (C x : Space) : ℝ := ∏ d : Fin 3, D (n d) p (x d - C d)
def up (n : ℕ → ℕ) (g : ℕ) : ℕ → ℕ := fun d => n d + if d = g then 1 else 0
lemma hgf_eq (p n C) : hgf p n C = fun x => hermiteGauss p (fun d => n d) (x - C) := by
  ext x; /-> x : Space  ⊢ hgf p n C x = hermiteGauss p (fun d => n ↑d) (x - C) -/ simp [hgf, hermiteGauss_eq_prod]
lemma pd_hgf_aux (p n C) (k : Fin 3) : pd (unit k) (hgf p n C) = hgf p (up n k) C := by
  ext x; rw [hgf_eq, hgf_eq, pd_translate (f := hermiteGauss p _), pd_hermiteGauss]
  --> x : Space
  --> ⊢ hermiteGauss p ((fun d => n ↑d) + Pi.single k 1) (x - C) = (fun x => hermiteGauss p (fun d => up n ↑k ↑d) (x - C)) x
  congr 1; ext d; /-> d : Fin 3  ⊢ ((fun d => n ↑d) + Pi.single k 1) d = up n ↑k ↑d -/ simp [up, Pi.single_apply, Fin.ext_iff]
def FnS : Submodule ℝ (Space → ℝ) := Submodule.span ℝ {f | Test f ∨ ∃ p n C, 0 < p ∧ f = hgf p n C}
lemma fn_aux {f} (h : f ∈ FnS) : Trial f ∧ Differentiable ℝ f ∧ ∀ k, pd (unit k) f ∈ FnS := by
  induction h using Submodule.span_induction with
  | mem f h =>
    --> h : f ∈ {f | Test f ∨ ∃ p n C, 0 < p ∧ f = hgf p n C}
    rcases h with h | ⟨p, n, C, hp, rfl⟩
    --> h : Test f
    · exact ⟨h.trial, h.smooth.differentiable (by simp), fun k => Submodule.subset_span (Or.inl (h.pd _))⟩
    --> p : ℝ;  n : ℕ → ℕ;  C : Space;  hp : 0 < p
    --> ⊢ Trial (hgf p n C) ∧ Differentiable ℝ (hgf p n C) ∧ ∀ (k : Fin 3), pd (unit k) (hgf p n C) ∈ FnS
    · refine ⟨?_, ?_, fun k => Submodule.subset_span (Or.inr ⟨p, _, C, hp, pd_hgf_aux ..⟩)⟩
      --> ⊢ Trial (hgf p n C)
      · rw [hgf_eq]; /-> ⊢ Trial fun x => hermiteGauss p (fun d => n ↑d) (x - C) -/ exact trial_hermiteGauss hp (by fun_prop)
      --> ⊢ Differentiable ℝ (hgf p n C)
      · rw [hgf_eq]; /-> ⊢ Differentiable ℝ fun x => hermiteGauss p (fun d => n ↑d) (x - C) -/ exact ((contDiff_hermiteGauss (n := 1)).differentiable (by simp)).comp (by fun_prop)
  | zero =>
    --> ⊢ Trial 0 ∧ Differentiable ℝ 0 ∧ ∀ (k : Fin 3), pd (unit k) 0 ∈ FnS
    refine ⟨Trial.zero, differentiable_const _, fun k => ?_⟩
    --> k : Fin 3
    convert FnS.zero_mem; ext; /-> x✝ : Space  ⊢ pd (unit k) 0 x✝ = 0 x✝ -/ simp [pd]
  | add f g _ _ a b =>
    --> g : Space → ℝ;  hx✝ : f ∈ Submodule.span ℝ {f | Test f ∨ ∃ p n C, 0 < p ∧ f = hgf p n C}
    --> hy✝ : g ∈ Submodule.span ℝ {f | Test f ∨ ∃ p n C, 0 < p ∧ f = hgf p n C}
    --> a : Trial f ∧ Differentiable ℝ f ∧ ∀ (k : Fin 3), pd (unit k) f ∈ FnS
    --> b : Trial g ∧ Differentiable ℝ g ∧ ∀ (k : Fin 3), pd (unit k) g ∈ FnS
    --> ⊢ Trial (f + g) ∧ Differentiable ℝ (f + g) ∧ ∀ (k : Fin 3), pd (unit k) (f + g) ∈ FnS
    refine ⟨a.1.add b.1, a.2.1.add b.2.1, fun k => ?_⟩
    --> k : Fin 3
    convert FnS.add_mem (a.2.2 k) (b.2.2 k); ext x; /-> x : Space  ⊢ pd (unit k) (f + g) x = (pd (unit k) f + pd (unit k) g) x -/ exact pd_add (a.2.1 x) (b.2.1 x)
  | smul c f _ a =>
    --> c : ℝ;  hx✝ : f ∈ Submodule.span ℝ {f | Test f ∨ ∃ p n C, 0 < p ∧ f = hgf p n C}
    --> a : Trial f ∧ Differentiable ℝ f ∧ ∀ (k : Fin 3), pd (unit k) f ∈ FnS
    --> ⊢ Trial (c • f) ∧ Differentiable ℝ (c • f) ∧ ∀ (k : Fin 3), pd (unit k) (c • f) ∈ FnS
    refine ⟨by have := a.1; fun_prop, a.2.1.const_smul c, fun k => ?_⟩
    --> k : Fin 3
    convert FnS.smul_mem c (a.2.2 k); ext x; /-> x : Space  ⊢ pd (unit k) (c • f) x = (c • pd (unit k) f) x -/ exact pd_const_mul c
def Fn : Type := FnS
instance : AddCommGroup Fn := inferInstanceAs (AddCommGroup FnS)
instance : Module ℝ Fn := inferInstanceAs (Module ℝ FnS)
def Fn.v (f : Fn) : Space → ℝ := Subtype.val f
@[ext] lemma Fn.ext {f g : Fn} (h : ∀ x, f.v x = g.v x) : f = g := Subtype.ext (funext h)
@[simp] lemma v_add (f g : Fn) (x) : (f + g).v x = f.v x + g.v x := rfl
@[simp] lemma v_sub (f g : Fn) (x) : (f - g).v x = f.v x - g.v x := rfl
@[simp] lemma v_zero (x) : (0 : Fn).v x = 0 := rfl
@[simp] lemma v_smul (c : ℝ) (f : Fn) (x) : (c • f).v x = c * f.v x := rfl
@[simp] lemma v_sum {ι} (s : Finset ι) (f : ι → Fn) (x) : (∑ i ∈ s, f i).v x = ∑ i ∈ s, (f i).v x := by
  classical
  induction s using Finset.induction_on <;> simp [*]
@[fun_prop] lemma Fn.trial (f : Fn) : Trial f.v := (fn_aux (Subtype.prop f)).1
@[fun_prop] lemma Fn.diff (f : Fn) : Differentiable ℝ f.v := (fn_aux (Subtype.prop f)).2.1
def ofTest {f : Space → ℝ} (h : Test f) : Fn := ⟨f, Submodule.subset_span (Or.inl h)⟩
@[simp] lemma ofTest_v {f : Space → ℝ} (h : Test f) : (ofTest h).v = f := rfl
def dd (k : Fin 3) : Fn →ₗ[ℝ] Fn where
  toFun f := ⟨pd (unit k) f.v, (fn_aux (Subtype.prop f)).2.2 k⟩
  map_add' f g := Fn.ext fun x => pd_add (f.diff x) (g.diff x)
  map_smul' c _ := Fn.ext fun _ => pd_const_mul c
lemma dd_v (k f) : (dd k f).v = pd (unit k) f.v := rfl
def hg (p : ℝ) (n : ℕ → ℕ) (C : Space) : Fn :=
  if h : 0 < p then ⟨hgf p n C, Submodule.subset_span (Or.inr ⟨p, n, C, h, rfl⟩)⟩ else 0
lemma hg_v {p : ℝ} (h : 0 < p) (n C) : (hg p n C).v = hgf p n C := by
  unfold hg; erw [dif_pos h]; /-> ⊢ Fn.v ⟨hgf p n C, ⋯⟩ = hgf p n C -/ rfl
lemma dd_hg {p : ℝ} (h : 0 < p) (k n C) : dd k (hg p n C) = hg p (up n k) C := by
  ext x; /-> x : Space  ⊢ ((dd k) (hg p n C)).v x = (hg p (up n ↑k) C).v x -/ rw [dd_v, hg_v h, hg_v h, pd_hgf_aux]
abbrev BF := Fn →ₗ[ℝ] Fn →ₗ[ℝ] ℝ
lemma int_w {w : Space → ℝ} (h : Weight w) (f g : Fn) : Integrable fun x => w x * (f.v x * g.v x) := by
  have := f.trial; have := g.trial
  --> this✝ : Trial f.v;  this : Trial g.v
  exact (h.mul_rapid (by fun_prop)).integrable
open Classical in
def wI (w : Space → ℝ) : BF := if h : Weight w then LinearMap.mk₂ ℝ (fun f g => ∫ x, w x * (f.v x * g.v x))
  (fun f g k => by rw [← integral_add (int_w h ..) (int_w h ..)]; congr 1; ext; simp; /-> x✝ : Space  ⊢ w x✝ * ((f.v x✝ + g.v x✝) * k.v x✝) = w x✝ * (f.v x✝ * k.v x✝) + w x✝ * (g.v x✝ * k.v x✝) -/ ring)
  (fun c f g => by rw [← integral_smul]; congr 1; ext; simp; /-> x✝ : Space  ⊢ w x✝ * (c * f.v x✝ * g.v x✝) = c * (w x✝ * (f.v x✝ * g.v x✝)) -/ ring)
  (fun f g k => by rw [← integral_add (int_w h ..) (int_w h ..)]; congr 1; ext; simp; /-> x✝ : Space  ⊢ w x✝ * (f.v x✝ * (g.v x✝ + k.v x✝)) = w x✝ * (f.v x✝ * g.v x✝) + w x✝ * (f.v x✝ * k.v x✝) -/ ring)
  (fun c f g => by rw [← integral_smul]; congr 1; ext; simp; ring) else 0
lemma wI_eq {w} (h : Weight w) (f g) : wI w f g = ∫ x, w x * (f.v x * g.v x) := by simp [wI, h]
structure PS (B : BF) : Prop where
  symm : ∀ f g, B f g = B g f
  pos : ∀ f, 0 ≤ B f f
lemma ps_wI {w : Space → ℝ} (h : ∀ x, 0 ≤ w x) : PS (wI w) := by
  by_cases hw : Weight w
  --> hw : Weight w
  · exact ⟨fun f g => by simp only [wI_eq hw, mul_comm], fun f => by
      --> f : Fn  ⊢ 0 ≤ ((wI w) f) f
      rw [wI_eq hw]; /-> ⊢ 0 ≤ ∫ (x : Space), w x * (f.v x * f.v x) -/ exact integral_nonneg fun x => mul_nonneg (h x) (mul_self_nonneg _)⟩
  --> hw : ¬Weight w
  · constructor <;> simp [wI, hw]
lemma PS.add {A B} (a : PS A) (b : PS B) : PS (A + B) :=
  ⟨fun f g => by simp [a.symm f, b.symm f], fun f => add_nonneg (a.pos f) (b.pos f)⟩
lemma PS.smul {A} (a : PS A) {c : ℝ} (h : 0 ≤ c) : PS (c • A) :=
  ⟨fun f g => by simp [a.symm f], fun f => mul_nonneg h (a.pos f)⟩
lemma PS.sum {ι} {s : Finset ι} {A : ι → BF} (a : ∀ i, PS (A i)) : PS (∑ i ∈ s, A i) :=
  Finset.sum_induction _ PS (fun _ _ => PS.add) (by constructor <;> simp) fun i _ => a i
lemma PS.two {B} (b : PS B) {s : ℝ} (h : 0 < s) (f g) : 2 * B f g ≤ B f f / s + s * B g g := by
  have := b.pos (f - s • g); simp [b.symm g f] at this
  --> this : s * ((B f) g - s * (B g) g) ≤ (B f) f - s * (B f) g
  rw [← sub_le_iff_le_add, le_div_iff₀ h]; /-> ⊢ (2 * (B f) g - s * (B g) g) * s ≤ (B f) f -/ linarith
lemma PS.split {B} (b : PS B) {s : ℝ} (h : 0 < s) (f e) : B f f ≤ (1 + 1 / s) * B e e + (1 + s) * B (f - e) (f - e) := by
  have := b.two h e (f - e); simp [b.symm f e, div_eq_mul_inv] at this ⊢; /-> this : 2 * ((B e) f - (B e) e) ≤ (B e) e * s⁻¹ + s * ((B f) f - (B e) f - ((B e) f - (B e) e))  ⊢ (B f) f ≤ (1 + s⁻¹) * (B e) e + (1 + s) * ((B f) f - (B e) f - ((B e) f - (B e) e)) -/ linarith
def gr (B : BF) : BF := ∑ k, B.compl₁₂ (dd k) (dd k)
lemma gr_eq (B f g) : gr B f g = ∑ k, B (dd k f) (dd k g) := by simp [gr]
lemma PS.gr {B} (b : PS B) : PS (gr B) := PS.sum fun _ => ⟨fun _ _ => b.symm _ _, fun _ => b.pos _⟩
lemma gr_wI {w} (h : Weight w) (f) : gr (wI w) f f = ∫ x, w x * gradSq f.v x := by
  simp only [gr_eq, wI_eq h]; rw [← integral_finsetSum _ fun _ _ => int_w h ..]
  --> ⊢ ∫ (a : Space), ∑ i, w a * (((dd i) f).v a * ((dd i) f).v a) = ∫ (x : Space), w x * gradSq f.v x
  simp [gradSq, dd_v, sq, mul_sum]
def ip : BF := wI fun _ => 1
lemma ip_eq (f g) : ip f g = ∫ x, f.v x * g.v x := by rw [ip, wI_eq (by fun_prop)]; /-> ⊢ ∫ (x : Space), 1 * (f.v x * g.v x) = ∫ (x : Space), f.v x * g.v x -/ simp
lemma ps_ip : PS ip := ps_wI (by simp)
lemma ip_dd (k f g) : ip f (dd k g) = -ip (dd k f) g := by
  simp only [ip_eq, dd_v]; /-> ⊢ ∫ (x : Space), f.v x * pd (unit k) g.v x = -∫ (x : Space), pd (unit k) f.v x * g.v x -/ exact by_parts f.trial.tempered g.trial _
def gI (a : ℝ) (c : Space) : BF := wI fun x => exp (-a * ‖x - c‖ ^ 2)
lemma weight_g {a : ℝ} (h : 0 ≤ a) (c : Space) : Weight fun x => exp (-a * ‖x - c‖ ^ 2) := by
  have : Tempered fun x : Space => exp (-a * ‖x - c‖ ^ 2) := Tempered.gaussian (by fun_prop) h
  generalize (fun x : Space => exp (-a * ‖x - c‖ ^ 2)) = f at *
  fun_prop
lemma ps_gI (a c) : PS (gI a c) := ps_wI fun _ => (exp_pos _).le
def lc (n : ℕ) (x : ℕ → ℝ) (g : ℕ → Fn) : Fn := ∑ a ∈ range n, x a • g a
lemma lc_left (B : BF) (n x g u) : B (lc n x g) u = ∑ a ∈ range n, x a * B (g a) u := by simp [lc]
lemma lc_right (B : BF) (n x g u) : B u (lc n x g) = ∑ a ∈ range n, x a * B u (g a) := by simp [lc]
lemma lc_lc (B : BF) {n g h} {M : ℕ → ℕ → ℝ} (e : ∀ a < n, ∀ b < n, M a b = B (g a) (h b)) (x) : quad n M x = B (lc n x g) (lc n x h) := by
  rw [lc_left]; simp only [lc_right, quad, mul_sum]
  --> ⊢ ∑ i ∈ range n, ∑ j ∈ range n, x i * M i j * x j = ∑ x_1 ∈ range n, ∑ i ∈ range n, x x_1 * (x i * (B (g x_1)) (h i))
  exact sum_congr rfl fun a ha => sum_congr rfl fun b hb => by rw [e a (by simpa using ha) b (by simpa using hb)]; /-> a : ℕ;  ha : a ∈ range n;  b : ℕ;  hb : b ∈ range n  ⊢ x a * (B (g a)) (h b) * x b = x a * (x b * (B (g a)) (h b)) -/ ring
lemma sumc {n : ℕ} {f g : ℕ → ℝ} (h : ∀ i < n, f i = g i) : ∑ i ∈ range n, f i = ∑ i ∈ range n, g i :=
  sum_congr rfl fun i hi => h i (mem_range.1 hi)
lemma suml {n : ℕ} {f g : ℕ → ℝ} (h : ∀ i < n, f i ≤ g i) : ∑ i ∈ range n, f i ≤ ∑ i ∈ range n, g i :=
  sum_le_sum fun i hi => h i (mem_range.1 hi)
lemma cover (g : ℕ → ℝ) (n : ℕ) {r : ℝ} (h : g 0 ≤ r) : g n ≤ r ∨ ∃ i < n, g i ≤ r ∧ r < g (i + 1) := by
  induction n with
  | zero => exact .inl h
  | succ n ih =>
    rcases ih with a | ⟨i, a, b⟩
    · rcases le_or_gt (g (n + 1)) r with b | b
      · exact .inl b
      · exact .inr ⟨n, by omega, a, b⟩
    · exact .inr ⟨i, by omega, b⟩
def pt (y z : ℝ) : Space := !₂[0, y, z]
@[simp] lemma pt0 (y z) : pt y z 0 = 0 := rfl
@[simp] lemma pt1 (y z) : pt y z 1 = y := rfl
@[simp] lemma pt2 (y z) : pt y z 2 = z := rfl
lemma nsq (x : Space) : ‖x‖ ^ 2 = x 0 ^ 2 + x 1 ^ 2 + x 2 ^ 2 := by
  simp [EuclideanSpace.norm_sq_eq, Fin.sum_univ_three]
lemma pt_sub (a b c d) : pt a b - pt c d = pt (a - c) (b - d) := by ext i; /-> i : Fin 3  ⊢ (pt a b - pt c d).ofLp i = (pt (a - c) (b - d)).ofLp i -/ fin_cases i <;> simp
lemma pt_zero : pt 0 0 = 0 := by ext i; /-> i : Fin 3  ⊢ (pt 0 0).ofLp i = WithLp.ofLp 0 i -/ fin_cases i <;> simp
end LB
end
end

-- Module Rad
def Rad.Facts : Prop :=
  ((0 : ℝ) < (Numerics.«kap»)) ∧
  ((Numerics.«sgN» (3 : ℕ)) = (0 : ℕ)) ∧
  (((0 : ℝ) < (Numerics.«Phi» (0 : ℝ))) ∧ (((0 : ℕ) < (Numerics.«phN» (0 : ℕ))) ∧ (((Numerics.«wSm» (0 : ℝ) ((Numerics.«grid» (Numerics.«eeN») (Numerics.«eeN»)) ^ (2 : ℕ))) + ((1 : ℝ) / (Numerics.«Phi» … (the rest restates the numerics in Lean)
section
noncomputable section
namespace LB
open QM Real Finset Numerics
lemma grid_nn_aux (n i) : 0 ≤ grid n i := by unfold grid; positivity
lemma grid_pos_aux {n i} (a : 0 < i) (b : i ≤ n) : 0 < grid n i := by
  have : 0 < n + 1 - i := by omega
  unfold grid; /-> ⊢ 0 < (↑i / ↑(n + 1 - i)) ^ 2 / 2 -/ positivity
lemma grid_aux (n : ℕ) {r : ℝ} (h : 0 ≤ r) : grid n n ≤ r ∨ ∃ i < n, grid n i ≤ r ∧ r < grid n (i + 1) :=
  cover _ _ (by simpa [grid] using h)
lemma wExp_pos (k) : 0 < wExp k := exp_pos _
lemma sgW_pos (k m) : 0 < sgW k m := exp_pos _
lemma chg_nn (k) : 0 ≤ chg k := Nat.cast_nonneg _
lemma wSm_nn_aux (s q) : 0 ≤ wSm s q := by unfold wSm; /-> ⊢ 0 ≤ ∑ k ∈ range wNum, |wRaw k 1| / √(1 + wExp k * s) ^ 3 * rexp (-(wExp k / (1 + wExp k * s)) * q) -/ positivity
lemma wSm_aux {s a b : ℝ} (hs : 0 ≤ s) (h : a ≤ b) : wSm s b ≤ wSm s a := by
  refine suml fun k _ => ?_
  --> k : ℕ;  x✝ : k < wNum
  --> ⊢ |wRaw k 1| / √(1 + wExp k * s) ^ 3 * rexp (-(wExp k / (1 + wExp k * s)) * b) ≤ |wRaw k 1| / √(1 + wExp k * s) ^ 3 * rexp (-(wExp k / (1 + wExp k * s)) * a)
  have := wExp_pos k
  --> this : 0 < wExp k
  simp only [neg_mul]; /-> ⊢ |wRaw k 1| / √(1 + wExp k * s) ^ 3 * rexp (-(wExp k / (1 + wExp k * s) * b)) ≤ |wRaw k 1| / √(1 + wExp k * s) ^ 3 * rexp (-(wExp k / (1 + wExp k * s) * a)) -/ gcongr
lemma scr_nn (k q) : 0 ≤ scr k q := sum_nonneg fun _ _ => mul_nonneg (abs_nonneg _) (wSm_nn_aux ..)
lemma scr_aux (k) {a b : ℝ} (h : a ≤ b) : scr k b ≤ scr k a :=
  suml fun _ _ => mul_le_mul_of_nonneg_left (wSm_aux (sgW_pos ..).le h) (abs_nonneg _)
lemma ccl_aux (k l) {a b : ℝ} (h : a ≤ b) : ccl k l b ≤ ccl k l a :=
  suml fun _ _ => suml fun _ _ => mul_le_mul_of_nonneg_left (wSm_aux (add_pos (sgW_pos ..) (sgW_pos ..)).le h) (mul_nonneg (abs_nonneg _) (abs_nonneg _))
lemma uPot_nn (t q) : 0 ≤ uPot t q := by unfold uPot uCo; /-> ⊢ 0 ≤ ∑ k ∈ range (uNum t), |uRaw t k 1| * rexp (-uEx t k * q) -/ positivity
lemma uPot_anti (t) {a b : ℝ} (h : a ≤ b) : uPot t b ≤ uPot t a := by
  simp only [uPot, uCo, uEx, neg_mul]; /-> ⊢ ∑ k ∈ range (uNum t), |uRaw t k 1| * rexp (-(|uRaw t k 0| * b)) ≤ ∑ k ∈ range (uNum t), |uRaw t k 1| * rexp (-(|uRaw t k 0| * a)) -/ gcongr
lemma Phi_mono {a b : ℝ} (h0 : 0 ≤ a) (h : a ≤ b) : Phi a ≤ Phi b := by
  have : 0 ≤ 1 - exp (-(|phT| * a)) := by simp; /-> ⊢ 0 ≤ |phT| * a -/ positivity
  simp only [Phi, neg_mul]; /-> ⊢ ∑ x ∈ range (phN 0), |phX x| * (1 - rexp (-(|phT| * a))) ^ x + ∑ x ∈ range (phN 1), |phY x| * (1 - rexp (-(|phA x| * a))) ≤ ∑ x ∈ range (phN 0), |phX x| * (1 - rexp (-(|phT| * b))) ^ x + ∑ x ∈ range (phN 1), |phY x| * (1 - rexp (-(|phA x| * b))) -/ gcongr
def Vr (k : ℕ) (r : ℝ) : ℝ := chg k / r - scr k (r ^ 2)
def nr (k l : ℕ) (r : ℝ) : ℝ := chg k * chg l / r - ccl k l (r ^ 2)
def U0 (t : ℕ) (c : Space) : BF := ∑ k ∈ range (uNum t), uCo t k • gI (uEx t k) c
def Uf (t : ℕ) (c : Space) : BF := U0 t c + tDel t • ip
def Om (t : ℕ) (c : Space) : BF := tOm t • gr (gI (tAl t) c)
def At (t : ℕ) (c : Space) (u : Fn) : ℝ := Uf t c u u + Om t c u u
lemma tempered_wSm {s : ℝ} (hs : 0 ≤ s) (c : Space) : Tempered fun x => wSm s (‖x - c‖ ^ 2) := by
  refine Tempered.sum _ fun k _ => Tempered.mul (by fun_prop) (Tempered.gaussian (by fun_prop) ?_)
  --> k : ℕ;  x✝ : k ∈ range wNum  ⊢ 0 ≤ wExp k / (1 + wExp k * s)
  have := wExp_pos k; /-> this : 0 < wExp k -/ positivity
lemma weight_of {f : Space → ℝ} (h : Tempered f) : Weight f := by fun_prop
lemma tempered_scr (k) (c : Space) : Tempered fun x => scr k (‖x - c‖ ^ 2) :=
  Tempered.sum _ fun m _ => Tempered.mul (by fun_prop) (tempered_wSm (sgW_pos ..).le c)
lemma weight_Vr (k) (c : Space) : Weight fun x => Vr k ‖x - c‖ :=
  Weight.sub (by fun_prop) (weight_of (tempered_scr k c))
lemma tempered_uPot (t) (c : Space) (v : ℝ) : Tempered fun x => uPot t (‖x - c‖ ^ 2 + v) := by
  simp only [uPot, mul_add, exp_add]
  --> ⊢ Tempered fun x => ∑ x_1 ∈ range (uNum t), uCo t x_1 * (rexp (-uEx t x_1 * ‖x - c‖ ^ 2) * rexp (-uEx t x_1 * v))
  exact Tempered.sum _ fun k _ => Tempered.mul (by fun_prop) ((Tempered.gaussian (by fun_prop) (abs_nonneg _)).mul (by fun_prop))
lemma weight_uPot (t) (c : Space) : Weight fun x => uPot t (‖x - c‖ ^ 2) := by
  simpa using weight_of (tempered_uPot t c 0)
lemma U0_eq (t c f g) : U0 t c f g = ∫ x, uPot t (‖x - c‖ ^ 2) * (f.v x * g.v x) := by
  have w (k) := weight_g (a := uEx t k) (abs_nonneg _) c
  --> w : ∀ (k : ℕ), Weight fun x => rexp (-uEx t k * ‖x - c‖ ^ 2)
  simp only [U0, uPot, sum_mul, mul_assoc, LinearMap.sum_apply, LinearMap.smul_apply, gI, wI_eq (w _)]
  --> ⊢ ∑ x ∈ range (uNum t), uCo t x • ∫ (x_1 : Space), rexp (-uEx t x * ‖x_1 - c‖ ^ 2) * (f.v x_1 * g.v x_1) = ∫ (x : Space), ∑ x_1 ∈ range (uNum t), uCo t x_1 * (rexp (-uEx t x_1 * ‖x - c‖ ^ 2) * (f.v x * g.v x))
  rw [integral_finsetSum _ fun k _ => (int_w (w k) f g).const_mul _]; /-> ⊢ … = ∑ i ∈ range (uNum t), ∫ (a : Space), uCo t i * (rexp (-uEx t i * ‖a - c‖ ^ 2) * (f.v a * g.v a)) -/ simp only [integral_const_mul, smul_eq_mul]
lemma wI_le_aux {ι} [Fintype ι] (l : ι → ℝ) {v} {w : ι → Space → ℝ} (hv : Weight v) (hw : ∀ i, Weight (w i)) (h : ∀ x, v x ≤ ∑ i, l i * w i x) (f) :
    wI v f f ≤ ∑ i, l i * wI (w i) f f := by
  simp only [wI_eq hv, wI_eq (hw _), ← integral_const_mul]
  --> ⊢ ∫ (x : Space), v x * (f.v x * f.v x) ≤ ∑ x, ∫ (a : Space), l x * (w x a * (f.v a * f.v a))
  rw [← integral_finsetSum _ fun k _ => (int_w (hw k) f f).const_mul _]
  --> ⊢ ∫ (x : Space), v x * (f.v x * f.v x) ≤ ∫ (a : Space), ∑ i, l i * (w i a * (f.v a * f.v a))
  refine integral_mono (int_w hv ..) (integrable_finsetSum _ fun k _ => (int_w (hw k) f f).const_mul _) fun x => ?_
  --> x : Space  ⊢ v x * (f.v x * f.v x) ≤ ∑ i, l i * (w i x * (f.v x * f.v x))
  simpa only [sum_mul, mul_assoc] using mul_le_mul_of_nonneg_right (h x) (mul_self_nonneg (f.v x))
variable (h : Rad.Facts)
include h
lemma kap_pos : 0 < kap := h.1
lemma Phi_pos {q : ℝ} (a : 0 ≤ q) : 0 < Phi q := h.2.2.1.1.trans_le (Phi_mono le_rfl a)
lemma ee_le {r : ℝ} (hr : 0 < r) : wSm 0 (r ^ 2) + 1 / Phi (r ^ 2) ≤ 1 / r + dee := by
  have m (i) (a : grid eeN i ≤ r) : wSm 0 (r ^ 2) + 1 / Phi (r ^ 2) ≤ wSm 0 (grid eeN i ^ 2) + 1 / Phi (grid eeN i ^ 2) := by
    have := pow_le_pow_left₀ (grid_nn_aux ..) a 2
    --> this : grid eeN i ^ 2 ≤ r ^ 2
    exact add_le_add (wSm_aux le_rfl this) (one_div_le_one_div_of_le (Phi_pos h (sq_nonneg _)) (Phi_mono (sq_nonneg _) this))
  rcases grid_aux eeN hr.le with a | ⟨i, hi, a, b⟩
  --> a : grid eeN eeN ≤ r
  · linarith [m _ a, h.2.2.1.2.2, one_div_pos.2 hr]
  --> i : ℕ;  hi : i < eeN;  a : grid eeN i ≤ r;  b : r < grid eeN (i + 1)
  · linarith [m _ a, h.2.2.2.1 i hi, one_div_le_one_div_of_le hr b.le]
lemma ty_pos {t} (ht : t < nTy) : 0 < tDel t ∧ 0 < tOm t ∧ 0 < tAl t ∧ 0 ≤ tVar t := by
  have := h.2.2.2.2.1 t ht; /-> this : 0 < tDel t ∧ 0 < tOm t ∧ 0 < tAl t ∧ 0 ≤ tVar t ∧ 0 < tGrid t ∧ 2 * chg (tKind t) / grid (tGrid t) (tGrid t) + rexp (-tAl t * grid (tGrid t) (tGrid t) ^ 2) * cusp t ≤ tDel t -/ tauto
lemma ty_aux {t} (ht : t < nTy) {r : ℝ} (hr : 0 < r) :
    chg (tKind t) * ((1 - exp (-tAl t * r ^ 2)) / r) + exp (-tAl t * r ^ 2) * (chg (tKind t) * tAl t * r + cusp t) ≤ scr (tKind t) (r ^ 2) + uPot t (r ^ 2 + tVar t) + tDel t := by
  obtain ⟨h1, h2, h3, h4, h5, h6⟩ := h.2.2.2.2.1 t ht
  --> h1 : 0 < tDel t;  h2 : 0 < tOm t;  h3 : 0 < tAl t;  h4 : 0 ≤ tVar t;  h5 : 0 < tGrid t
  --> h6 : 2 * chg (tKind t) / grid (tGrid t) (tGrid t) + rexp (-tAl t * grid (tGrid t) (tGrid t) ^ 2) * cusp t ≤ tDel t
  have hz := chg_nn (tKind t)
  --> hz : 0 ≤ chg (tKind t)
  have hc : 0 ≤ cusp t := by unfold cusp; /-> ⊢ 0 ≤ chg (tKind t) ^ 2 / (4 * (tOm t * rexp (-tAl t * tVar t))) -/ positivity
  rcases grid_aux (tGrid t) hr.le with a | ⟨i, hi, a, b⟩
  --> a : grid (tGrid t) (tGrid t) ≤ r
  · have g := grid_pos_aux h5 le_rfl
    --> g : 0 < grid (tGrid t) (tGrid t)
    have e1 : exp (-tAl t * r ^ 2) * cusp t ≤ exp (-tAl t * grid (tGrid t) (tGrid t) ^ 2) * cusp t := by simp only [neg_mul]; /-> ⊢ rexp (-(tAl t * r ^ 2)) * cusp t ≤ rexp (-(tAl t * grid (tGrid t) (tGrid t) ^ 2)) * cusp t -/ gcongr
    have e2 : 2 * chg (tKind t) / r ≤ 2 * chg (tKind t) / grid (tGrid t) (tGrid t) := by gcongr
    have e3 : exp (-tAl t * r ^ 2) * (tAl t * r ^ 2 + 1) ≤ 1 := by
      rw [neg_mul, exp_neg, inv_mul_le_one₀ (exp_pos _)]; /-> ⊢ tAl t * r ^ 2 + 1 ≤ rexp (tAl t * r ^ 2) -/ exact add_one_le_exp _
    have e4 : (1 - exp (-tAl t * r ^ 2)) / r + exp (-tAl t * r ^ 2) * tAl t * r ≤ 2 / r := by
      rw [div_add' _ _ _ hr.ne']; gcongr; /-> ⊢ 1 - rexp (-tAl t * r ^ 2) + rexp (-tAl t * r ^ 2) * tAl t * r * r ≤ 2 -/ linarith [exp_pos (-tAl t * r ^ 2)]
    have := mul_le_mul_of_nonneg_left e4 hz
    --> this : chg (tKind t) * ((1 - rexp (-tAl t * r ^ 2)) / r + rexp (-tAl t * r ^ 2) * tAl t * r) ≤ chg (tKind t) * (2 / r)
    have : chg (tKind t) * (2 / r) = 2 * chg (tKind t) / r := by ring
    linarith [scr_nn (tKind t) (r ^ 2), uPot_nn t (r ^ 2 + tVar t)]
  --> i : ℕ;  hi : i < tGrid t;  a : grid (tGrid t) i ≤ r;  b : r < grid (tGrid t) (i + 1)
  · have c := h.2.2.2.2.2.1 t ht i hi
    --> c : 0 ≤ uCell t i
    have g := grid_nn_aux (tGrid t) i
    --> g : 0 ≤ grid (tGrid t) i
    have b2 := pow_le_pow_left₀ hr.le b.le 2
    --> b2 : r ^ 2 ≤ grid (tGrid t) (i + 1) ^ 2
    have e1 : exp (-tAl t * r ^ 2) * (chg (tKind t) * tAl t * r + cusp t) ≤ exp (-tAl t * grid (tGrid t) i ^ 2) * (chg (tKind t) * tAl t * grid (tGrid t) (i + 1) + cusp t) := by
      simp only [neg_mul]; /-> ⊢ rexp (-(tAl t * r ^ 2)) * … ≤ rexp (-(tAl t * grid (tGrid t) i ^ 2)) * … -/ gcongr
    have e2 : (1 - exp (-tAl t * r ^ 2)) / r ≤ if i = 0 then tAl t * grid (tGrid t) (i + 1) else (1 - exp (-tAl t * grid (tGrid t) (i + 1) ^ 2)) / grid (tGrid t) i := by
      split_ifs with i0
      --> i0 : i = 0  ⊢ (1 - rexp (-tAl t * r ^ 2)) / r ≤ tAl t * grid (tGrid t) (i + 1)
      · rw [div_le_iff₀ hr]; /-> ⊢ 1 - rexp (-tAl t * r ^ 2) ≤ tAl t * grid (tGrid t) (i + 1) * r -/ nlinarith [add_one_le_exp (-tAl t * r ^ 2), mul_pos h3 hr]
      --> i0 : ¬i = 0
      --> ⊢ (1 - rexp (-tAl t * r ^ 2)) / r ≤ (1 - rexp (-tAl t * grid (tGrid t) (i + 1) ^ 2)) / grid (tGrid t) i
      · refine div_le_div₀ (by simp; positivity) (by simp only [neg_mul]; gcongr) (grid_pos_aux (by omega) hi.le) a
    simp only [uCell] at c
    --> c : 0 ≤ (scr (tKind t) (grid (tGrid t) (i + 1) ^ 2) + uPot t (grid (tGrid t) (i + 1) ^ 2 + tVar t) + tDel t - chg (tKind t) * if i = 0 then tAl t * grid (tGrid t) (i + 1) else (1 - rexp (-tAl t * grid (tGrid t) (i + 1) ^ 2)) / grid (tGrid t) i) - rexp (-tAl t * grid (tGrid t) i ^ 2) * (chg (tKind t) * tAl t * grid (tGrid t) (i + 1) + cusp t)
    linarith [mul_le_mul_of_nonneg_left e2 hz, scr_aux (tKind t) b2, uPot_anti t (add_le_add_left b2 (tVar t))]
lemma hardy_aux {t} (ht : t < nTy) (c : Space) (u : Fn) (hu : Test u.v) :
    ∫ x, Vr (tKind t) ‖x - c‖ * u.v x ^ 2 ≤ wI (fun x => uPot t (‖x - c‖ ^ 2 + tVar t)) u u + tDel t * ip u u + gr (wI fun x => tOm t * exp (-tAl t * tVar t) * exp (-tAl t * ‖x - c‖ ^ 2)) u u := by
  obtain ⟨h1, h2, h3, h4⟩ := ty_pos h ht
  --> h1 : 0 < tDel t;  h2 : 0 < tOm t;  h3 : 0 < tAl t;  h4 : 0 ≤ tVar t
  have g : Tempered fun x : Space => exp (-tAl t * ‖x - c‖ ^ 2) := Tempered.gaussian (by fun_prop) h3.le
  have w1 := weight_of (tempered_uPot t c (tVar t))
  --> w1 : Weight fun x => uPot t (‖x - c‖ ^ 2 + tVar t)
  have w2 : Weight fun x : Space => tOm t * exp (-tAl t * tVar t) * exp (-tAl t * ‖x - c‖ ^ 2) := weight_of (Tempered.mul (by fun_prop) g)
  have w3 := weight_Vr (tKind t) c
  --> w3 : Weight fun x => Vr (tKind t) ‖x - c‖
  have w4 : Weight fun _ : Space => tDel t := by fun_prop
  --> w4 : Weight fun x => tDel t
  have k (f : Space → ℝ) (hf : Tempered f) : Weight fun x => chg (tKind t) / 2 * f x / ‖x - c‖ := by fun_prop
  have := barta_radial (C := ∅) (g := fun r => chg (tKind t) / 2 * exp (-tAl t * r ^ 2)) (g' := fun r => -chg (tKind t) * tAl t * r * exp (-tAl t * r ^ 2)) hu c (by simp) (by fun_prop)
    (fun r _ _ => ((((hasDerivAt_pow 2 r).const_mul (-tAl t)).exp).const_mul _).congr_deriv (by simp; ring)) (k _ g) (weight_of (Tempered.mul (by fun_prop) g)) w2 ((w3.sub w1).sub w4) (by
      intro x r hr e
      --> x : Space;  r : ℝ;  hr : r > 0;  e : ‖x - c‖ = r
      --> ⊢ 0 ≤ … ∧ (tOm t * rexp (-tAl t * tVar t) * rexp (-tAl t * ‖x - c‖ ^ 2) = 0 → chg (tKind t) / 2 * rexp (-tAl t * r ^ 2) = 0) ∧ Vr (tKind t) ‖x - c‖ - uPot t (‖x - c‖ ^ 2 + tVar t) - tDel t ≤ -chg (tKind t) * tAl t * r * rexp (-tAl t * r ^ 2) + 2 * (chg (tKind t) / 2 * rexp (-tAl t * r ^ 2)) / r - (chg (tKind t) / 2 * rexp (-tAl t * r ^ 2)) ^ 2 / (tOm t * rexp (-tAl t * tVar t) * rexp (-tAl t * ‖x - c‖ ^ 2))
      simp only [e]
      --> ⊢ 0 ≤ tOm t * rexp (-tAl t * tVar t) * rexp (-tAl t * r ^ 2) ∧ (tOm t * rexp (-tAl t * tVar t) * rexp (-tAl t * r ^ 2) = 0 → …) ∧ Vr (tKind t) r - uPot t (r ^ 2 + tVar t) - tDel t ≤ … - … / (tOm t * rexp (-tAl t * tVar t) * rexp (-tAl t * r ^ 2))
      refine ⟨by positivity, fun e => absurd e (by positivity), ?_⟩
      --> ⊢ Vr (tKind t) r - uPot t (r ^ 2 + tVar t) - tDel t ≤ -chg (tKind t) * tAl t * r * rexp (-tAl t * r ^ 2) + 2 * (chg (tKind t) / 2 * rexp (-tAl t * r ^ 2)) / r - (chg (tKind t) / 2 * rexp (-tAl t * r ^ 2)) ^ 2 / (tOm t * rexp (-tAl t * tVar t) * rexp (-tAl t * r ^ 2))
      have := ty_aux h ht hr
      --> this : chg (tKind t) * ((1 - rexp (-tAl t * r ^ 2)) / r) + rexp (-tAl t * r ^ 2) * (chg (tKind t) * tAl t * r + cusp t) ≤ scr (tKind t) (r ^ 2) + uPot t (r ^ 2 + tVar t) + tDel t
      have e : (chg (tKind t) / 2 * exp (-tAl t * r ^ 2)) ^ 2 / (tOm t * exp (-tAl t * tVar t) * exp (-tAl t * r ^ 2)) = exp (-tAl t * r ^ 2) * cusp t := by
        unfold cusp; field_simp; /-> ⊢ chg (tKind t) ^ 2 * 4 = chg (tKind t) ^ 2 * 2 ^ 2 -/ ring
      rw [e, Vr]; simp only [div_eq_mul_inv] at this ⊢; /-> this : chg (tKind t) * ((1 - rexp (-tAl t * r ^ 2)) * r⁻¹) + … ≤ …  ⊢ chg (tKind t) * r⁻¹ - scr (tKind t) (r ^ 2) - uPot t (r ^ 2 + tVar t) - tDel t ≤ … + 2 * (chg (tKind t) * 2⁻¹ * rexp (-tAl t * r ^ 2)) * r⁻¹ - rexp (-tAl t * r ^ 2) * cusp t -/ linarith)
  --> this : ∫ (x : Space), (Vr (tKind t) ‖x - c‖ - uPot t (‖x - c‖ ^ 2 + tVar t) - tDel t) * u.v x ^ 2 ≤ ∫ (x : Space), tOm t * rexp (-tAl t * tVar t) * rexp (-tAl t * ‖x - c‖ ^ 2) * gradSq u.v x
  rw [gr_wI w2, wI_eq w1, ip_eq]
  --> ⊢ … ≤ ((∫ (x : Space), uPot t (‖x - c‖ ^ 2 + tVar t) * (u.v x * u.v x)) + tDel t * ∫ (x : Space), u.v x * u.v x) + ∫ (x : Space), … * gradSq u.v x
  simp only [sub_mul, sq (u.v _)] at this ⊢
  --> this : ∫ (x : Space), Vr (tKind t) ‖x - c‖ * (u.v x * u.v x) - uPot t (‖x - c‖ ^ 2 + tVar t) * (u.v x * u.v x) - tDel t * (u.v x * u.v x) ≤ …
  --> ⊢ ∫ (x : Space), Vr (tKind t) ‖x - c‖ * (u.v x * u.v x) ≤ …
  rw [integral_sub (by exact (int_w w3 u u).sub (int_w w1 u u)) (int_w w4 u u), integral_sub (int_w w3 u u) (int_w w1 u u), integral_const_mul] at this
  --> this : ((∫ (a : Space), Vr (tKind t) ‖a - c‖ * (u.v a * u.v a)) - ∫ (a : Space), uPot t (‖a - c‖ ^ 2 + tVar t) * (u.v a * u.v a)) - tDel t * ∫ (a : Space), u.v a * u.v a ≤ …
  linarith
lemma jensen {ι} [Fintype ι] {t} (ht : t < nTy) (c : Space) (l : ι → ℝ) (p : ι → Space) (l0 : ∀ i, 0 ≤ l i) (l1 : ∑ i, l i = 1)
    (hv : ∀ x, ∑ i, l i * ‖x - p i‖ ^ 2 ≤ ‖x - c‖ ^ 2 + tVar t) (u : Fn) (hu : Test u.v) :
    ∫ x, Vr (tKind t) ‖x - c‖ * u.v x ^ 2 ≤ ∑ i, l i * At t (p i) u := by
  obtain ⟨h1, h2, h3, h4⟩ := ty_pos h ht
  --> h1 : 0 < tDel t;  h2 : 0 < tOm t;  h3 : 0 < tAl t;  h4 : 0 ≤ tVar t
  have J (a : ℝ) (ha : 0 ≤ a) (x) : exp (-a * (‖x - c‖ ^ 2 + tVar t)) ≤ ∑ i, l i * exp (-a * ‖x - p i‖ ^ 2) := by
    refine le_trans (exp_le_exp.2 ?_) (convexOn_exp.map_sum_le (p := fun i => -a * ‖x - p i‖ ^ 2) (fun i _ => l0 i) l1 (by simp))
    --> ⊢ -a * (‖x - c‖ ^ 2 + tVar t) ≤ ∑ i, l i • (-a * ‖x - p i‖ ^ 2)
    simp only [smul_eq_mul, mul_left_comm _ (-a), ← mul_sum]; /-> ⊢ -a * (‖x - c‖ ^ 2 + tVar t) ≤ -a * ∑ i, l i * ‖x - p i‖ ^ 2 -/ nlinarith [hv x]
  refine (hardy_aux h ht c u hu).trans ?_
  --> ⊢ ((wI fun x => uPot t (‖x - c‖ ^ 2 + tVar t)) u) u + tDel t * (ip u) u + ((gr (wI fun x => tOm t * rexp (-tAl t * tVar t) * rexp (-tAl t * ‖x - c‖ ^ 2))) u) u ≤ ∑ i, l i * At t (p i) u
  simp only [At, Uf, Om, LinearMap.add_apply, LinearMap.smul_apply, smul_eq_mul, mul_add, sum_add_distrib, ← sum_mul, l1, one_mul]
  --> ⊢ … ≤ ∑ x, l x * ((U0 t (p x)) u) u + tDel t * (ip u) u + ∑ x, l x * (tOm t * ((gr (gI (tAl t) (p x))) u) u)
  refine add_le_add (add_le_add_left ?_ _) ?_
  --> ⊢ ((wI fun x => uPot t (‖x - c‖ ^ 2 + tVar t)) u) u ≤ ∑ x, l x * ((U0 t (p x)) u) u
  · simp only [U0_eq, ← wI_eq (weight_uPot t _)]
    --> ⊢ ((wI fun x => uPot t (‖x - c‖ ^ 2 + tVar t)) u) u ≤ ∑ x, l x * ((wI fun x_1 => uPot t (‖x_1 - p x‖ ^ 2)) u) u
    refine wI_le_aux l (weight_of (tempered_uPot ..)) (fun _ => weight_uPot ..) (fun x => ?_) u
    --> x : Space  ⊢ uPot t (‖x - c‖ ^ 2 + tVar t) ≤ ∑ i, l i * uPot t (‖x - p i‖ ^ 2)
    simp only [uPot, mul_sum]; rw [sum_comm]
    --> ⊢ ∑ k ∈ range (uNum t), uCo t k * rexp (-uEx t k * (‖x - c‖ ^ 2 + tVar t)) ≤ ∑ y ∈ range (uNum t), ∑ x_1, l x_1 * (uCo t y * rexp (-uEx t y * ‖x - p x_1‖ ^ 2))
    refine suml fun k _ => ?_
    --> k : ℕ;  x✝ : k < uNum t  ⊢ … ≤ ∑ x_1, l x_1 * (uCo t k * rexp (-uEx t k * ‖x - p x_1‖ ^ 2))
    simp only [mul_left_comm (l _), ← mul_sum]
    --> ⊢ uCo t k * rexp (-uEx t k * (‖x - c‖ ^ 2 + tVar t)) ≤ uCo t k * ∑ i, l i * rexp (-uEx t k * ‖x - p i‖ ^ 2)
    exact mul_le_mul_of_nonneg_left (J _ (abs_nonneg _) x) (abs_nonneg _)
  --> ⊢ ((gr (wI fun x => tOm t * rexp (-tAl t * tVar t) * rexp (-tAl t * ‖x - c‖ ^ 2))) u) u ≤ ∑ x, l x * (tOm t * ((gr (gI (tAl t) (p x))) u) u)
  · simp only [gr_eq, ← mul_assoc, mul_sum]; rw [sum_comm]
    --> ⊢ ∑ k, (… ((dd k) u)) ((dd k) u) ≤ ∑ y, ∑ x, l x * tOm t * ((gI (tAl t) (p x)) ((dd y) u)) ((dd y) u)
    refine sum_le_sum fun k _ => wI_le_aux (fun i => l i * tOm t) (weight_of (Tempered.mul (by fun_prop) (Tempered.gaussian (by fun_prop) h3.le))) (fun _ => weight_g h3.le _) (fun x => ?_) _
    --> k : Fin 3;  x✝ : k ∈ univ;  x : Space  ⊢ … ≤ ∑ i, l i * tOm t * rexp (-tAl t * ‖x - p i‖ ^ 2)
    have := mul_le_mul_of_nonneg_left (J _ h3.le x) h2.le
    --> this : tOm t * rexp (-tAl t * (‖x - c‖ ^ 2 + tVar t)) ≤ tOm t * ∑ i, l i * rexp (-tAl t * ‖x - p i‖ ^ 2)
    rw [mul_add, exp_add, mul_sum] at this
    --> this : tOm t * (rexp (-tAl t * ‖x - c‖ ^ 2) * rexp (-tAl t * tVar t)) ≤ ∑ i, tOm t * (l i * rexp (-tAl t * ‖x - p i‖ ^ 2))
    exact le_trans (le_of_eq (by ring)) (this.trans_eq (sum_congr rfl fun _ _ => by ring))
lemma jensen1 {t} (ht : t < nTy) (c : Space) (u : Fn) (hu : Test u.v) : ∫ x, Vr (tKind t) ‖x - c‖ * u.v x ^ 2 ≤ At t c u := by
  simpa using jensen (ι := Unit) h ht c (fun _ => 1) (fun _ => c) (by simp) (by simp) (by simp [(ty_pos h ht).2.2.2]) u hu
lemma line_le {m} (hm : m < nLn) {r : ℝ} (hr : 0 < r) : Numerics.line m (r ^ 2) ≤ nr (lnK m 0) (lnK m 1) r := by
  have c := h.2.2.2.2.2.2.1 m hm
  --> c : line m (lnR lnG ^ 2) + lnC lnG (lnK m 0) (lnK m 1) ≤ 0 ∧ ∀ i < lnG, line m (lnR i ^ 2) + lnC i (lnK m 0) (lnK m 1) ≤ chg (lnK m 0) * chg (lnK m 1) / lnR (i + 1)
  have k (i) (a : grid lnG i ≤ r) : Numerics.line m (r ^ 2) + ccl (lnK m 0) (lnK m 1) (r ^ 2) ≤ Numerics.line m (lnR i ^ 2) + lnC i (lnK m 0) (lnK m 1) := by
    have := pow_le_pow_left₀ (grid_nn_aux ..) a 2
    --> this : grid lnG i ^ 2 ≤ r ^ 2
    exact add_le_add (by unfold Numerics.line lnR; nlinarith [abs_nonneg (lnB m)]) (ccl_aux _ _ this)
  have z := mul_nonneg (chg_nn (lnK m 0)) (chg_nn (lnK m 1))
  --> z : 0 ≤ chg (lnK m 0) * chg (lnK m 1)
  unfold nr
  --> ⊢ line m (r ^ 2) ≤ chg (lnK m 0) * chg (lnK m 1) / r - ccl (lnK m 0) (lnK m 1) (r ^ 2)
  rcases grid_aux lnG hr.le with a | ⟨i, hi, a, b⟩
  --> a : grid lnG lnG ≤ r
  · linarith [k _ a, c.1, div_nonneg z hr.le]
  --> i : ℕ;  hi : i < lnG;  a : grid lnG i ≤ r;  b : r < grid lnG (i + 1)
  · linarith [k _ a, c.2 i hi, div_le_div_of_nonneg_left z hr (show r ≤ lnR (i + 1) from b.le)]
lemma nr_tiny {k l} (hk : k < 4) (hl : l < 4) {r : ℝ} (hr : 0 < r) : -tiny ≤ nr k l r := by
  obtain ⟨a, b⟩ := h.2.2.2.2.2.2.2.1
  --> a : 16 ≤ nLn
  --> b : ∀ k < 4, ∀ l < 4, lnK (4 * k + l) 0 = k ∧ lnK (4 * k + l) 1 = l ∧ lnB (4 * k + l) = 0 ∧ -tiny ≤ lnA (4 * k + l)
  obtain ⟨b, c, d, e⟩ := b k hk l hl
  --> b : lnK (4 * k + l) 0 = k;  c : lnK (4 * k + l) 1 = l;  d : lnB (4 * k + l) = 0
  --> e : -tiny ≤ lnA (4 * k + l)
  have := line_le h (m := 4 * k + l) (by omega) hr
  --> this : line (4 * k + l) (r ^ 2) ≤ nr (lnK (4 * k + l) 0) (lnK (4 * k + l) 1) r
  simp [Numerics.line, b, c, d] at this; /-> this : lnA (4 * k + l) ≤ nr k l r -/ linarith
lemma im_pos {p} (hp : p < 2) : 0 < imK p ∧ 0 < imR p ∧ π / 2 < imK p * (imD p - 2 * imR p) := h.2.2.2.2.2.2.2.2.1 p hp
lemma imT_nn {p k} (hp : p < 2) (hk : k < 4) : 0 ≤ imT p k :=
  le_trans (div_nonneg (chg_nn _) (add_nonneg (im_pos h hp).2.1.le (grid_nn_aux ..))) (h.2.2.2.2.2.2.2.2.2.1 p hp k hk).1
lemma im_tail {p k} (hp : p < 2) (hk : k < 4) {r s : ℝ} (hr : imR p ≤ r) (s0 : 0 ≤ s) (s1 : s ≤ 1) (s2 : s ≤ (imK p * (r - imR p)) ^ 2) : Vr k r * s ≤ imT p k := by
  rcases le_total (Vr k r) 0 with v | v
  --> v : Vr k r ≤ 0
  · nlinarith [imT_nn h hp hk]
  --> v : 0 ≤ Vr k r
  obtain ⟨k0, r0, -⟩ := im_pos h hp
  --> k0 : 0 < imK p;  r0 : 0 < imR p
  have c := h.2.2.2.2.2.2.2.2.2.1 p hp k hk
  --> c : chg k / (imR p + lnR lnG) ≤ imT p k ∧ ∀ i < lnG, (chg k / (imR p + lnR i) - scr k ((imR p + lnR (i + 1)) ^ 2)) * min 1 ((imK p * lnR (i + 1)) ^ 2) ≤ imT p k
  have m (i) (a : grid lnG i ≤ r - imR p) : chg k / r ≤ chg k / (imR p + lnR i) :=
    div_le_div_of_nonneg_left (chg_nn _) (add_pos_of_pos_of_nonneg r0 (grid_nn_aux ..)) (by unfold lnR; /-> i : ℕ;  a : grid lnG i ≤ r - imR p  ⊢ imR p + grid lnG i ≤ r -/ linarith)
  rcases grid_aux lnG (sub_nonneg.2 hr) with a | ⟨i, hi, a, b⟩
  --> a : grid lnG lnG ≤ r - imR p
  · refine (mul_le_of_le_one_right v s1).trans ?_
    --> ⊢ Vr k r ≤ imT p k
    unfold Vr; /-> ⊢ chg k / r - scr k (r ^ 2) ≤ imT p k -/ linarith [m _ a, c.1, scr_nn k (r ^ 2)]
  --> i : ℕ;  hi : i < lnG;  a : grid lnG i ≤ r - imR p;  b : r - imR p < grid lnG (i + 1)
  · have : Vr k r ≤ chg k / (imR p + lnR i) - scr k ((imR p + lnR (i + 1)) ^ 2) :=
      sub_le_sub (m _ a) (scr_aux _ (pow_le_pow_left₀ (by linarith) (by unfold lnR; linarith) 2))
    refine le_trans (mul_le_mul this (le_min s1 (s2.trans ?_)) s0 (v.trans this)) (c.2 i hi)
    --> ⊢ (imK p * (r - imR p)) ^ 2 ≤ (imK p * lnR (i + 1)) ^ 2
    have := sub_nonneg.2 hr
    --> this : 0 ≤ r - imR p
    unfold lnR; /-> ⊢ (imK p * (r - imR p)) ^ 2 ≤ (imK p * grid lnG (i + 1)) ^ 2 -/ gcongr
end LB
end
end

-- Module Fam
def Fam.Facts : Prop :=
  (∀ «A» : ℕ, «A» < (Numerics.«nAng») → (∀ «k» : ℕ, «k» < (Numerics.«angN» «A») → ((((Numerics.«angX» «A» «k» (0 : ℕ)) + (Numerics.«angX» «A» «k» (1 : ℕ))) + (Numerics.«angX» «A» «k» (2 : ℕ))) = (Numerics.«angL» «A»)))) ∧
  (∀ «A» : ℕ, «A» < (Numerics.«nAng») → (∀ «a» : ℕ, … (the rest restates the numerics in Lean)
section
noncomputable section
namespace LB
open QM Real Finset Numerics QM.HermiteGaussian
def Kop : Module.End ℝ Fn := kap • LinearMap.id - (1 / 2 : ℝ) • ∑ k, (dd k).comp (dd k)
def Ko (o : ℕ) : BF := ip.compl₂ (Kop ^ o)
lemma Ko_eq (o f g) : Ko o f g = ip f ((Kop ^ o) g) := rfl
lemma Ko_zero : Ko 0 = ip := rfl
lemma Kop_eq (f) : Kop f = kap • f - (1 / 2 : ℝ) • ∑ k, dd k (dd k f) := by simp [Kop]
lemma K1_eq (f g) : Ko 1 f g = kap * ip f g + gr ip f g / 2 := by
  simp [Ko_eq, Kop_eq, gr_eq, ip_dd _ f]; /-> ⊢ 2⁻¹ * ∑ x, (ip ((dd x) f)) ((dd x) g) = (∑ x, (ip ((dd x) f)) ((dd x) g)) / 2 -/ ring
lemma ip_Kop (f g) : ip (Kop f) g = ip f (Kop g) := by
  have := K1_eq g f; rw [ps_ip.symm, ps_ip.gr.symm, ← K1_eq] at this
  --> this : ((Ko 1) g) f = ((Ko 1) f) g
  rw [ps_ip.symm]; /-> ⊢ (ip g) (Kop f) = (ip f) (Kop g) -/ simpa [Ko_eq] using this
lemma Ko_symm (o f g) : Ko o f g = Ko o g f := by
  induction o generalizing f g with
  --> ⊢ ((Ko 0) f) g = ((Ko 0) g) f
  | zero => exact ps_ip.symm f g
  | succ o ih =>
    --> ih : ∀ (f g : Fn), ((Ko o) f) g = ((Ko o) g) f  ⊢ ((Ko (o + 1)) f) g = ((Ko (o + 1)) g) f
    simp only [Ko_eq] at *
    --> ih : ∀ (f g : Fn), (ip f) ((Kop ^ o) g) = (ip g) ((Kop ^ o) f)
    --> ⊢ (ip f) ((Kop ^ (o + 1)) g) = (ip g) ((Kop ^ (o + 1)) f)
    conv_lhs => rw [pow_succ', Module.End.mul_apply, ← ip_Kop, ih]
    --> ⊢ (ip g) ((Kop ^ o) (Kop f)) = (ip g) ((Kop ^ (o + 1)) f)
    rw [pow_succ]; /-> ⊢ (ip g) ((Kop ^ o) (Kop f)) = (ip g) ((Kop ^ o * Kop) f) -/ rfl
lemma ps_K (h : Rad.Facts) : PS (Ko 1) := ⟨Ko_symm 1, fun f => by
  --> ⊢ 0 ≤ ((Ko 1) f) f
  have := kap_pos h; have := ps_ip.pos f; have := ps_ip.gr.pos f; rw [K1_eq]; /-> this✝¹ : 0 < kap;  this✝ : 0 ≤ (ip f) f;  this : 0 ≤ ((gr ip) f) f  ⊢ 0 ≤ kap * (ip f) f + ((gr ip) f) f / 2 -/ positivity⟩
lemma gex_pos (e) : 0 < gex e := exp_pos _
def ang (A : ℕ) (p : ℝ) (C : Space) : Fn := lc (angN A) (angC A) fun k => hg p (angX A k) C
def mem (t A r : ℕ) (C : Space) : Fn := lc (radN t r) (radC t r) fun k => ang A (gex (radS t r + k)) C
def cN (y z : ℝ) : ℕ → ℕ → ℕ → ℕ → ℕ → ℝ
  | 0, a, b, c, j => cf0 a (a / 2) * ∑ i ∈ range (j + 1 - a / 2), qm_gauss_coefficient b i y * qm_gauss_coefficient c (j - a / 2 - i) z
  | o + 1, a, b, c, j => kap * cN y z o a b c j - (cN y z o (a + 2) b c j + cN y z o a (b + 2) c j + cN y z o a b (c + 2) j) / 2
def cA (y z : ℝ) (o A B j : ℕ) : ℝ := (-1) ^ angL A * ∑ k ∈ range (angN A), ∑ l ∈ range (angN B), angC A k * angC B l * cN y z o (angX A k 0 + angX B l 0) (angX A k 1 + angX B l 1) (angX A k 2 + angX B l 2) j
def cR (q : ℝ) (t r u p j : ℕ) : ℝ := ∑ k ∈ range (radN u p), radC u p k * ∑ i ∈ range (radN t r), radC t r i * (exp (muE (radS t r + i) (radS u p + k) * q) * muP (radS t r + i) (radS u p + k) j)
lemma cf_aux (i a) (h : a ≠ 2 * i) : qm_gauss_coefficient a i 0 = 0 := by
  induction i generalizing a with
  | zero => exact coefficient_eq_zero (by omega) _
  | succ i ih =>
    rw [qm_gauss_coefficient]
    by_cases e : a ≤ 1
    · simp [Nat.sub_eq_zero_of_le e]
    · simp [ih (a - 2) (by omega)]
open Polynomial in
lemma cN_aux {a b c L} (h : a + b + c < L) (m y z : ℝ) : D a m 0 * D b m y * D c m z = ∑ j ∈ range L, cN y z 0 a b c j * ((-2 * m) ^ j * Real.exp (-m * (y ^ 2 + z ^ 2))) := by
  have k (n x) : ∃ P : ℝ[X], (∀ i, P.coeff i = qm_gauss_coefficient n i x) ∧ P.natDegree ≤ n ∧ D n m x = P.eval (-2 * m) * Real.exp (-m * x ^ 2) := by
    have e (i) : (∑ i ∈ range (n + 1), monomial i (qm_gauss_coefficient n i x)).coeff i = qm_gauss_coefficient n i x := by
      simp [coeff_monomial]; intro h; /-> h : n < i  ⊢ 0 = qm_gauss_coefficient n i x -/ rw [coefficient_eq_zero (by omega)]
    refine ⟨_, e, natDegree_le_iff_coeff_eq_zero.2 fun i hi => by rw [e, coefficient_eq_zero (.inl hi)], ?_⟩
    --> ⊢ D n m x = eval (-2 * m) (∑ i ∈ range (n + 1), (monomial i) (qm_gauss_coefficient n i x)) * rexp (-m * x ^ 2)
    rw [D_eq_sum n.lt_succ_self, eval_finsetSum, sum_mul]; /-> ⊢ ∑ n_1 ∈ range n.succ, qm_gauss_coefficient n n_1 x * ((-2 * m) ^ n_1 * rexp (-m * x ^ 2)) = ∑ i ∈ range (n + 1), eval (-2 * m) ((monomial i) (qm_gauss_coefficient n i x)) * rexp (-m * x ^ 2) -/ simp [mul_assoc]
  obtain ⟨P, p1, p2, p3⟩ := k b y
  --> P : ℝ[X];  p1 : ∀ (i : ℕ), P.coeff i = qm_gauss_coefficient b i y;  p2 : P.natDegree ≤ b
  --> p3 : D b m y = eval (-2 * m) P * rexp (-m * y ^ 2)
  obtain ⟨Q, q1, q2, q3⟩ := k c z
  --> Q : ℝ[X];  q1 : ∀ (i : ℕ), Q.coeff i = qm_gauss_coefficient c i z;  q2 : Q.natDegree ≤ c
  --> q3 : D c m z = eval (-2 * m) Q * rexp (-m * z ^ 2)
  have e : D a m 0 = cf0 a (a / 2) * (-2 * m) ^ (a / 2) := by
    rw [D_eq_sum a.lt_succ_self, sum_eq_single_of_mem (a / 2) (mem_range.2 (by omega)) fun i _ hi => by rw [cf_aux _ _ (by omega), zero_mul]]; /-> ⊢ qm_gauss_coefficient a (a / 2) 0 * ((-2 * m) ^ (a / 2) * rexp (-m * 0 ^ 2)) = cf0 a (a / 2) * (-2 * m) ^ (a / 2) -/ simp [cf0]
  have d : (X ^ (a / 2) * (P * Q)).natDegree < L := by
    have := natDegree_mul_le_of_le (natDegree_X_pow_le (R := ℝ) (a / 2)) (natDegree_mul_le_of_le p2 q2); /-> this : (X ^ (a / 2) * (P * Q)).natDegree ≤ a / 2 + (b + c) -/ omega
  have f (j) : cN y z 0 a b c j = cf0 a (a / 2) * (X ^ (a / 2) * (P * Q)).coeff j := by
    rw [cN, coeff_X_pow_mul']; split_ifs with g
    --> g : a / 2 ≤ j
    --> ⊢ cf0 a (a / 2) * ∑ i ∈ range (j + 1 - a / 2), qm_gauss_coefficient b i y * qm_gauss_coefficient c (j - a / 2 - i) z = cf0 a (a / 2) * (P * Q).coeff (j - a / 2)
    · rw [coeff_mul, Nat.sum_antidiagonal_eq_sum_range_succ_mk, Nat.sub_add_comm g]; /-> ⊢ cf0 a (a / 2) * ∑ i ∈ range (j - a / 2 + 1), … = cf0 a (a / 2) * ∑ k ∈ range (j - a / 2).succ, P.coeff (k, j - a / 2 - k).1 * Q.coeff (k, j - a / 2 - k).2 -/ simp only [p1, q1]
    --> g : ¬a / 2 ≤ j
    --> ⊢ cf0 a (a / 2) * ∑ i ∈ range (j + 1 - a / 2), qm_gauss_coefficient b i y * qm_gauss_coefficient c (j - a / 2 - i) z = cf0 a (a / 2) * 0
    · rw [show j + 1 - a / 2 = 0 by omega]; /-> ⊢ cf0 a (a / 2) * ∑ i ∈ range 0, … = cf0 a (a / 2) * 0 -/ simp
  trans cf0 a (a / 2) * (X ^ (a / 2) * (P * Q)).eval (-2 * m) * Real.exp (-m * (y ^ 2 + z ^ 2))
  --> ⊢ D a m 0 * D b m y * D c m z = cf0 a (a / 2) * eval (-2 * m) (X ^ (a / 2) * (P * Q)) * rexp (-m * (y ^ 2 + z ^ 2))
  · rw [e, p3, q3, mul_add, Real.exp_add]; simp only [eval_mul, eval_pow, eval_X]; /-> ⊢ cf0 a (a / 2) * (-2 * m) ^ (a / 2) * (eval (-2 * m) P * rexp (-m * y ^ 2)) * (eval (-2 * m) Q * rexp (-m * z ^ 2)) = cf0 a (a / 2) * ((-2 * m) ^ (a / 2) * (eval (-2 * m) P * eval (-2 * m) Q)) * (rexp (-m * y ^ 2) * rexp (-m * z ^ 2)) -/ ring
  --> ⊢ cf0 a (a / 2) * eval (-2 * m) (X ^ (a / 2) * (P * Q)) * rexp (-m * (y ^ 2 + z ^ 2)) = …
  · rw [eval_eq_sum_range' d, mul_sum, sum_mul]; /-> ⊢ ∑ i ∈ range L, cf0 a (a / 2) * ((X ^ (a / 2) * (P * Q)).coeff i * (-2 * m) ^ i) * rexp (-m * (y ^ 2 + z ^ 2)) = … -/ exact sumc fun j _ => by rw [f]; /-> j : ℕ;  x✝ : j < L  ⊢ cf0 a (a / 2) * ((X ^ (a / 2) * (P * Q)).coeff j * (-2 * m) ^ j) * rexp (-m * (y ^ 2 + z ^ 2)) = cf0 a (a / 2) * (X ^ (a / 2) * (P * Q)).coeff j * … -/ ring
lemma int_DD {p q : ℝ} (hp : 0 < p) (hq : 0 ≤ q) (n m : ℕ) (A B : ℝ) : ∫ x, D n p (x - A) * D m q (x - B) = (-1) ^ n * (√(π / (p + q)) * D (n + m) (p * q / (p + q)) (A - B)) := by
  rw [← integral_D_mul_D hp hq, ← integral_const_mul]; congr 1; ext x; /-> x : ℝ  ⊢ D n p (x - A) * D m q (x - B) = (-1) ^ n * (D n p (A - x) * D m q (x - B)) -/ rw [← mul_assoc, ← D_neg, neg_sub]
lemma hg_aux {p q y z : ℝ} (hp : 0 < p) (hq : 0 < q) {P Q : Space} (e : P - Q = pt y z) (n : ℕ → ℕ) (L o) (m : ℕ → ℕ) (h : n 0 + n 1 + n 2 + (m 0 + m 1 + m 2) + 2 * o < L) :
    Ko o (hg p n P) (hg q m Q) = ∑ j ∈ range L, cN y z o (n 0 + m 0) (n 1 + m 1) (n 2 + m 2) j * ((-1) ^ (n 0 + n 1 + n 2) * (exp (-(p * q / (p + q)) * (y ^ 2 + z ^ 2)) * muF p q j)) := by
  induction o generalizing m with
  | zero =>
    --> h : n 0 + n 1 + n 2 + (m 0 + m 1 + m 2) + 2 * 0 < L
    --> ⊢ ((Ko 0) (hg p n P)) (hg q m Q) = ∑ j ∈ range L, cN y z 0 (n 0 + m 0) (n 1 + m 1) (n 2 + m 2) j * …
    have e (d) : P d - Q d = pt y z d := by rw [← e]; /-> ⊢ P.ofLp d - Q.ofLp d = (P - Q).ofLp d -/ rfl
    simp only [Ko_zero, ip_eq, hg_v hp, hg_v hq, hgf, ← prod_mul_distrib]
    --> ⊢ ∫ (x : Space), ∏ x_1, D (n ↑x_1) p (x.ofLp x_1 - P.ofLp x_1) * D (m ↑x_1) q (x.ofLp x_1 - Q.ofLp x_1) = …
    rw [integral_prod_coord fun d x => D (n d) p (x - P d) * D (m d) q (x - Q d)]
    --> ⊢ ∏ k, ∫ (x : ℝ), D (n ↑k) p (x - P.ofLp k) * D (m ↑k) q (x - Q.ofLp k) = …
    simp only [int_DD hp hq.le, e, Fin.prod_univ_three, pt0, pt1, pt2, Fin.val_zero, Fin.val_one, Fin.val_two]
    --> ⊢ (-1) ^ n 0 * (√(π / (p + q)) * D (n 0 + m 0) (p * q / (p + q)) 0) * ((-1) ^ n 1 * (√(π / (p + q)) * D (n 1 + m 1) (p * q / (p + q)) y)) * ((-1) ^ n 2 * (√(π / (p + q)) * D (n 2 + m 2) (p * q / (p + q)) z)) = …
    have := congrArg (· * ((-1) ^ (n 0 + n 1 + n 2) * √(π / (p + q)) ^ 3)) (cN_aux (a := n 0 + m 0) (b := n 1 + m 1) (c := n 2 + m 2) (L := L) (by omega) (p * q / (p + q)) y z)
    --> this : D (n 0 + m 0) (p * q / (p + q)) 0 * D (n 1 + m 1) (p * q / (p + q)) y * D (n 2 + m 2) (p * q / (p + q)) z * ((-1) ^ (n 0 + n 1 + n 2) * √(π / (p + q)) ^ 3) = (∑ j ∈ range L, cN y z 0 (n 0 + m 0) (n 1 + m 1) (n 2 + m 2) j * ((-2 * (p * q / (p + q))) ^ j * rexp (-(p * q / (p + q)) * (y ^ 2 + z ^ 2)))) * ((-1) ^ (n 0 + n 1 + n 2) * √(π / (p + q)) ^ 3)
    simp only [sum_mul] at this
    --> this : … = ∑ i ∈ range L, cN y z 0 (n 0 + m 0) (n 1 + m 1) (n 2 + m 2) i * ((-2 * (p * q / (p + q))) ^ i * …) * …
    exact Eq.trans (by ring) (this.trans (sumc fun j _ => by rw [muF]; /-> j : ℕ;  x✝ : j < L  ⊢ … * ((-2 * (p * q / (p + q))) ^ j * …) * ((-1) ^ (n 0 + n 1 + n 2) * √(π / (p + q)) ^ 3) = cN y z 0 (n 0 + m 0) (n 1 + m 1) (n 2 + m 2) j * ((-1) ^ (n 0 + n 1 + n 2) * (rexp (-(p * q / (p + q)) * (y ^ 2 + z ^ 2)) * (√(π / (p + q)) ^ 3 * (-2 * (p * q / (p + q))) ^ j))) -/ ring))
  | succ o ih =>
    --> ih : ∀ (m : ℕ → ℕ), n 0 + n 1 + n 2 + (m 0 + m 1 + m 2) + 2 * o < L → ((Ko o) (hg p n P)) (hg q m Q) = ∑ j ∈ range L, cN y z o (n 0 + m 0) (n 1 + m 1) (n 2 + m 2) j * ((-1) ^ (n 0 + n 1 + n 2) * (rexp (-(p * q / (p + q)) * (y ^ 2 + z ^ 2)) * muF p q j))
    --> h : n 0 + n 1 + n 2 + (m 0 + m 1 + m 2) + 2 * (o + 1) < L
    --> ⊢ ((Ko (o + 1)) (hg p n P)) (hg q m Q) = ∑ j ∈ range L, cN y z (o + 1) (n 0 + m 0) (n 1 + m 1) (n 2 + m 2) j * …
    rw [Ko_eq, pow_succ, Module.End.mul_apply, ← Ko_eq, Kop_eq]
    --> ⊢ ((Ko o) (hg p n P)) (kap • hg q m Q - (1 / 2) • ∑ k, (dd k) ((dd k) (hg q m Q))) = …
    simp only [map_sub, map_smul, map_add, Fin.sum_univ_three, dd_hg hq, smul_eq_mul]
    --> ⊢ kap * ((Ko o) (hg p n P)) (hg q m Q) - 1 / 2 * (((Ko o) (hg p n P)) (hg q (up (up m ↑0) ↑0) Q) + ((Ko o) (hg p n P)) (hg q (up (up m ↑1) ↑1) Q) + ((Ko o) (hg p n P)) (hg q (up (up m ↑2) ↑2) Q)) = …
    rw [ih _ (by omega), ih _ (by simp [up]; omega), ih _ (by simp [up]; omega), ih _ (by simp [up]; /-> ⊢ n 0 + n 1 + n 2 + (m 0 + m 1 + (m 2 + 1 + 1)) + 2 * o < L -/ omega)]
    simp only [← sum_add_distrib, mul_sum, ← sum_sub_distrib]
    refine sumc fun j _ => ?_
    --> j : ℕ;  x✝ : j < L  ⊢ (long)
    simp [cN, up, ← add_assoc]; ring
def hEp_aux (p y : ℝ) (N : ℕ) (e : ℕ → ℝ) (f : ℝ) : Prop := (∀ u > N, e u = 0) ∧ ∀ L > N, f = ∑ u ∈ range L, e u * D u p y
lemma step_aux {p y N M e e' f f'} (hp : p ≠ 0) (a : hEp_aux p y N e f) (b : hEp_aux p y M e' f') (hM : M ≤ N) (k c n : ℝ) :
    hEp_aux p y (N + 1) (fun u => k * (c * e u - (if u = 0 then 0 else e (u - 1)) / (2 * p) - (u + 1) * e (u + 1) + n * e' u)) (k * ((y + c) * f + n * f')) := by
  refine ⟨fun u hu => by simp [a.1 u (by omega), a.1 (u - 1) (by omega), a.1 (u + 1) (by omega), b.1 u (by omega)], fun L hL => ?_⟩
  --> L : ℕ;  hL : L > N + 1  ⊢ k * ((y + c) * f + n * f') = ∑ u ∈ range L, … u * D u p y
  obtain ⟨L, rfl⟩ : ∃ l, L = l + 1 := ⟨L - 1, by omega⟩
  --> ⊢ k * ((y + c) * f + n * f') = ∑ u ∈ range (L + 1), …
  have e1 : ∑ u ∈ range (L + 1), (if u = 0 then 0 else e (u - 1)) / (2 * p) * D u p y = ∑ u ∈ range L, e u / (2 * p) * D (u + 1) p y := by simp [sum_range_succ']
  have e2 : ∑ u ∈ range (L + 1), (u + 1) * e (u + 1) * D u p y = ∑ u ∈ range L, u * e u * D (u - 1) p y := by
    have := sum_range_succ' (fun u => u * e u * D (u - 1) p y) (L + 1)
    --> this : ∑ k ∈ range (L + 1 + 1), ↑k * e k * D (k - 1) p y = ∑ k ∈ range (L + 1), ↑(k + 1) * e (k + 1) * D (k + 1 - 1) p y + ↑0 * e 0 * D (0 - 1) p y
    conv_lhs at this => rw [sum_range_succ, sum_range_succ, a.1 L (by omega), a.1 (L + 1) (by omega)]
    --> this : ∑ x ∈ range L, ↑x * e x * D (x - 1) p y + ↑L * 0 * D (L - 1) p y + ↑(L + 1) * 0 * D (L + 1 - 1) p y = …
    simpa using this.symm
  have e3 : y * f = -(∑ u ∈ range L, e u / (2 * p) * D (u + 1) p y) - ∑ u ∈ range L, u * e u * D (u - 1) p y := by
    rw [a.2 L (by omega), mul_sum, ← sum_neg_distrib, ← sum_sub_distrib]; /-> ⊢ ∑ i ∈ range L, y * (e i * D i p y) = ∑ x ∈ range L, (-(e x / (2 * p) * D (x + 1) p y) - ↑x * e x * D (x - 1) p y) -/ exact sumc fun u _ => by rw [D_succ]; field_simp; /-> u : ℕ;  x✝ : u < L  ⊢ y * e u * D u p y = e u * (y * D u p y + ↑u * D (u - 1) p y - ↑u * D (u - 1) p y) -/ ring
  simp only [mul_assoc k, ← mul_sum, add_mul _ _ (D _ _ _), sub_mul, sum_add_distrib, sum_sub_distrib, e1, e2, mul_assoc c, mul_assoc n]
  --> ⊢ k * ((y + c) * f + n * f') = k * (c * ∑ i ∈ range (L + 1), e i * D i p y - ∑ u ∈ range L, e u / (2 * p) * D (u + 1) p y - ∑ u ∈ range L, ↑u * e u * D (u - 1) p y + n * ∑ i ∈ range (L + 1), e' i * D i p y)
  rw [← a.2 _ (by omega), ← b.2 _ (by omega)]; /-> ⊢ k * ((y + c) * f + n * f') = k * (c * f - … - … + n * f') -/ linear_combination k * e3
lemma DD_eq {a b : ℝ} (hp : a + b ≠ 0) (A B x : ℝ) (n m : ℕ) : (∀ u > n + m, hEx a b (A - B) n m u = 0) ∧
    ∀ L > n + m, D n a (x - A) * D m b (x - B) = ∑ u ∈ range L, hEx a b (A - B) n m u * D u (a + b) (x - (a * A + b * B) / (a + b)) := by
  change hEp_aux _ _ _ _ _
  --> ⊢ hEp_aux (a + b) (x - (a * A + b * B) / (a + b)) (n + m) (hEx a b (A - B) n m) (D n a (x - A) * D m b (x - B))
  induction m using Nat.strong_induction_on with | _ m ih => ?_
  --> ih : ∀ m_1 < m, hEp_aux (a + b) (x - (a * A + b * B) / (a + b)) (n + m_1) (hEx a b (A - B) n m_1) (D n a (x - A) * D m_1 b (x - B))
  rcases m with _ | m
  --> ih : ∀ m < 0, hEp_aux (a + b) (x - (a * A + b * B) / (a + b)) (n + m) (hEx a b (A - B) n m) (D n a (x - A) * D m b (x - B))
  --> ⊢ hEp_aux (a + b) (x - (a * A + b * B) / (a + b)) (n + 0) (hEx a b (A - B) n 0) (D n a (x - A) * D 0 b (x - B))
  · clear ih
    rw [show hEx a b (A - B) n 0 = hE0 a b (A - B) n by ext; rw [hEx]; simp, add_zero]
    --> ⊢ hEp_aux (a + b) (x - (a * A + b * B) / (a + b)) n (hE0 a b (A - B) n) (D n a (x - A) * D 0 b (x - B))
    induction n using Nat.strong_induction_on with | _ n ih => ?_
    --> ih : ∀ m < n, hEp_aux (a + b) (x - (a * A + b * B) / (a + b)) m (hE0 a b (A - B) m) (D m a (x - A) * D 0 b (x - B))
    rcases n with _ | n
    --> ih : ∀ m < 0, hEp_aux (a + b) (x - (a * A + b * B) / (a + b)) m (hE0 a b (A - B) m) (D m a (x - A) * D 0 b (x - B))
    --> ⊢ hEp_aux (a + b) (x - (a * A + b * B) / (a + b)) 0 (hE0 a b (A - B) 0) (D 0 a (x - A) * D 0 b (x - B))
    · have e (u) : hE0 a b (A - B) 0 u = if u = 0 then exp (-(a * b / (a + b)) * (A - B) ^ 2) else 0 := by rw [hE0]; /-> ⊢ (if 0 = 0 then … else -2 * a * (-b * (A - B) / (a + b) * hE0 a b (A - B) (0 - 1) u - (if u = 0 then 0 else hE0 a b (A - B) (0 - 1) (u - 1)) / (2 * (a + b)) - ↑(u + 1) * hE0 a b (A - B) (0 - 1) (u + 1) + if 0 = 1 then 0 else ↑(0 - 1) * hE0 a b (A - B) (0 - 2) u)) = if u = 0 then rexp (-(a * b / (a + b)) * (A - B) ^ 2) else 0 -/ simp
      refine ⟨fun u hu => by rw [e, if_neg hu.ne'], fun L hL => ?_⟩
      --> L : ℕ;  hL : L > 0
      --> ⊢ D 0 a (x - A) * D 0 b (x - B) = ∑ u ∈ range L, hE0 a b (A - B) 0 u * D u (a + b) (x - (a * A + b * B) / (a + b))
      simp only [e, ite_mul, zero_mul, sum_ite_eq', mem_range, if_pos hL.lt, D_zero, ← exp_add]
      --> ⊢ rexp (-a * (x - A) ^ 2 + -b * (x - B) ^ 2) = rexp (-(a * b / (a + b)) * (A - B) ^ 2 + -(a + b) * (x - (a * A + b * B) / (a + b)) ^ 2)
      congr 1; field_simp; /-> ⊢ (-(a * (x - A) ^ 2) + -(b * (x - B) ^ 2)) * (a + b) = -(a * b * (A - B) ^ 2) + -(x * (a + b) - (a * A + b * B)) ^ 2 -/ ring
    --> ih : ∀ m < n + 1, …
    --> ⊢ hEp_aux (a + b) (x - (a * A + b * B) / (a + b)) (n + 1) (hE0 a b (A - B) (n + 1)) (D (n + 1) a (x - A) * D 0 b (x - B))
    · convert step_aux hp (ih n (by omega)) (ih (n - 1) (by omega)) (by omega) (-2 * a) (-b * (A - B) / (a + b)) n using 1
      --> ⊢ hE0 a b (A - B) (n + 1) = fun u => -2 * a * (-b * (A - B) / (a + b) * hE0 a b (A - B) n u - (if u = 0 then 0 else hE0 a b (A - B) n (u - 1)) / (2 * (a + b)) - (↑u + 1) * hE0 a b (A - B) n (u + 1) + ↑n * hE0 a b (A - B) (n - 1) u)
      · ext u; rw [hE0]; /-> u : ℕ  ⊢ (if n + 1 = 0 then if u = 0 then rexp (-(a * b / (a + b)) * (A - B) ^ 2) else 0 else -2 * a * (-b * (A - B) / (a + b) * hE0 a b (A - B) (n + 1 - 1) u - (if u = 0 then 0 else hE0 a b (A - B) (n + 1 - 1) (u - 1)) / (2 * (a + b)) - ↑(u + 1) * hE0 a b (A - B) (n + 1 - 1) (u + 1) + if n + 1 = 1 then 0 else ↑(n + 1 - 1) * hE0 a b (A - B) (n + 1 - 2) u)) = … -/ rcases n with _ | n <;> simp
      --> ⊢ D (n + 1) a (x - A) * D 0 b (x - B) = -2 * a * ((x - (a * A + b * B) / (a + b) + -b * (A - B) / (a + b)) * (D n a (x - A) * D 0 b (x - B)) + ↑n * (D (n - 1) a (x - A) * D 0 b (x - B)))
      · rw [D_succ]; field_simp; /-> ⊢ -(a * ((x - A) * D n a (x - A) + ↑n * D (n - 1) a (x - A)) * D 0 b (x - B) * (a + b)) = -(a * D 0 b (x - B) * (D n a (x - A) * (x * (a + b) - (a * A + B * b) + -(b * (A - B))) + ↑n * D (n - 1) a (x - A) * (a + b))) -/ ring
  --> ih : ∀ m_1 < m + 1, …
  --> ⊢ hEp_aux (a + b) (x - (a * A + b * B) / (a + b)) (n + (m + 1)) (hEx a b (A - B) n (m + 1)) (D n a (x - A) * D (m + 1) b (x - B))
  · convert step_aux hp (ih m (by omega)) (ih (m - 1) (by omega)) (by omega) (-2 * b) (a * (A - B) / (a + b)) m using 1
    --> ⊢ n + (m + 1) = n + m + 1
    · omega
    --> ⊢ hEx a b (A - B) n (m + 1) = fun u => -2 * b * (a * (A - B) / (a + b) * hEx a b (A - B) n m u - (if u = 0 then 0 else hEx a b (A - B) n m (u - 1)) / (2 * (a + b)) - (↑u + 1) * hEx a b (A - B) n m (u + 1) + ↑m * hEx a b (A - B) n (m - 1) u)
    · ext u; rw [hEx]; /-> u : ℕ  ⊢ (if m + 1 = 0 then hE0 a b (A - B) n u else -2 * b * (a * (A - B) / (a + b) * hEx a b (A - B) n (m + 1 - 1) u - (if u = 0 then 0 else hEx a b (A - B) n (m + 1 - 1) (u - 1)) / (2 * (a + b)) - ↑(u + 1) * hEx a b (A - B) n (m + 1 - 1) (u + 1) + if m + 1 = 1 then 0 else ↑(m + 1 - 1) * hEx a b (A - B) n (m + 1 - 2) u)) = … -/ rcases m with _ | m <;> simp
    --> ⊢ D n a (x - A) * D (m + 1) b (x - B) = -2 * b * ((x - (a * A + b * B) / (a + b) + a * (A - B) / (a + b)) * (D n a (x - A) * D m b (x - B)) + ↑m * (D n a (x - A) * D (m - 1) b (x - B)))
    · rw [D_succ]; field_simp; /-> ⊢ -(D n a (x - A) * b * ((x - B) * D m b (x - B) + ↑m * D (m - 1) b (x - B)) * (a + b)) = -(D n a (x - A) * b * (D m b (x - B) * (x * (a + b) - (A * a + b * B) + a * (A - B)) + ↑m * D (m - 1) b (x - B) * (a + b))) -/ ring
lemma int_gDD {a b w : ℝ} (hp : 0 < a + b) (hw : 0 ≤ w) (A B C : ℝ) (n m : ℕ) : ∫ x, exp (-w * (x - C) ^ 2) * (D n a (x - A) * D m b (x - B)) =
    √(π / (a + b + w)) * ∑ u ∈ range (n + m + 1), hEx a b (A - B) n m u * D u ((a + b) * w / (a + b + w)) (C - (a * A + b * B) / (a + b)) := by
  simp only [(DD_eq hp.ne' A B _ n m).2 _ (Nat.lt_succ_self _), mul_comm (exp _), sum_mul, mul_assoc]
  --> ⊢ ∫ (x : ℝ), ∑ x_1 ∈ range (n + m).succ, hEx a b (A - B) n m x_1 * (D x_1 (a + b) (x - (a * A + b * B) / (a + b)) * rexp (-w * (x - C) ^ 2)) = …
  generalize (a * A + b * B) / (a + b) = P
  --> P : ℝ
  --> ⊢ ∫ (x : ℝ), ∑ x_1 ∈ range (n + m).succ, hEx a b (A - B) n m x_1 * (D x_1 (a + b) (x - P) * rexp (-w * (x - C) ^ 2)) = √(π / (a + b + w)) * ∑ u ∈ range (n + m + 1), hEx a b (A - B) n m u * D u ((a + b) * w / (a + b + w)) (C - P)
  simp only [← D_zero]
  --> ⊢ ∫ (x : ℝ), ∑ x_1 ∈ range (n + m).succ, hEx a b (A - B) n m x_1 * (D x_1 (a + b) (x - P) * D 0 w (x - C)) = …
  rw [integral_finsetSum, mul_sum]
  --> ⊢ ∑ i ∈ range (n + m).succ, ∫ (a_1 : ℝ), hEx a b (A - B) n m i * (D i (a + b) (a_1 - P) * D 0 w (a_1 - C)) = ∑ i ∈ range (n + m + 1), √(π / (a + b + w)) * (hEx a b (A - B) n m i * D i ((a + b) * w / (a + b + w)) (C - P))
  · refine sumc fun u _ => ?_
    --> u : ℕ;  x✝ : u < (n + m).succ
    --> ⊢ ∫ (a_1 : ℝ), hEx a b (A - B) n m u * (D u (a + b) (a_1 - P) * D 0 w (a_1 - C)) = √(π / (a + b + w)) * (hEx a b (A - B) n m u * D u ((a + b) * w / (a + b + w)) (C - P))
    rw [integral_const_mul, int_DD hp hw, ← neg_sub P C, D_neg, add_zero]; /-> ⊢ hEx a b (A - B) n m u * ((-1) ^ u * (√(π / (a + b + w)) * D u ((a + b) * w / (a + b + w)) (P - C))) = √(π / (a + b + w)) * (hEx a b (A - B) n m u * ((-1) ^ u * D u ((a + b) * w / (a + b + w)) (P - C))) -/ ring
  --> ⊢ ∀ i ∈ range (n + m).succ, Integrable (fun x => hEx a b (A - B) n m i * (D i (a + b) (x - P) * D 0 w (x - C))) volume
  · intro u _
    --> u : ℕ;  a✝ : u ∈ range (n + m).succ
    --> ⊢ Integrable (fun x => hEx a b (A - B) n m u * (D u (a + b) (x - P) * D 0 w (x - C))) volume
    refine Integrable.const_mul (Integrable.mul_bdd (c := 1) ((trial_D hp u).rapid.integrable.comp_sub_right P) (by simp only [D_zero]; exact Continuous.aestronglyMeasurable (by fun_prop)) (.of_forall fun x => ?_)) _
    --> x : ℝ  ⊢ ‖D 0 w (x - C)‖ ≤ 1
    simp [D_zero]; /-> ⊢ 0 ≤ w * (x - C) ^ 2 -/ positivity
lemma gI_hg {a b w : ℝ} (ha : 0 < a) (hb : 0 < b) (hw : 0 ≤ w) (A B C : Space) (n m : ℕ → ℕ) : gI w C (hg a n A) (hg b m B) =
    ∏ d : Fin 3, √(π / (a + b + w)) * ∑ u ∈ range (n d + m d + 1), hEx a b (A d - B d) (n d) (m d) u * D u ((a + b) * w / (a + b + w)) (C d - (a * A d + b * B d) / (a + b)) := by
  simp only [← int_gDD (add_pos ha hb) hw]
  --> ⊢ ((gI w C) (hg a n A)) (hg b m B) = ∏ x, ∫ (x_1 : ℝ), rexp (-w * (x_1 - C.ofLp x) ^ 2) * (D (n ↑x) a (x_1 - A.ofLp x) * D (m ↑x) b (x_1 - B.ofLp x))
  rw [← integral_prod_coord, gI, wI_eq (weight_g hw _)]
  --> ⊢ ∫ (x : Space), rexp (-w * ‖x - C‖ ^ 2) * ((hg a n A).v x * (hg b m B).v x) = ∫ (x : Space), ∏ k, rexp (-w * (x.ofLp k - C.ofLp k) ^ 2) * (D (n ↑k) a (x.ofLp k - A.ofLp k) * D (m ↑k) b (x.ofLp k - B.ofLp k))
  simp only [exp_norm_sq, hg_v ha, hg_v hb, hgf, prod_mul_distrib]; /-> ⊢ ∫ (x : Space), (∏ x_1, rexp (-w * (x - C).ofLp x_1 ^ 2)) * ((∏ x_1, D (n ↑x_1) a (x.ofLp x_1 - A.ofLp x_1)) * ∏ x_1, D (m ↑x_1) b (x.ofLp x_1 - B.ofLp x_1)) = ∫ (x : Space), (∏ x_1, rexp (-w * (x.ofLp x_1 - C.ofLp x_1) ^ 2)) * ((∏ x_1, D (n ↑x_1) a (x.ofLp x_1 - A.ofLp x_1)) * ∏ x_1, D (m ↑x_1) b (x.ofLp x_1 - B.ofLp x_1)) -/ rfl
lemma hmc_aux (s x : ℝ) (n L : ℕ) (h : n < L) : D n (s ^ 2) x = ∑ k ∈ range L, hmc n k * (s ^ (n + k) * x ^ k * exp (-s ^ 2 * x ^ 2)) := by
  induction n using Nat.strong_induction_on generalizing L with | _ n ih => ?_
  --> ih : ∀ m < n, ∀ (L : ℕ), m < L → D m (s ^ 2) x = ∑ k ∈ range L, hmc m k * (s ^ (m + k) * x ^ k * rexp (-s ^ 2 * x ^ 2))
  obtain ⟨L, rfl⟩ : ∃ l, L = l + 1 := ⟨L - 1, by omega⟩
  --> ⊢ D n (s ^ 2) x = ∑ k ∈ range (L + 1), hmc n k * (s ^ (n + k) * x ^ k * rexp (-s ^ 2 * x ^ 2))
  rcases n with _ | n
  --> ih : ∀ m < 0, ∀ (L : ℕ), m < L → D m (s ^ 2) x = ∑ k ∈ range L, hmc m k * (s ^ (m + k) * x ^ k * rexp (-s ^ 2 * x ^ 2))
  --> h : 0 < L + 1
  --> ⊢ D 0 (s ^ 2) x = ∑ k ∈ range (L + 1), hmc 0 k * (s ^ (0 + k) * x ^ k * rexp (-s ^ 2 * x ^ 2))
  · have e (k) : hmc 0 k = if k = 0 then 1 else 0 := by rw [hmc]; /-> ⊢ (if 0 = 0 then ↑(if k = 0 then 1 else 0) else -2 * ((if k = 0 then 0 else hmc (0 - 1) (k - 1)) + if 0 = 1 then 0 else ↑(0 - 1) * hmc (0 - 2) k)) = if k = 0 then 1 else 0 -/ simp
    simp [e, D_zero]
  --> ih : ∀ m < n + 1, …;  h : n + 1 < L + 1
  --> ⊢ D (n + 1) (s ^ 2) x = ∑ k ∈ range (L + 1), hmc (n + 1) k * (s ^ (n + 1 + k) * x ^ k * rexp (-s ^ 2 * x ^ 2))
  · have e (k) : hmc (n + 1) k = -2 * (if k = 0 then 0 else hmc n (k - 1)) + -2 * n * hmc (n - 1) k := by
      rw [hmc, mul_assoc, ← mul_add]; /-> ⊢ (if n + 1 = 0 then ↑(if k = 0 then 1 else 0) else -2 * ((if k = 0 then 0 else hmc (n + 1 - 1) (k - 1)) + if n + 1 = 1 then 0 else ↑(n + 1 - 1) * hmc (n + 1 - 2) k)) = -2 * ((if k = 0 then 0 else hmc n (k - 1)) + ↑n * hmc (n - 1) k) -/ rcases n with _ | n <;> simp
    rw [D_succ, ih n (by omega) L (by omega), ih (n - 1) (by omega) (L + 1) (by omega)]
    --> ⊢ -2 * s ^ 2 * (x * ∑ k ∈ range L, hmc n k * (s ^ (n + k) * x ^ k * rexp (-s ^ 2 * x ^ 2)) + ↑n * ∑ k ∈ range (L + 1), hmc (n - 1) k * (s ^ (n - 1 + k) * x ^ k * rexp (-s ^ 2 * x ^ 2))) = …
    simp only [e, add_mul, mul_add, sum_add_distrib, mul_sum]; congr 1
    --> ⊢ ∑ i ∈ range L, -2 * s ^ 2 * (x * (hmc n i * (s ^ (n + i) * x ^ i * rexp (-s ^ 2 * x ^ 2)))) = ∑ x_1 ∈ range (L + 1), (-2 * if x_1 = 0 then 0 else hmc n (x_1 - 1)) * (s ^ (n + 1 + x_1) * x ^ x_1 * rexp (-s ^ 2 * x ^ 2))
    · rw [sum_range_succ']; simp only [if_true, mul_zero, zero_mul, add_zero]; /-> ⊢ … = ∑ k ∈ range L, (-2 * if k + 1 = 0 then 0 else hmc n (k + 1 - 1)) * (s ^ (n + 1 + (k + 1)) * x ^ (k + 1) * rexp (-s ^ 2 * x ^ 2)) -/ exact sumc fun k _ => by simp; /-> k : ℕ;  x✝ : k < L  ⊢ 2 * s ^ 2 * (x * (hmc n k * (s ^ (n + k) * x ^ k * rexp (-(s ^ 2 * x ^ 2))))) = 2 * hmc n k * (s ^ (n + 1 + (k + 1)) * x ^ (k + 1) * rexp (-(s ^ 2 * x ^ 2))) -/ ring
    --> ⊢ ∑ i ∈ range (L + 1), -2 * s ^ 2 * (↑n * (hmc (n - 1) i * (s ^ (n - 1 + i) * x ^ i * rexp (-s ^ 2 * x ^ 2)))) = ∑ x_1 ∈ range (L + 1), -2 * ↑n * hmc (n - 1) x_1 * (s ^ (n + 1 + x_1) * x ^ x_1 * rexp (-s ^ 2 * x ^ 2))
    · exact sumc fun k _ => by rcases n with _ | n <;> simp; /-> k : ℕ;  x✝ : k < L + 1;  ih : ∀ m < n + 1 + 1, …;  h : n + 1 + 1 < L + 1;  e : ∀ (k : ℕ), hmc (n + 1 + 1) k = (-2 * if k = 0 then 0 else hmc (n + 1) (k - 1)) + -2 * ↑(n + 1) * hmc (n + 1 - 1) k  ⊢ 2 * s ^ 2 * ((↑n + 1) * (hmc n k * (s ^ (n + k) * x ^ k * rexp (-(s ^ 2 * x ^ 2))))) = 2 * (↑n + 1) * hmc n k * (s ^ (n + 1 + 1 + k) * x ^ k * rexp (-(s ^ 2 * x ^ 2))) -/ ring
variable (h : Fam.Facts)
include h
lemma two_ang {p q y z : ℝ} (hp : 0 < p) (hq : 0 < q) {P Q : Space} (e : P - Q = pt y z) {A B} (hA : A < nAng) (hB : B < nAng) (o) :
    Ko o (ang A p P) (ang B q Q) = ∑ j ∈ range (angL A + angL B + 2 * o + 1), cA y z o A B j * (exp (-(p * q / (p + q)) * (y ^ 2 + z ^ 2)) * muF p q j) := by
  rw [ang, lc_left]; simp only [ang, lc_right, cA, mul_sum, sum_mul]
  --> ⊢ ∑ x ∈ range (angN A), ∑ i ∈ range (angN B), angC A x * (angC B i * ((Ko o) (hg p (angX A x) P)) (hg q (angX B i) Q)) = ∑ x ∈ range (angL A + angL B + 2 * o + 1), ∑ x_1 ∈ range (angN A), ∑ i ∈ range (angN B), (-1) ^ angL A * (angC A x_1 * angC B i * cN y z o (angX A x_1 0 + angX B i 0) (angX A x_1 1 + angX B i 1) (angX A x_1 2 + angX B i 2) x) * (… * muF p q x)
  rw [sum_comm (s := range (_ + 1))]; refine sumc fun k hk => ?_
  --> k : ℕ;  hk : k < angN A
  --> ⊢ ∑ i ∈ range (angN B), angC A k * (angC B i * ((Ko o) (hg p (angX A k) P)) (hg q (angX B i) Q)) = ∑ x ∈ range (angL A + angL B + 2 * o + 1), ∑ i ∈ range (angN B), (-1) ^ angL A * (angC A k * angC B i * cN y z o (angX A k 0 + angX B i 0) (angX A k 1 + angX B i 1) (angX A k 2 + angX B i 2) x) * …
  rw [sum_comm]; refine sumc fun l hl => ?_
  --> l : ℕ;  hl : l < angN B
  --> ⊢ angC A k * (angC B l * ((Ko o) (hg p (angX A k) P)) (hg q (angX B l) Q)) = ∑ x ∈ range (angL A + angL B + 2 * o + 1), (-1) ^ angL A * (angC A k * angC B l * cN y z o (angX A k 0 + angX B l 0) (angX A k 1 + angX B l 1) (angX A k 2 + angX B l 2) x) * …
  have a := h.1 A hA k hk; have b := h.1 B hB l hl
  --> a : angX A k 0 + angX A k 1 + angX A k 2 = angL A;  b : angX B l 0 + angX B l 1 + angX B l 2 = angL B
  rw [hg_aux hp hq e _ (angL A + angL B + 2 * o + 1) _ _ (by omega), a, mul_sum, mul_sum]
  exact sumc fun j _ => by ring
lemma two_mem {y z : ℝ} {P Q : Space} (e : P - Q = pt y z) {A B} (hA : A < nAng) (hB : B < nAng) (o t r u p) :
    Ko o (mem t A r P) (mem u B p Q) = ∑ j ∈ range (angL A + angL B + 2 * o + 1), cA y z o A B j * cR (y ^ 2 + z ^ 2) t r u p j := by
  rw [mem, mem, lc_right]; simp only [lc_left, cR, two_ang h (gex_pos _) (gex_pos _) e hA hB, mul_sum]
  rw [sum_comm (s := range (_ + 1))]; refine sumc fun k hk => ?_
  --> k : ℕ;  hk : k < radN u p  ⊢ (long)
  rw [sum_comm]; exact sumc fun l hl => sumc fun j _ => by simp only [muE, muP]; /-> l : ℕ;  hl : l < angL A + angL B + 2 * o + 1;  j : ℕ;  x✝ : j < radN t r  ⊢ (long) -/ ring
lemma gAng_eq (g A B j) {o} (ho : o ≤ 2) : gAng g o A B j = cA 0 (geoZ g) o A B j := by
  interval_cases o <;> simp [gAng, cA, gNo, gN2, gN1, gN0, cN, cf0, cfZ]
lemma gInt_eq {g} {P Q : Space} (e : P - Q = pt 0 (geoZ g)) {A B o} (hA : A < nAng) (hB : B < nAng) (ho : o ≤ 2) (r p) :
    gInt g o A r B p = Ko o (mem (geoT g 0) A r P) (mem (geoT g 1) B p Q) := by
  rw [two_mem h e hA hB]; /-> ⊢ gInt g o A r B p = ∑ j ∈ range (angL A + angL B + 2 * o + 1), cA 0 (geoZ g) o A B j * cR (0 ^ 2 + geoZ g ^ 2) (geoT g 0) r (geoT g 1) p j -/ simp [gInt, gAng_eq h _ _ _ _ ho, gRad, gHalf, gPrm, cR]
lemma gInt_one {t} (ht : t < nTy) (P : Space) {A B o} (hA : A < nAng) (hB : B < nAng) (ho : o ≤ 2) (r p) :
    gInt t o A r B p = Ko o (mem t A r P) (mem t B p P) := by
  obtain ⟨a, b, c⟩ := h.2.2.1 t ht
  --> a : geoT t 0 = t;  b : geoT t 1 = t;  c : geoZ t = 0
  rw [gInt_eq h (P := P) (Q := P) (by simp [c, pt_zero]) hA hB ho, a, b]
lemma mem_ok {t i} (ht : t < nTy) (hi : i < famN t) : memA t i < nAng ∧ memO t i ≤ 1 ∧ angL (memA t i) ≤ famL t ∧ radL t (memR t i) = angL (memA t i) := h.2.2.2.1 t ht i hi
lemma ang_harm {A} (hA : A < nAng) (C x : Space) : ∃ Y, ∀ a > 0, (ang A a C).v x = Y * (a ^ angL A * exp (-a * ‖x - C‖ ^ 2)) := by
  let S := range (angL A + 1) ×ˢ range (angL A + 1) ×ˢ range (angL A + 1)
  let w (i : ℕ × ℕ × ℕ) (k) := angC A k * (hmc (angX A k 0) i.1 * hmc (angX A k 1) i.2.1 * hmc (angX A k 2) i.2.2)
  let m (i : ℕ × ℕ × ℕ) := (x 0 - C 0) ^ i.1 * (x 1 - C 1) ^ i.2.1 * (x 2 - C 2) ^ i.2.2
  refine ⟨∑ i ∈ S, (∑ k ∈ range (angN A), w i k) * m i, fun a ha => ?_⟩
  --> a : ℝ;  ha : a > 0
  --> ⊢ (ang A a C).v x = (∑ i ∈ S, (∑ k ∈ range (angN A), w i k) * m i) * (a ^ angL A * rexp (-a * ‖x - C‖ ^ 2))
  obtain ⟨s, rfl⟩ : ∃ s : ℝ, s ^ 2 = a := ⟨√a, sq_sqrt ha.le⟩
  --> ⊢ (ang A (s ^ 2) C).v x = … * ((s ^ 2) ^ angL A * rexp (-s ^ 2 * ‖x - C‖ ^ 2))
  trans ∑ i ∈ S, (∑ k ∈ range (angN A), w i k) * m i * (s ^ (angL A + (i.1 + i.2.1 + i.2.2)) * exp (-s ^ 2 * ‖x - C‖ ^ 2))
  --> ⊢ (ang A (s ^ 2) C).v x = ∑ i ∈ S, (∑ k ∈ range (angN A), w i k) * m i * (s ^ (angL A + (i.1 + i.2.1 + i.2.2)) * rexp (-s ^ 2 * ‖x - C‖ ^ 2))
  · simp only [ang, lc, v_sum, v_smul, hg_v ha, sum_mul]; rw [sum_comm]
    --> ⊢ ∑ i ∈ range (angN A), angC A i * hgf (s ^ 2) (angX A i) C x = ∑ y ∈ range (angN A), ∑ x_1 ∈ S, w x_1 y * m x_1 * (s ^ (angL A + (x_1.1 + x_1.2.1 + x_1.2.2)) * rexp (-s ^ 2 * ‖x - C‖ ^ 2))
    refine sumc fun k hk => ?_
    --> k : ℕ;  hk : k < angN A  ⊢ angC A k * hgf (s ^ 2) (angX A k) C x = ∑ x_1 ∈ S, w x_1 k * m x_1 * …
    have e := h.1 A hA k hk
    --> e : angX A k 0 + angX A k 1 + angX A k 2 = angL A
    simp only [hgf, exp_norm_sq, Fin.prod_univ_three, Fin.val_zero, Fin.val_one, Fin.val_two, S, sum_product, PiLp.sub_apply]
    rw [hmc_aux _ _ _ (angL A + 1) (by omega), sum_mul, sum_mul, mul_sum]; refine sumc fun a _ => ?_
    --> a : ℕ;  x✝ : a < angL A + 1  ⊢ (long)
    rw [hmc_aux _ _ _ (angL A + 1) (by omega), mul_sum, sum_mul, mul_sum]; refine sumc fun b _ => ?_
    --> b : ℕ;  x✝ : b < angL A + 1  ⊢ (long)
    rw [hmc_aux _ _ _ (angL A + 1) (by omega), mul_sum, mul_sum]; refine sumc fun c _ => ?_
    --> c : ℕ;  x✝ : c < angL A + 1  ⊢ (long)
    simp only [w, m, ← e]; ring
  --> ⊢ ∑ i ∈ S, (∑ k ∈ range (angN A), w i k) * m i * (s ^ (angL A + (i.1 + i.2.1 + i.2.2)) * rexp (-s ^ 2 * ‖x - C‖ ^ 2)) = …
  · rw [sum_mul]; refine sum_congr rfl fun i hi => ?_
    --> i : ℕ × ℕ × ℕ;  hi : i ∈ S  ⊢ … = (∑ k ∈ range (angN A), w i k) * m i * …
    simp only [S, mem_product, mem_range] at hi
    --> hi : i.1 < angL A + 1 ∧ i.2.1 < angL A + 1 ∧ i.2.2 < angL A + 1
    rcases h.2.1 A hA _ hi.1 _ hi.2.1 _ hi.2.2 with e | e
    --> e : i.1 + i.2.1 + i.2.2 = angL A
    · rw [e]; /-> ⊢ (∑ k ∈ range (angN A), w i k) * m i * (s ^ (angL A + angL A) * rexp (-s ^ 2 * ‖x - C‖ ^ 2)) = … -/ ring
    --> e : ∑ k ∈ range (angN A), angC A k * (hmc (angX A k 0) i.1 * hmc (angX A k 1) i.2.1 * hmc (angX A k 2) i.2.2) = 0
    · simp only [w, e, zero_mul]
end LB
end
end

-- Module Count
def Count.Facts : Prop :=
  (∀ «t» : ℕ, «t» < (Numerics.«nTy») → (((0 : ℝ) < (Numerics.«tEps» «t»)) ∧ (((0 : ℕ) < (Numerics.«cntN» «t»)) ∧ (((Numerics.«nodeN» «t» (Numerics.«cntL» «t»)) = (0 : ℕ)) ∧ ((0 : ℝ) ≤ (Numerics.«cntQ» «t» (Numerics.«cntR» «t» (Numerics.«cntN» «t»)))))))) ∧
  (∀ «t» : ℕ, «t» < (Numerics.«nTy») → (∀ «l» : ℕ, «l» < ((Numerics.«cntL» «t») + (1 : ℕ)) → (((Numerics.«flux» «t» «l» (Numerics.«cntN» «t») (0 : ℕ)) = (0 : ℝ)) ∧ (∀ «i» : ℕ, «i» < (Numerics.«cntN» «t») → (((0 : ℝ) ≤ (Numerics.«cntCell» «t» «l» «i»)) ∧ (((Numerics.«flux» «t» «l» («i» + (1 : ℕ)) (0 : ℕ)) ≤ (Numerics.«flux» «t» «l» «i» (1 : ℕ))) ∨ (((Numerics.«nodeK» «t» «l» «i») < (Numerics.«nodeN» «t» «l»)) ∧ ((Numerics.«node» «t» «l» (Numerics.«nodeK» «t» «l» «i»)) = («i» + (1 : ℕ)))))))))) ∧
  True
section
noncomputable section
namespace LB
open QM Real Finset Numerics MeasureTheory Filter Topology
def rE_aux (t l : ℕ) (R : ℝ → ℝ) (r : ℝ) : ℝ := r ^ 2 * deriv R r ^ 2 + (l * (l + 1) + r ^ 2 * cntQ t r) * R r ^ 2
@[fun_prop] lemma cQ_aux (t) : Continuous (cntQ t) := by unfold cntQ uPot; /-> ⊢ Continuous fun r => 2 * kap - 2 * (∑ k ∈ range (uNum t), uCo t k * rexp (-uEx t k * r ^ 2) + tDel t) / tEps t -/ fun_prop
lemma mQ_aux {t} (e : 0 < tEps t) {a b : ℝ} (h0 : 0 ≤ a) (h : a ≤ b) : cntQ t a ≤ cntQ t b := by
  have := uPot_anti t (pow_le_pow_left₀ h0 h 2); unfold cntQ; /-> this : uPot t (b ^ 2) ≤ uPot t (a ^ 2)  ⊢ 2 * kap - 2 * (uPot t (a ^ 2) + tDel t) / tEps t ≤ 2 * kap - 2 * (uPot t (b ^ 2) + tDel t) / tEps t -/ gcongr
lemma cE_aux (t l) {R : ℝ → ℝ} (hR : Test R) : Continuous (rE_aux t l R) := by
  have := hR.continuous; have := hR.smooth.continuous_deriv (by simp); unfold rE_aux; /-> this✝ : Continuous R;  this : Continuous (deriv R)  ⊢ Continuous fun r => r ^ 2 * deriv R r ^ 2 + (↑l * (↑l + 1) + r ^ 2 * cntQ t r) * R r ^ 2 -/ fun_prop
lemma cell_aux {t l} (e : 0 < tEps t) {R : ℝ → ℝ} (hR : Test R) {a b f g : ℝ} (a0 : 0 ≤ a) (ab : a < b)
    (H : 0 ≤ (l : ℕ) * ((l : ℝ) + 1) + min (cntQ t a * a ^ 2) (cntQ t a * b ^ 2) - (g * b - f * a) / (b - a) - max |f| |g| ^ 2) :
    g * b * R b ^ 2 - f * a * R a ^ 2 ≤ ∫ r in a..b, rE_aux t l R r := by
  have hs : (g * b - f * a) / (b - a) * (b - a) = g * b - f * a := div_mul_cancel₀ _ (by linarith)
  generalize (g * b - f * a) / (b - a) = s at H hs
  --> s : ℝ;  H : 0 ≤ ↑l * (↑l + 1) + min (cntQ t a * a ^ 2) (cntQ t a * b ^ 2) - s - max |f| |g| ^ 2
  --> hs : s * (b - a) = g * b - f * a
  have hf := abs_le.1 (le_max_left |f| |g|); have hg := abs_le.1 (le_max_right |f| |g|)
  --> hf : -max |f| |g| ≤ f ∧ f ≤ max |f| |g|;  hg : -max |f| |g| ≤ g ∧ g ≤ max |f| |g|
  generalize max |f| |g| = M at H hf hg
  --> M : ℝ;  H : 0 ≤ ↑l * (↑l + 1) + min (cntQ t a * a ^ 2) (cntQ t a * b ^ 2) - s - M ^ 2
  --> hf : -M ≤ f ∧ f ≤ M;  hg : -M ≤ g ∧ g ≤ M
  have D : ∀ r, HasDerivAt (fun r => (f * a + s * (r - a)) * R r ^ 2) (s * R r ^ 2 + 2 * (f * a + s * (r - a)) * R r * deriv R r) r := fun r =>
    (((((hasDerivAt_id' r).sub_const a).const_mul s).const_add (f * a)).fun_mul ((hR.differentiable r).hasDerivAt.fun_pow 2)).congr_deriv (by simp; /-> r : ℝ  ⊢ (f * a + s * (r - a)) * (2 * R r * deriv R r) = 2 * (f * a + s * (r - a)) * R r * deriv R r -/ ring)
  refine le_trans (le_of_eq (by simp only [hs]; ring)) (intervalIntegral.sub_le_integral_of_hasDeriv_right_of_le ab.le
    (fun r _ => (D r).continuousAt.continuousWithinAt) (fun r _ => (D r).hasDerivWithinAt) (cE_aux t l hR).integrableOn_Icc ?_)
  --> ⊢ ∀ x ∈ Set.Ioo a b, s * R x ^ 2 + 2 * (f * a + s * (x - a)) * R x * deriv R x ≤ rE_aux t l R x
  rintro r ⟨ar, rb⟩
  --> r : ℝ;  ar : a < r;  rb : r < b
  --> ⊢ s * R r ^ 2 + 2 * (f * a + s * (r - a)) * R r * deriv R r ≤ rE_aux t l R r
  have r0 : 0 < r := by linarith
  have h1 : min (cntQ t a * a ^ 2) (cntQ t a * b ^ 2) ≤ cntQ t r * r ^ 2 := by
    refine le_trans ?_ (mul_le_mul_of_nonneg_right (mQ_aux e a0 ar.le) (sq_nonneg r))
    --> ⊢ min (cntQ t a * a ^ 2) (cntQ t a * b ^ 2) ≤ cntQ t a * r ^ 2
    rcases le_total 0 (cntQ t a) with q | q
    --> q : 0 ≤ cntQ t a
    · exact (min_le_left _ _).trans (by gcongr)
    --> q : cntQ t a ≤ 0
    · exact (min_le_right _ _).trans (mul_le_mul_of_nonpos_left (by gcongr) q)
  have hp : (f * a + s * (r - a)) * (b - a) = f * (a * (b - r)) + g * (b * (r - a)) := by linear_combination (r - a) * hs
  generalize f * a + s * (r - a) = p at hp
  --> p : ℝ;  hp : p * (b - a) = f * (a * (b - r)) + g * (b * (r - a))
  --> ⊢ s * R r ^ 2 + 2 * p * R r * deriv R r ≤ rE_aux t l R r
  have u : 0 ≤ a * (b - r) := by nlinarith
  have v : 0 ≤ b * (r - a) := by nlinarith
  have h2 : p ^ 2 ≤ (M * r) ^ 2 := by
    apply sq_le_sq' <;> apply le_of_mul_le_mul_right _ (sub_pos.2 ab) <;> rw [hp]
    --> ⊢ -(M * r) * (b - a) ≤ f * (a * (b - r)) + g * (b * (r - a))
    · nlinarith [mul_le_mul_of_nonneg_right hf.1 u, mul_le_mul_of_nonneg_right hg.1 v]
    --> ⊢ f * (a * (b - r)) + g * (b * (r - a)) ≤ M * r * (b - a)
    · nlinarith [mul_le_mul_of_nonneg_right hf.2 u, mul_le_mul_of_nonneg_right hg.2 v]
  obtain ⟨q, rfl⟩ : ∃ q, p = q * r := ⟨p / r, by field_simp⟩
  --> ⊢ s * R r ^ 2 + 2 * (q * r) * R r * deriv R r ≤ rE_aux t l R r
  have h3 : q ^ 2 ≤ M ^ 2 := le_of_mul_le_mul_right (by linarith) (pow_pos r0 2)
  have h4 : s + q ^ 2 ≤ l * (l + 1) + r ^ 2 * cntQ t r := by linarith
  unfold rE_aux; /-> ⊢ … ≤ r ^ 2 * deriv R r ^ 2 + (↑l * (↑l + 1) + r ^ 2 * cntQ t r) * R r ^ 2 -/ linarith [mul_le_mul_of_nonneg_right h4 (sq_nonneg (R r)), sq_nonneg (r * deriv R r - q * R r)]
def Bc (t : ℕ) (c : Space) : BF := Ko 1 - (tEps t)⁻¹ • Uf t c
lemma wQ_aux (t) (c : Space) : Weight fun x => cntQ t ‖x - c‖ / 2 := by
  have := weight_uPot t c; unfold cntQ; /-> this : Weight fun x => uPot t (‖x - c‖ ^ 2)  ⊢ Weight fun x => (2 * kap - 2 * (uPot t (‖x - c‖ ^ 2) + tDel t) / tEps t) / 2 -/ fun_prop
lemma Bc_aux (t c f g) : Bc t c f g = form₁ (fun x => cntQ t ‖x - c‖ / 2) f.v g.v := by
  have i0 : ∀ f g : Fn, Integrable fun x => f.v x * g.v x := fun f g => by simpa using int_w (w := fun _ => 1) (by fun_prop) f g
  simp only [form₁, ← dd_v]
  --> ⊢ ((Bc t c) f) g = ∫ (x : Space), ∑ k, ((dd k) f).v x * ((dd k) g).v x / 2 + cntQ t ‖x - c‖ / 2 * (f.v x * g.v x)
  rw [integral_add (integrable_finsetSum _ fun k _ => (i0 (dd k f) (dd k g)).div_const 2) (int_w (wQ_aux t c) f g),
    integral_finsetSum _ fun k _ => (i0 (dd k f) (dd k g)).div_const 2]
  --> ⊢ ((Bc t c) f) g = ∑ i, ∫ (a : Space), ((dd i) f).v a * ((dd i) g).v a / 2 ∂volume + ∫ (a : Space), cntQ t ‖a - c‖ / 2 * (f.v a * g.v a) ∂volume
  have : ∫ x, cntQ t ‖x - c‖ / 2 * (f.v x * g.v x) = (kap - tDel t / tEps t) * ip f g - (tEps t)⁻¹ * U0 t c f g := by
    rw [ip_eq, U0_eq, ← integral_const_mul, ← integral_const_mul, ← integral_sub ((i0 f g).const_mul _) ((int_w (weight_uPot t c) f g).const_mul _)]
    --> ⊢ … = ∫ (a : Space), (kap - tDel t / tEps t) * (f.v a * g.v a) - (tEps t)⁻¹ * (uPot t (‖a - c‖ ^ 2) * (f.v a * g.v a)) ∂volume
    congr 1; ext; unfold cntQ; /-> ⊢ (2 * kap - 2 * (uPot t (‖x✝ - c‖ ^ 2) + tDel t) / tEps t) / 2 * (f.v x✝ * g.v x✝) = (kap - tDel t / tEps t) * (f.v x✝ * g.v x✝) - (tEps t)⁻¹ * (uPot t (‖x✝ - c‖ ^ 2) * (f.v x✝ * g.v x✝)) -/ ring
  rw [this]; simp only [integral_div, ← ip_eq, ← Finset.sum_div, ← gr_eq]
  --> ⊢ ((Bc t c) f) g = ((gr ip) f) g / 2 + ((kap - tDel t / tEps t) * (ip f) g - (tEps t)⁻¹ * ((U0 t c) f) g)
  simp [Bc, K1_eq, Uf]; /-> ⊢ kap * (ip f) g + ((gr ip) f) g / 2 - ((tEps t)⁻¹ * ((U0 t c) f) g + (tEps t)⁻¹ * (tDel t * (ip f) g)) = … -/ ring
variable (h : Count.Facts) {t : ℕ} (ht : t < nTy)
include h ht
lemma rad_aux {l} (hl : l < cntL t + 1) {R : ℝ → ℝ} (hR : Test R) (z : ∀ k < nodeN t l, R (cntR t (node t l k)) = 0) :
    0 ≤ radialEnergy (fun _ => 1) (fun r => cntQ t r / 2) l R := by
  obtain ⟨e, n0, -, q⟩ := h.1 t ht
  --> e : 0 < tEps t;  n0 : 0 < cntN t;  q : 0 ≤ cntQ t (cntR t (cntN t))
  obtain ⟨f0, C⟩ := h.2.1 t ht l hl
  --> f0 : flux t l (cntN t) 0 = 0
  --> C : ∀ i < cntN t, 0 ≤ cntCell t l i ∧ (flux t l (i + 1) 0 ≤ flux t l i 1 ∨ nodeK t l i < nodeN t l ∧ node t l (nodeK t l i) = i + 1)
  have r0 : ∀ i, 0 ≤ cntR t i := fun i => by unfold cntR; /-> i : ℕ  ⊢ 0 ≤ 16 * (↑i / ↑(cntN t)) ^ 3 -/ positivity
  have c := cE_aux t l hR
  --> c : Continuous (rE_aux t l R)
  have A : ∀ i ≤ cntN t, flux t l i 0 * cntR t i * R (cntR t i) ^ 2 ≤ ∫ r in 0..cntR t i, rE_aux t l R r := by
    intro i; induction i with
    --> ⊢ 0 ≤ cntN t → flux t l 0 0 * cntR t 0 * R (cntR t 0) ^ 2 ≤ ∫ (r : ℝ) in 0..cntR t 0, rE_aux t l R r
    | zero => simp [cntR]
    | succ i ih =>
      --> i : ℕ
      --> ih : i ≤ cntN t → flux t l i 0 * cntR t i * R (cntR t i) ^ 2 ≤ ∫ (r : ℝ) in 0..cntR t i, rE_aux t l R r
      --> ⊢ i + 1 ≤ cntN t → flux t l (i + 1) 0 * cntR t (i + 1) * R (cntR t (i + 1)) ^ 2 ≤ ∫ (r : ℝ) in 0..cntR t (i + 1), rE_aux t l R r
      intro hi
      --> hi : i + 1 ≤ cntN t
      have a := ih (by omega)
      --> a : flux t l i 0 * cntR t i * R (cntR t i) ^ 2 ≤ ∫ (r : ℝ) in 0..cntR t i, rE_aux t l R r
      have b := cell_aux e hR (r0 i) (show cntR t i < cntR t (i + 1) by unfold cntR; gcongr; simp) (C i hi).1
      --> b : flux t l i 1 * cntR t (i + 1) * R (cntR t (i + 1)) ^ 2 - flux t l i 0 * cntR t i * R (cntR t i) ^ 2 ≤ ∫ (r : ℝ) in cntR t i..cntR t (i + 1), rE_aux t l R r
      rw [← intervalIntegral.integral_add_adjacent_intervals (b := cntR t i) (c.intervalIntegrable ..) (c.intervalIntegrable ..)]
      --> ⊢ … ≤ (∫ (x : ℝ) in 0..cntR t i, rE_aux t l R x) + ∫ (x : ℝ) in cntR t i..cntR t (i + 1), rE_aux t l R x
      have : flux t l (i + 1) 0 * cntR t (i + 1) * R (cntR t (i + 1)) ^ 2 ≤ flux t l i 1 * cntR t (i + 1) * R (cntR t (i + 1)) ^ 2 := by
        rcases (C i hi).2 with k | ⟨k, k'⟩
        --> k : flux t l (i + 1) 0 ≤ flux t l i 1
        · have := r0 (i + 1); /-> this : 0 ≤ cntR t (i + 1) -/ gcongr
        --> k : nodeK t l i < nodeN t l;  k' : node t l (nodeK t l i) = i + 1
        · have := z _ k; rw [k'] at this; /-> this : R (cntR t (i + 1)) = 0 -/ simp [this]
      linarith
  have A := A _ le_rfl
  --> A : flux t l (cntN t) 0 * cntR t (cntN t) * R (cntR t (cntN t)) ^ 2 ≤ ∫ (r : ℝ) in 0..cntR t (cntN t), rE_aux t l R r
  rw [f0, zero_mul, zero_mul] at A
  --> A : 0 ≤ ∫ (r : ℝ) in 0..cntR t (cntN t), rE_aux t l R r
  have I : Integrable (rE_aux t l R) := c.integrable_of_hasCompactSupport (hR.compact.mono' fun r hr => by
    --> r : ℝ;  hr : r ∈ Function.support (rE_aux t l R)  ⊢ r ∈ tsupport R
    by_contra n; apply hr
    --> n : r ∉ tsupport R  ⊢ rE_aux t l R r = 0
    have : deriv R r = 0 := by by_contra k; /-> k : ¬deriv R r = 0  ⊢ False -/ exact n (support_deriv_subset k)
    simp [rE_aux, this, image_eq_zero_of_notMem_tsupport n])
  have B : 0 ≤ ∫ r in Set.Ioi (cntR t (cntN t)), rE_aux t l R r := setIntegral_nonneg measurableSet_Ioi fun r hr => by
    --> r : ℝ;  hr : r ∈ Set.Ioi (cntR t (cntN t))  ⊢ 0 ≤ rE_aux t l R r
    have := q.trans (mQ_aux e (r0 _) (le_of_lt hr)); unfold rE_aux; /-> this : 0 ≤ cntQ t r  ⊢ 0 ≤ r ^ 2 * deriv R r ^ 2 + (↑l * (↑l + 1) + r ^ 2 * cntQ t r) * R r ^ 2 -/ positivity
  have := add_nonneg A B
  --> this : 0 ≤ (∫ (r : ℝ) in 0..cntR t (cntN t), rE_aux t l R r) + ∫ (r : ℝ) in Set.Ioi (cntR t (cntN t)), rE_aux t l R r
  rw [intervalIntegral.integral_interval_add_Ioi I.integrableOn I.integrableOn] at this
  --> this : 0 ≤ ∫ (x : ℝ) in Set.Ioi 0, rE_aux t l R x ∂volume
  refine (div_nonneg this two_pos.le).trans_eq ?_
  --> ⊢ (∫ (x : ℝ) in Set.Ioi 0, rE_aux t l R x ∂volume) / 2 = radialEnergy (fun x => 1) (fun r => cntQ t r / 2) l R
  rw [← integral_div]; unfold radialEnergy rE_aux; congr 1; ext; /-> x✝ : ℝ  ⊢ (x✝ ^ 2 * deriv R x✝ ^ 2 + (↑l * (↑l + 1) + x✝ ^ 2 * cntQ t x✝) * R x✝ ^ 2) / 2 = (fun x => 1) x✝ * ((x✝ ^ 2 * deriv R x✝ ^ 2 + ↑l * (↑l + 1) * R x✝ ^ 2) / 2) + x✝ ^ 2 * (fun r => cntQ t r / 2) x✝ * R x✝ ^ 2 -/ ring
lemma test_aux (c : Space) {n} (hn : ∑ l ∈ range (cntL t), (2 * l + 1) * nodeN t l ≤ n) (f : Fin (n + 1) → Fn) (hf : ∀ i, Test (f i).v) :
    ∃ x ∈ Metric.sphere (0 : Fin (n + 1) → ℝ) 1, 0 ≤ Bc t c (∑ i, x i • f i) (∑ i, x i • f i) := by
  let S := (range (cntL t)).sigma fun l => Finset.Icc (-l : ℤ) l ×ˢ range (nodeN t l)
  let v : Fin (n + 1) → S → ℝ := fun i s => partialWave c s.1.1 s.1.2.1 (f i).v (cntR t (node t s.1.1 s.1.2.2))
  have : ¬LinearIndependent ℝ v := fun k => by
    --> k : LinearIndependent ℝ v  ⊢ False
    have := k.fintype_card_le_finrank
    --> this : Fintype.card (Fin (n + 1)) ≤ Module.finrank ℝ (↥S → ℝ)
    have e : S.card = ∑ l ∈ range (cntL t), (2 * l + 1) * nodeN t l := by
      simp only [S, card_sigma, card_product, card_range, Int.card_Icc]; congr 1; ext l; congr 1; /-> l : ℕ  ⊢ (↑l + 1 - -↑l).toNat = 2 * l + 1 -/ omega
    simp only [Module.finrank_fintype_fun_eq_card, Fintype.card_coe, Fintype.card_fin] at this; /-> this : n + 1 ≤ #S -/ omega
  obtain ⟨y, y0, i, hi⟩ := Fintype.not_linearIndependent_iff.1 this
  --> y : Fin (n + 1) → ℝ;  y0 : ∑ i, y i • v i = 0;  i : Fin (n + 1);  hi : y i ≠ 0
  have x0 : ∑ i, (‖y‖⁻¹ • y) i • v i = 0 := by simp only [Pi.smul_apply, smul_assoc, ← Finset.smul_sum, y0, smul_zero]
  have y1 : y ≠ 0 := fun k => hi (congrFun k i)
  refine ⟨‖y‖⁻¹ • y, by simp [norm_smul, y1], ?_⟩
  --> ⊢ 0 ≤ ((Bc t c) (∑ i, (‖y‖⁻¹ • y) i • f i)) (∑ i, (‖y‖⁻¹ • y) i • f i)
  generalize ‖y‖⁻¹ • y = x at x0
  --> x : Fin (n + 1) → ℝ;  x0 : ∑ i, x i • v i = 0  ⊢ 0 ≤ ((Bc t c) (∑ i, x i • f i)) (∑ i, x i • f i)
  have ev : (∑ i, x i • f i).v = fun p => ∑ i, x i * (f i).v p := by ext; /-> ⊢ (∑ i, x i • f i).v x✝ = ∑ i, x i * (f i).v x✝ -/ simp
  have T : Test (∑ i, x i • f i).v := by rw [ev]; /-> ⊢ Test fun p => ∑ i, x i * (f i).v p -/ fun_prop
  have K := sum_radialEnergy_le (w := fun _ => 1) (v := fun r => cntQ t r / 2) c (cntL t) T (by simp) (Continuous.locallyIntegrable (by fun_prop))
    (Continuous.locallyIntegrable (by fun_prop)) (by fun_prop) (by fun_prop) fun R hR => rad_aux h ht (by omega) hR (by simp [(h.1 t ht).2.2.1])
  --> K : ∑ l ∈ range (cntL t), ∑ m ∈ Icc (-↑l) ↑l, radialEnergy (fun x => 1) (fun r => cntQ t r / 2) l (partialWave c l m (∑ i, x i • f i).v) ≤ ∫ (x_1 : Space), 1 * (gradSq (∑ i, x i • f i).v x_1 / 2) + cntQ t ‖x_1 - c‖ / 2 * (∑ i, x i • f i).v x_1 ^ 2
  refine le_trans (sum_nonneg fun l hl => sum_nonneg fun m hm => ?_) (K.trans_eq ?_)
  --> l : ℕ;  hl : l ∈ range (cntL t);  m : ℤ;  hm : m ∈ Icc (-↑l) ↑l
  --> ⊢ 0 ≤ radialEnergy (fun x => 1) (fun r => cntQ t r / 2) l (partialWave c l m (∑ i, x i • f i).v)
  · refine rad_aux h ht (by have := mem_range.1 hl; omega) (test_partialWave T ..) fun k hk => ?_
    --> k : ℕ;  hk : k < nodeN t l  ⊢ partialWave c l m (∑ i, x i • f i).v (cntR t (node t l k)) = 0
    have := congrFun x0 ⟨⟨l, m, k⟩, mem_sigma.2 ⟨hl, mem_product.2 ⟨hm, mem_range.2 hk⟩⟩⟩
    --> this : (∑ i, x i • v i) ⟨⟨l, (m, k)⟩, ⋯⟩ = 0 ⟨⟨l, (m, k)⟩, ⋯⟩
    simp only [Finset.sum_apply, Pi.smul_apply, smul_eq_mul, Pi.zero_apply, v, partialWave, ← integral_const_mul] at this
    --> this : ∑ x_1, ∫ (a : Space), x x_1 * (solidHarmonic l m a * (f x_1).v (c + cntR t (node t l k) • a)) ∂solidAngle = 0
    rw [← this, ← integral_finsetSum, ev, partialWave]
    --> ⊢ ∫ (ω : Space), solidHarmonic l m ω * ∑ i, x i * (f i).v (c + cntR t (node t l k) • ω) ∂solidAngle = ∫ (a : Space), ∑ i, x i * (solidHarmonic l m a * (f i).v (c + cntR t (node t l k) • a)) ∂solidAngle
    · congr 1; ext; rw [mul_sum]; congr 1; ext; /-> ⊢ solidHarmonic l m x✝¹ * (x x✝ * (f x✝).v (c + cntR t (node t l k) • x✝¹)) = x x✝ * (solidHarmonic l m x✝¹ * (f x✝).v (c + cntR t (node t l k) • x✝¹)) -/ ring
    --> ⊢ ∀ i ∈ univ, Integrable (fun a => x i * (solidHarmonic l m a * (f i).v (c + cntR t (node t l k) • a))) solidAngle
    · intro i _; have := (hf i).continuous; /-> hi : y i✝ ≠ 0;  a✝ : i ∈ univ;  this : Continuous (f i).v -/ exact integrable_solidAngle (by fun_prop)
  --> ⊢ ∫ (x_1 : Space), 1 * (gradSq (∑ i, x i • f i).v x_1 / 2) + cntQ t ‖x_1 - c‖ / 2 * (∑ i, x i • f i).v x_1 ^ 2 = …
  · rw [Bc_aux]; /-> ⊢ … = form₁ (fun x => cntQ t ‖x - c‖ / 2) (∑ i, x i • f i).v (∑ i, x i • f i).v -/ simp only [form₁, gradSq, one_mul, Finset.sum_div, sq]
lemma count (c : Space) {n} (hn : ∑ l ∈ range (cntL t), (2 * l + 1) * nodeN t l ≤ n) (g : ℕ → Fn)
    (P : ∀ x, Uf t c (lc n x g) (lc n x g) ≤ tEps t * Ko 1 (lc n x g) (lc n x g) → ∀ a < n, x a = 0) (u : Fn) :
    ∃ x, Uf t c (u + lc n x g) (u + lc n x g) ≤ tEps t * Ko 1 (u + lc n x g) (u + lc n x g) := by
  have ex : ∀ (x : Fin (n + 1) → ℝ) (f : Fin (n + 1) → Fn), Bc t c (∑ i, x i • f i) (∑ i, x i • f i) = ∑ j, x j * ∑ i, x i * Bc t c (f i) (f j) := by
    intros; /-> x✝ : Fin (n + 1) → ℝ;  f✝ : Fin (n + 1) → Fn  ⊢ ((Bc t c) (∑ i, x✝ i • f✝ i)) (∑ i, x✝ i • f✝ i) = ∑ j, x✝ j * ∑ i, x✝ i * ((Bc t c) (f✝ i)) (f✝ j) -/ simp
  have A : ∀ f : Fin (n + 1) → Fn, ∃ x : Fin (n + 1) → ℝ, x ≠ 0 ∧ 0 ≤ Bc t c (∑ i, x i • f i) (∑ i, x i • f i) := fun f => by
    --> f : Fin (n + 1) → Fn  ⊢ ∃ x, x ≠ 0 ∧ 0 ≤ ((Bc t c) (∑ i, x i • f i)) (∑ i, x i • f i)
    choose F hF using fun i => (f i).trial.exists_approximates
    --> F : Fin (n + 1) → ℕ → Space → ℝ;  hF : ∀ (i : Fin (n + 1)), Approximates (F i) (f i).v
    choose X X1 X2 using fun k => test_aux h ht c hn (fun i => ofTest ((hF i).test k)) fun i => (hF i).test k
    --> X : ℕ → Fin (n + 1) → ℝ;  X1 : ∀ (k : ℕ), X k ∈ Metric.sphere 0 1
    --> X2 : ∀ (k : ℕ), 0 ≤ ((Bc t c) (∑ i, X k i • ofTest ⋯)) (∑ i, X k i • ofTest ⋯)
    obtain ⟨x, hx, φ, m, L⟩ := (isCompact_sphere _ _).tendsto_subseq X1
    --> x : Fin (n + 1) → ℝ;  hx : x ∈ Metric.sphere 0 1;  φ : ℕ → ℕ;  m : StrictMono φ
    --> L : Tendsto (X ∘ φ) atTop (𝓝 x)
    refine ⟨x, by rintro rfl; simp at hx, ge_of_tendsto' (x := atTop) ?_ fun k => X2 (φ k)⟩
    --> ⊢ Tendsto (fun k => ((Bc t c) (∑ i, X (φ k) i • ofTest ⋯)) (∑ i, X (φ k) i • ofTest ⋯)) atTop (𝓝 (((Bc t c) (∑ i, x i • f i)) (∑ i, x i • f i)))
    simp only [ex]; simp only [Bc_aux]
    --> ⊢ Tendsto (fun k => ∑ x, X (φ k) x * ∑ x_1, X (φ k) x_1 * form₁ (fun x => cntQ t ‖x - c‖ / 2) (ofTest ⋯).v (ofTest ⋯).v) atTop (𝓝 (∑ x_1, x x_1 * ∑ x_2, x x_2 * form₁ (fun x => cntQ t ‖x - c‖ / 2) (f x_2).v (f x_1).v))
    exact tendsto_finsetSum _ fun j _ => (tendsto_pi_nhds.1 L j).mul (tendsto_finsetSum _ fun i _ => (tendsto_pi_nhds.1 L i).mul
      (((hF i).tendsto_form₁ (hF j) (wQ_aux t c)).comp m.tendsto_atTop))
  have e := (h.1 t ht).1
  --> e : 0 < tEps t
  have B : ∀ f, 0 ≤ Bc t c f f → Uf t c f f ≤ tEps t * Ko 1 f f := fun f k => by
    --> f : Fn;  k : 0 ≤ ((Bc t c) f) f  ⊢ ((Uf t c) f) f ≤ tEps t * ((Ko 1) f) f
    simp [Bc] at k; /-> k : (tEps t)⁻¹ * ((Uf t c) f) f ≤ ((Ko 1) f) f -/ rwa [inv_mul_le_iff₀ e] at k
  obtain ⟨x, x0, H⟩ := A (Fin.cons u fun i => g i)
  --> x : Fin (n + 1) → ℝ;  x0 : x ≠ 0
  --> H : 0 ≤ ((Bc t c) (∑ i, x i • Fin.cons u (fun i => g ↑i) i)) (∑ i, x i • Fin.cons u (fun i => g ↑i) i)
  let y : ℕ → ℝ := fun a => if k : a < n then x (Fin.succ ⟨a, k⟩) else 0
  have : ∑ i, x i • (Fin.cons u fun i => g i : Fin (n + 1) → Fn) i = x 0 • u + lc n y g := by
    simp [Fin.sum_univ_succ, lc, Finset.sum_range, y, -Fin.succ_mk]
  rw [this] at H
  --> H : 0 ≤ ((Bc t c) (x 0 • u + lc n y g)) (x 0 • u + lc n y g)
  by_cases z : x 0 = 0
  --> z : x 0 = 0
  · rw [z, zero_smul, zero_add] at H
    --> H : 0 ≤ ((Bc t c) (lc n y g)) (lc n y g)
    refine (x0 (funext fun i => Fin.cases z (fun i => ?_) i)).elim
    --> i✝ : Fin (n + 1);  i : Fin n  ⊢ x i.succ = 0 i.succ
    simpa [y, -Fin.succ_mk] using P y (B _ H) i i.2
  --> z : ¬x 0 = 0
  refine ⟨fun a => (x 0)⁻¹ * y a, B _ ?_⟩
  --> ⊢ 0 ≤ ((Bc t c) (u + lc n (fun a => (x 0)⁻¹ * y a) g)) (u + lc n (fun a => (x 0)⁻¹ * y a) g)
  have : u + lc n (fun a => (x 0)⁻¹ * y a) g = (x 0)⁻¹ • (x 0 • u + lc n y g) := by simp [lc, Finset.smul_sum, smul_smul, z]
  rw [this]; simp only [map_smul, LinearMap.smul_apply, smul_eq_mul, ← mul_assoc]
  --> ⊢ 0 ≤ (x 0)⁻¹ * (x 0)⁻¹ * ((Bc t c) (x 0 • u + lc n y g)) (x 0 • u + lc n y g)
  exact mul_nonneg (mul_self_nonneg _) H
end LB
end
end

-- Module Atom
def Atom.Facts : Prop :=
  (∀ «t» : ℕ, «t» < (Numerics.«nTy») → ((∀ «i» : ℕ, «i» < (4 : ℕ) → ((0 : ℝ) < (Numerics.«tPar» «t» «i»))) ∧ ((((Numerics.«gOff» «t») + (Numerics.«gNum» «t»)) ≤ (Numerics.«famN» «t»)) ∧ (((∑ «l» ∈ Finset.range (Numerics.«cntL» «t»), ((((2 : ℕ) * «l») + (1 : ℕ)) * … (the rest restates the numerics in Lean)
section
noncomputable section
namespace LB
open QM Real Finset Numerics MeasureTheory QM.HermiteGaussian
def dot (n : ℕ) (x y : ℕ → ℝ) : ℝ := ∑ a ∈ range n, x a * y a
lemma psd_quad {n M} (h : psd n M) (x) : 0 ≤ quad n M x := h x
lemma sum_kron {n i} (h : i < n) (x : ℕ → ℝ) : ∑ j ∈ range n, kron i j * x j = x i := by simp [kron, h]
lemma quad_dk (n) (d x : ℕ → ℝ) : quad n (fun a b => d a * kron a b) x = ∑ a ∈ range n, d a * x a ^ 2 := by
  rw [← quad_diagonal]; simp [kron]
lemma quad_kron (n x) : quad n kron x = ∑ a ∈ range n, x a ^ 2 := by simpa using quad_dk n (fun _ => 1) x
lemma quad_dd (n) (M : ℕ → ℕ → ℝ) (d x : ℕ → ℝ) : quad n (fun a b => d a * M a b * d b) x = quad n M fun a => d a * x a :=
  sumc fun _ _ => sumc fun _ _ => by ring
def cat {α} (n : ℕ) (x y : ℕ → α) (i : ℕ) : α := if i < n then x i else y (i - n)
lemma cat_l {α} {n i} (h : i < n) (x y : ℕ → α) : cat n x y i = x i := if_pos h
@[simp] lemma cat_r {α} (n i) (x y : ℕ → α) : cat n x y (n + i) = y i := by simp [cat]
def bil (n m : ℕ) (M : ℕ → ℕ → ℝ) (x y : ℕ → ℝ) : ℝ := ∑ i ∈ range n, ∑ j ∈ range m, x i * M i j * y j
lemma quad_cat {n m} {M : ℕ → ℕ → ℝ} (A B C E : ℕ → ℕ → ℝ) (a : ∀ i < n, ∀ j < n, M i j = A i j) (b : ∀ i < n, ∀ j < m, M i (n + j) = B i j)
    (c : ∀ i < m, ∀ j < n, M (n + i) j = C i j) (d : ∀ i < m, ∀ j < m, M (n + i) (n + j) = E i j) (x y) :
    quad (n + m) M (cat n x y) = quad n A x + bil n m B x y + (bil m n C y x + quad m E y) := by
  simp only [quad, bil]; rw [sum_range_add]; simp only [sum_range_add, sum_add_distrib]
  congr 2 <;> refine sumc fun i hi => sumc fun j hj => ?_ <;> simp [cat_l, *]
def gF (t : ℕ) (c : Space) (a : ℕ) : Fn := mem t (gAn t a) (gRa t a) c
def Ff (t : ℕ) (c : Space) : BF := ∑ a ∈ range (gNum t), (LinearMap.mul ℝ ℝ).compl₁₂ (Ko 1 (gF t c a)) (Ko 1 (gF t c a))
lemma Ff_eq (t c f g) : Ff t c f g = ∑ a ∈ range (gNum t), Ko 1 (gF t c a) f * Ko 1 (gF t c a) g := by simp [Ff]
def wm_aux (t A r u : ℕ) (c : Space) : Fn := ∑ k ∈ range (radN t r), lc (wtN t u) (wrC t (angL A) r u k) fun w => ang A (wrE t r u k w) c
lemma uEx_nn (t k) : 0 ≤ uEx t k := by unfold uEx; /-> ⊢ 0 ≤ |uRaw t k 0| -/ positivity
lemma wrE_aux (t r u k w) : 0 < wrE t r u k w := by
  have := gex_pos (radS t r + k); have := uEx_nn t w; unfold wrE wtE; /-> this✝ : 0 < gex (radS t r + k);  this : 0 ≤ uEx t w  ⊢ 0 < gex (radS t r + k) + if u = 0 then 0 else uEx t w -/ split_ifs <;> linarith
lemma wm0_aux (t A r c) : wm_aux t A r 0 c = mem t A r c := by
  simp [wm_aux, mem, lc, wtN, wrC, wrE, wtE, wtC, (gex_pos _).ne']
lemma wm1_aux (hF : Fam.Facts) {A} (hA : A < nAng) (t r c f) : ip (wm_aux t A r 1 c) f = U0 t c (mem t A r c) f := by
  rw [ip_eq, U0_eq]; congr 1; ext x; rw [← mul_assoc]; congr 1
  --> x : Space  ⊢ (wm_aux t A r 1 c).v x = uPot t (‖x - c‖ ^ 2) * (mem t A r c).v x
  obtain ⟨Y, e⟩ := ang_harm hF hA c x
  --> Y : ℝ;  e : ∀ a > 0, (ang A a c).v x = Y * (a ^ angL A * rexp (-a * ‖x - c‖ ^ 2))
  simp only [wm_aux, mem, lc, v_sum, v_smul, e _ (wrE_aux ..), e _ (gex_pos _), mul_sum]
  --> ⊢ ∑ x_1 ∈ range (radN t r), ∑ i ∈ range (wtN t 1), wrC t (angL A) r 1 x_1 i * (Y * (wrE t r 1 x_1 i ^ angL A * rexp (-wrE t r 1 x_1 i * ‖x - c‖ ^ 2))) = ∑ i ∈ range (radN t r), uPot t (‖x - c‖ ^ 2) * (radC t r i * (Y * (gex (radS t r + i) ^ angL A * rexp (-gex (radS t r + i) * ‖x - c‖ ^ 2))))
  refine sumc fun k _ => ?_
  --> k : ℕ;  x✝ : k < radN t r
  --> ⊢ ∑ i ∈ range (wtN t 1), wrC t (angL A) r 1 k i * (Y * (wrE t r 1 k i ^ angL A * rexp (-wrE t r 1 k i * ‖x - c‖ ^ 2))) = uPot t (‖x - c‖ ^ 2) * (radC t r k * (Y * (gex (radS t r + k) ^ angL A * rexp (-gex (radS t r + k) * ‖x - c‖ ^ 2))))
  rw [uPot, sum_mul]; refine sumc fun w _ => ?_
  --> w : ℕ;  x✝ : w < wtN t 1
  --> ⊢ wrC t (angL A) r 1 k w * (Y * (wrE t r 1 k w ^ angL A * rexp (-wrE t r 1 k w * ‖x - c‖ ^ 2))) = uCo t w * rexp (-uEx t w * ‖x - c‖ ^ 2) * …
  have := (wrE_aux t r 1 k w).ne'
  --> this : wrE t r 1 k w ≠ 0
  rw [wrC, div_pow, show -wrE t r 1 k w * ‖x - c‖ ^ 2 = -uEx t w * ‖x - c‖ ^ 2 + -gex (radS t r + k) * ‖x - c‖ ^ 2 by simp [wrE, wtE]; ring, exp_add]
  --> ⊢ radC t r k * wtC t 1 w * (gex (radS t r + k) ^ angL A / wrE t r 1 k w ^ angL A) * (Y * (wrE t r 1 k w ^ angL A * (rexp (-uEx t w * ‖x - c‖ ^ 2) * …))) = uCo t w * rexp (-uEx t w * ‖x - c‖ ^ 2) * (radC t r k * (Y * (gex (radS t r + k) ^ angL A * rexp (-gex (radS t r + k) * ‖x - c‖ ^ 2))))
  simp only [wtC, one_ne_zero, if_false]; /-> ⊢ radC t r k * uCo t w * … * … = … -/ field_simp
lemma wExC_aux (t l e f v i) : wExC t l e f v i = wEx t l e f v (l + i) := by
  rw [wExC]; split_ifs with h
  --> h : i < weK t l e f v  ⊢ weT e f t l v i = wEx t l e f v (l + i)
  · rw [weT, if_pos h]
  --> h : ¬i < weK t l e f v  ⊢ wEx t l e f v (l + i) = wEx t l e f v (l + i)
  · rfl
lemma wRad2_aux (t l r p v j) : wRad2 t l r p v j = wRad t l r 1 l p v (l + j) := by
  simp only [wRad2, wExC_aux, wEx, wRad, mul_sum]
  refine sumc fun k _ => ?_
  --> k : ℕ;  x✝ : k < radN t r
  --> ⊢ ∑ x ∈ range (radN t p), ∑ x_1 ∈ range (wtN t 1), ∑ i ∈ range (wtN t v), radC t r k * (radC t p x * (weC t l (radS t r + k) 1 x_1 * (weC t l (radS t p + x) v i * muF (gex (radS t r + k) + wtE t 1 x_1) (gex (radS t p + x) + wtE t v i) (l + j)))) = ∑ x ∈ range (wtN t 1), ∑ x_1 ∈ range (radN t p), ∑ i ∈ range (wtN t v), wrC t l r 1 k x * (wrC t l p v x_1 i * muF (wrE t r 1 k x) (wrE t p v x_1 i) (l + j))
  rw [sum_comm]; refine sumc fun w _ => sumc fun i _ => sumc fun x _ => ?_
  --> w : ℕ;  x✝² : w < wtN t 1;  i : ℕ;  x✝¹ : i < radN t p;  x : ℕ;  x✝ : x < wtN t v
  --> ⊢ radC t r k * (radC t p i * (weC t l (radS t r + k) 1 w * (weC t l (radS t p + i) v x * muF (gex (radS t r + k) + wtE t 1 w) (gex (radS t p + i) + wtE t v x) (l + j)))) = wrC t l r 1 k w * (wrC t l p v i x * muF (wrE t r 1 k w) (wrE t p v i x) (l + j))
  simp only [weC, wrC, wrE]; ac_rfl
lemma wRadC_aux (t l r u m p v j) : wRadC t l r u m p v j = wRad t l r u m p v j := by
  rw [wRadC]; split_ifs with h
  --> h : u = 1 ∧ radL t r = l ∧ m = l ∧ l ≤ j ∧ j - l < wwK t r p v
  --> ⊢ wwR t r p v (j - l) = wRad t l r u m p v j
  · obtain ⟨a, b, c, d, e⟩ := h
    --> a : u = 1;  b : radL t r = l;  c : m = l;  d : l ≤ j;  e : j - l < wwK t r p v
    rw [wwR, if_pos e, wRad2_aux, a, b, c, Nat.add_sub_cancel' d]
  --> h : ¬(u = 1 ∧ radL t r = l ∧ m = l ∧ l ≤ j ∧ j - l < wwK t r p v)
  --> ⊢ wRad t l r u m p v j = wRad t l r u m p v j
  · rfl
lemma wInt_aux (hF : Fam.Facts) {t} (ht : t < nTy) (c) {A B o} (hA : A < nAng) (hB : B < nAng) (ho : o ≤ 2) (r u p v) :
    wInt t o A r u B p v = Ko o (wm_aux t A r u c) (wm_aux t B p v c) := by
  have z : geoZ t = 0 := (hF.2.2.1 t ht).2.2
  have i : ∀ a b : ℝ, (if a = 0 then 0 else a * b) = a * b := fun a b => by split_ifs with k <;> simp [k]
  simp only [wInt, wRadC_aux, i]; simp only [gAng_eq hF _ _ _ _ ho, z, wRad, mul_sum]
  --> ⊢ ∑ x ∈ range (angL A + angL B + 2 * o + 1), ∑ x_1 ∈ range (radN t r), ∑ x_2 ∈ range (wtN t u), ∑ x_3 ∈ range (radN t p), ∑ i ∈ range (wtN t v), cA 0 0 o A B x * (wrC t (angL A) r u x_1 x_2 * (wrC t (angL B) p v x_3 i * muF (wrE t r u x_1 x_2) (wrE t p v x_3 i) x)) = …
  rw [wm_aux, map_sum, LinearMap.sum_apply, sum_comm]; refine sumc fun k _ => ?_
  --> k : ℕ;  x✝ : k < radN t r
  --> ⊢ ∑ x ∈ range (angL A + angL B + 2 * o + 1), ∑ x_1 ∈ range (wtN t u), ∑ x_2 ∈ range (radN t p), ∑ i ∈ range (wtN t v), cA 0 0 o A B x * (wrC t (angL A) r u k x_1 * (wrC t (angL B) p v x_2 i * muF (wrE t r u k x_1) (wrE t p v x_2 i) x)) = ((Ko o) (lc (wtN t u) (wrC t (angL A) r u k) fun w => ang A (wrE t r u k w) c)) (wm_aux t B p v c)
  rw [lc_left, sum_comm]; refine sumc fun w _ => ?_
  --> w : ℕ;  x✝ : w < wtN t u
  --> ⊢ ∑ x ∈ range (angL A + angL B + 2 * o + 1), ∑ x_1 ∈ range (radN t p), ∑ i ∈ range (wtN t v), cA 0 0 o A B x * (wrC t (angL A) r u k w * (wrC t (angL B) p v x_1 i * muF (wrE t r u k w) (wrE t p v x_1 i) x)) = wrC t (angL A) r u k w * ((Ko o) (ang A (wrE t r u k w) c)) (wm_aux t B p v c)
  rw [wm_aux, map_sum, mul_sum, sum_comm]; refine sumc fun i _ => ?_
  --> i : ℕ;  x✝ : i < radN t p
  --> ⊢ ∑ x ∈ range (angL A + angL B + 2 * o + 1), ∑ i_1 ∈ range (wtN t v), cA 0 0 o A B x * (wrC t (angL A) r u k w * (wrC t (angL B) p v i i_1 * muF (wrE t r u k w) (wrE t p v i i_1) x)) = wrC t (angL A) r u k w * ((Ko o) (ang A (wrE t r u k w) c)) (lc (wtN t v) (wrC t (angL B) p v i) fun w => ang B (wrE t p v i w) c)
  rw [lc_right, mul_sum, sum_comm]; refine sumc fun x _ => ?_
  --> x : ℕ;  x✝ : x < wtN t v
  --> ⊢ ∑ x_1 ∈ range (angL A + angL B + 2 * o + 1), cA 0 0 o A B x_1 * (wrC t (angL A) r u k w * (wrC t (angL B) p v i x * muF (wrE t r u k w) (wrE t p v i x) x_1)) = wrC t (angL A) r u k w * (wrC t (angL B) p v i x * ((Ko o) (ang A (wrE t r u k w) c)) (ang B (wrE t p v i x) c))
  rw [two_ang hF (wrE_aux ..) (wrE_aux ..) (y := 0) (z := 0) (by simp [pt_zero]) hA hB, mul_sum, mul_sum]
  --> ⊢ … = ∑ i_1 ∈ range (angL A + angL B + 2 * o + 1), wrC t (angL A) r u k w * (wrC t (angL B) p v i x * (cA 0 0 o A B i_1 * (rexp (-(wrE t r u k w * wrE t p v i x / (wrE t r u k w + wrE t p v i x)) * (0 ^ 2 + 0 ^ 2)) * muF (wrE t r u k w) (wrE t p v i x) i_1)))
  refine sumc fun j _ => ?_; simp; /-> j : ℕ;  x✝ : j < angL A + angL B + 2 * o + 1  ⊢ cA 0 0 o A B j * (wrC t (angL A) r u k w * (wrC t (angL B) p v i x * muF (wrE t r u k w) (wrE t p v i x) j)) = wrC t (angL A) r u k w * (wrC t (angL B) p v i x * (cA 0 0 o A B j * muF (wrE t r u k w) (wrE t p v i x) j)) -/ ring
lemma omInt_aux {t} (al : 0 ≤ tAl t) (c A r B p) : omInt t A r B p = gr (gI (tAl t) c) (mem t A r c) (mem t B p c) := by
  rw [omInt, mem, lc_left, sum_comm]; refine sumc fun i _ => ?_
  --> i : ℕ;  x✝ : i < radN t r
  --> ⊢ ∑ x ∈ range (angN A), angC A x * radC t r i * ∑ l ∈ range (angN B), ∑ j ∈ range (radN t p), angC B l * radC t p j * ∑ g ∈ range 3, ∏ d ∈ range 3, omOne t (radS t r + i) (radS t p + j) (angX A x d + if d = g then 1 else 0) (angX B l d + if d = g then 1 else 0) = radC t r i * ((gr (gI (tAl t) c)) (ang A (gex (radS t r + i)) c)) (mem t B p c)
  rw [ang, lc_left, mul_sum]; refine sumc fun k _ => ?_
  --> k : ℕ;  x✝ : k < angN A
  --> ⊢ angC A k * radC t r i * ∑ l ∈ range (angN B), ∑ j ∈ range (radN t p), angC B l * radC t p j * ∑ g ∈ range 3, ∏ d ∈ range 3, omOne t (radS t r + i) (radS t p + j) (angX A k d + if d = g then 1 else 0) … = radC t r i * (angC A k * ((gr (gI (tAl t) c)) (hg (gex (radS t r + i)) (angX A k) c)) (mem t B p c))
  rw [mul_left_comm, mul_assoc]; congr 2
  --> ⊢ ∑ l ∈ range (angN B), ∑ j ∈ range (radN t p), angC B l * radC t p j * ∑ g ∈ range 3, ∏ d ∈ range 3, omOne t (radS t r + i) (radS t p + j) (angX A k d + if d = g then 1 else 0) (angX B l d + if d = g then 1 else 0) = ((gr (gI (tAl t) c)) (hg (gex (radS t r + i)) (angX A k) c)) (mem t B p c)
  rw [mem, lc_right, sum_comm]; refine sumc fun j _ => ?_
  --> j : ℕ;  x✝ : j < radN t p
  --> ⊢ ∑ x ∈ range (angN B), angC B x * radC t p j * ∑ g ∈ range 3, ∏ d ∈ range 3, omOne t (radS t r + i) (radS t p + j) … (angX B x d + if d = g then 1 else 0) = radC t p j * … (ang B (gex (radS t p + j)) c)
  rw [ang, lc_right, mul_sum]; refine sumc fun l _ => ?_
  --> l : ℕ;  x✝ : l < angN B
  --> ⊢ angC B l * radC t p j * ∑ g ∈ range 3, ∏ d ∈ range 3, omOne t (radS t r + i) (radS t p + j) … (angX B l d + if d = g then 1 else 0) = radC t p j * (angC B l * … (hg (gex (radS t p + j)) (angX B l) c))
  rw [mul_left_comm, mul_assoc]; congr 2
  --> ⊢ ∑ g ∈ range 3, ∏ d ∈ range 3, omOne t (radS t r + i) (radS t p + j) (angX A k d + if d = g then 1 else 0) (angX B l d + if d = g then 1 else 0) = ((gr (gI (tAl t) c)) (hg (gex (radS t r + i)) (angX A k) c)) (hg (gex (radS t p + j)) (angX B l) c)
  rw [gr_eq, sum_range]; congr 1; ext g
  --> g : Fin 3
  --> ⊢ ∏ d ∈ range 3, omOne t (radS t r + i) (radS t p + j) (angX A k d + if d = ↑g then 1 else 0) (angX B l d + if d = ↑g then 1 else 0) = ((gI (tAl t) c) ((dd g) …)) ((dd g) …)
  rw [dd_hg (gex_pos _), dd_hg (gex_pos _), gI_hg (gex_pos _) (gex_pos _) al, prod_range]; congr 1; ext d
  --> d : Fin 3  ⊢ (long)
  have := (add_pos (gex_pos (radS t r + i)) (gex_pos (radS t p + j))).ne'
  --> this : gex (radS t r + i) + gex (radS t p + j) ≠ 0  ⊢ (long)
  rw [← add_mul, mul_div_cancel_left₀ _ this, sub_self]; simp only [omOne, omEx, up, QM.HermiteGaussian.D]; simp
lemma ps_U0 (t c) : PS (U0 t c) := PS.sum fun k => (ps_gI _ _).smul (by unfold uCo; /-> ⊢ 0 ≤ |uRaw t k 1| -/ positivity)
lemma Om_aux (hR : Rad.Facts) {t} (ht : t < nTy) (c u) : Om t c u u ≤ 2 * tOm t * Ko 1 u u := by
  obtain ⟨-, o, a, -⟩ := ty_pos hR ht
  --> o : 0 < tOm t;  a : 0 < tAl t
  have : gr (gI (tAl t) c) u u ≤ gr ip u u := by
    rw [gr_eq, gr_eq]; refine sum_le_sum fun k _ => ?_
    --> k : Fin 3;  x✝ : k ∈ univ  ⊢ ((gI (tAl t) c) ((dd k) u)) ((dd k) u) ≤ (ip ((dd k) u)) ((dd k) u)
    have w : Weight fun _ : Space => (1 : ℝ) := by fun_prop
    --> w : Weight fun x => 1
    rw [gI, ip, wI_eq w, wI_eq (weight_g a.le c)]
    --> ⊢ ∫ (x : Space), rexp (-tAl t * ‖x - c‖ ^ 2) * (((dd k) u).v x * ((dd k) u).v x) ≤ ∫ (x : Space), 1 * (((dd k) u).v x * ((dd k) u).v x)
    exact integral_mono (int_w (weight_g a.le c) ..) (int_w w ..) fun x => mul_le_mul_of_nonneg_right (by simp; positivity) (mul_self_nonneg _)
  have k := mul_nonneg (kap_pos hR).le (ps_ip.pos u)
  --> k : 0 ≤ kap * (ip u) u
  simp only [Om, K1_eq, LinearMap.smul_apply, smul_eq_mul]; /-> ⊢ tOm t * ((gr (gI (tAl t) c)) u) u ≤ 2 * tOm t * (kap * (ip u) u + ((gr ip) u) u / 2) -/ nlinarith
structure FA : Prop where
  R : Rad.Facts
  F : Fam.Facts
  C : Count.Facts
  A : Atom.Facts
variable (h : FA) {t : ℕ} (ht : t < nTy)
include h ht
lemma g_le : gOff t + gNum t ≤ famN t := (h.A.1 t ht).2.1
lemma gAn_lt {a} (ha : a < gNum t) : gAn t a < nAng := (mem_ok h.F ht (by have := g_le h ht; omega)).1
lemma ps_Uf (c) : PS (Uf t c) := (ps_U0 t c).add (ps_ip.smul (ty_pos h.R ht).1.le)
lemma ps_Om (c) : PS (Om t c) := (ps_gI _ _).gr.smul (ty_pos h.R ht).2.1.le
lemma lo_aux (c) : PS (Uf t c - Ff t c) := by
  refine ⟨fun f g => by simp [Ff_eq, (ps_Uf h ht c).symm f g, mul_comm], fun u => ?_⟩
  --> u : Fn  ⊢ 0 ≤ ((Uf t c - Ff t c) u) u
  let q := fun a => mem t (gAn t a) (gRq t a) c
  let w := fun a => wm_aux t (gAn t a) (gRq t a) 1 c
  let x := fun a => Ko 1 (gF t c a) u
  have P := psd_quad (h.A.2.1 t ht) x
  --> P : 0 ≤ quad (gNum t) (fun a b => kron a b - atLo t a b) x
  have e : quad (gNum t) (atLo t) x = quad (gNum t) (fun a b => U0 t c (q a) (q b) + (tDel t)⁻¹ * (ip (w a) (w b) - 2 * Ko 1 (w a) (gF t c b) + Ko 2 (gF t c a) (gF t c b))) x :=
    sumc fun a ha => sumc fun b hb => by
      --> a : ℕ;  ha : a < gNum t;  b : ℕ;  hb : b < gNum t
      --> ⊢ x a * atLo t a b * x b = x a * (fun a b => ((U0 t c) (q a)) (q b) + (tDel t)⁻¹ * ((ip (w a)) (w b) - 2 * ((Ko 1) (w a)) (gF t c b) + ((Ko 2) (gF t c a)) (gF t c b))) a b * x b
      have A := gAn_lt h ht ha; have B := gAn_lt h ht hb
      --> A : gAn t a < nAng;  B : gAn t b < nAng
      rw [atLo, if_pos ⟨ha, hb⟩]
      --> ⊢ x a * (wInt t 0 (gAn t a) (gRq t a) 1 (gAn t b) (gRq t b) 0 + (wInt t 0 (gAn t a) (gRq t a) 1 (gAn t b) (gRq t b) 1 - 2 * wInt t 1 (gAn t a) (gRq t a) 1 (gAn t b) (gRa t b) 0 + gInt t 2 (gAn t a) (gRa t a) (gAn t b) (gRa t b)) / tDel t) * x b = …
      simp only [wInt_aux h.F ht c A B (Nat.zero_le 2), wInt_aux h.F ht c A B one_le_two, gInt_one h.F ht c A B le_rfl, wm0_aux, Ko_zero, q, w, gF, ← wm1_aux h.F A]; ring
  have L := fun B f g => lc_lc B (n := gNum t) (g := f) (h := g) (fun _ _ _ _ => rfl) x
  --> L : ∀ (B : BF) (f g : ℕ → Fn), quad (gNum t) (fun x x_1 => (B (f x)) (g x_1)) x = (B (lc (gNum t) x f)) (lc (gNum t) x g)
  rw [quad_sub, quad_kron, e, quad_add, quad_mul, quad_add, quad_sub, quad_mul, L _ q q, L _ w w, L _ w (gF t c), L _ (gF t c) (gF t c)] at P
  --> P : 0 ≤ ∑ a ∈ range (gNum t), x a ^ 2 - (((U0 t c) (lc (gNum t) x q)) (lc (gNum t) x q) + (tDel t)⁻¹ * ((ip (lc (gNum t) x w)) (lc (gNum t) x w) - 2 * ((Ko 1) (lc (gNum t) x w)) (lc (gNum t) x (gF t c)) + ((Ko 2) (lc (gNum t) x (gF t c))) (lc (gNum t) x (gF t c))))
  have e1 : ip (lc (gNum t) x w) u = U0 t c (lc (gNum t) x q) u := by
    rw [lc_left, lc_left]; /-> ⊢ ∑ a ∈ range (gNum t), x a * (ip (w a)) u = ∑ a ∈ range (gNum t), x a * ((U0 t c) (q a)) u -/ exact sumc fun a ha => by rw [wm1_aux h.F (gAn_lt h ht ha)]
  have e2 : Ko 1 (lc (gNum t) x (gF t c)) u = Ff t c u u := by rw [lc_left, Ff_eq]
  have e3 : ∑ a ∈ range (gNum t), x a ^ 2 = Ff t c u u := by simp only [Ff_eq, sq, x]
  generalize lc (gNum t) x w = W at *; generalize lc (gNum t) x q = Q at *; generalize lc (gNum t) x (gF t c) = G at *
  --> W Q : Fn;  e1 : (ip W) u = ((U0 t c) Q) u;  G : Fn;  e2 : ((Ko 1) G) u = ((Ff t c) u) u
  --> P : 0 ≤ ∑ a ∈ range (gNum t), x a ^ 2 - (((U0 t c) Q) Q + (tDel t)⁻¹ * ((ip W) W - 2 * ((Ko 1) W) G + ((Ko 2) G) G))
  have a := (ps_U0 t c).two one_pos Q u
  --> a : 2 * ((U0 t c) Q) u ≤ ((U0 t c) Q) Q / 1 + 1 * ((U0 t c) u) u
  have b := ps_ip.two (ty_pos h.R ht).1 (Kop G - W) u
  --> b : 2 * (ip (Kop G - W)) u ≤ (ip (Kop G - W)) (Kop G - W) / tDel t + tDel t * (ip u) u
  have k1 : ∀ f g, ip f (Kop g) = Ko 1 f g := fun _ _ => rfl
  have k2 : ∀ f g, Ko 1 f (Kop g) = Ko 2 f g := fun _ _ => rfl
  simp only [map_sub, LinearMap.sub_apply, ip_Kop] at b
  --> b : 2 * ((ip G) (Kop u) - (ip W) u) ≤ ((ip G) (Kop (Kop G)) - (ip W) (Kop G) - ((ip G) (Kop W) - (ip W) W)) / tDel t + tDel t * (ip u) u
  simp only [k1, k2, Ko_symm 1 G W] at b
  --> b : 2 * (((Ko 1) G) u - (ip W) u) ≤ (((Ko 2) G) G - ((Ko 1) W) G - (((Ko 1) W) G - (ip W) W)) / tDel t + tDel t * (ip u) u
  simp only [Uf, LinearMap.sub_apply, LinearMap.add_apply, LinearMap.smul_apply, smul_eq_mul]
  --> ⊢ 0 ≤ ((U0 t c) u) u + tDel t * (ip u) u - ((Ff t c) u) u
  rw [div_eq_inv_mul] at b; /-> b : 2 * (((Ko 1) G) u - (ip W) u) ≤ (tDel t)⁻¹ * … + tDel t * (ip u) u -/ linarith
lemma atK_aux (c) : ∀ a < gNum t, ∀ b < gNum t, atK t a b = Ko 1 (gF t c a) (gF t c b) := fun a ha b hb => by
  --> ⊢ atK t a b = ((Ko 1) (gF t c a)) (gF t c b)
  rw [atK, if_pos ⟨ha, hb⟩, gInt_one h.F ht c (gAn_lt h ht ha) (gAn_lt h ht hb) one_le_two]; /-> ⊢ ((Ko 1) (mem t (gAn t a) (gRa t a) c)) (mem t (gAn t b) (gRa t b) c) = ((Ko 1) (gF t c a)) (gF t c b) -/ rfl
lemma hi_aux (c u) : (Uf t c - Ff t c) u u ≤ (1 + tPar t 1) * tEps t * Ko 1 u u - ∑ a ∈ range (gNum t), gPar t a 0 * Ko 1 (gF t c a) u ^ 2 := by
  have K := atK_aux h ht c
  --> K : ∀ a < gNum t, ∀ b < gNum t, atK t a b = ((Ko 1) (gF t c a)) (gF t c b)
  have U : ∀ a < gNum t, ∀ b < gNum t, atU t a b = Uf t c (gF t c a) (gF t c b) := fun a ha b hb => by
    --> a : ℕ;  ha : a < gNum t;  b : ℕ;  hb : b < gNum t  ⊢ atU t a b = ((Uf t c) (gF t c a)) (gF t c b)
    have A := gAn_lt h ht ha; have B := gAn_lt h ht hb
    --> A : gAn t a < nAng;  B : gAn t b < nAng
    rw [atU, if_pos ⟨ha, hb⟩, gInt_one h.F ht c A B (by simp), wInt_aux h.F ht c A B (by simp), wm0_aux, Ko_zero, wm1_aux h.F A]; /-> ⊢ ((U0 t c) (mem t (gAn t a) (gRa t a) c)) (mem t (gAn t b) (gRa t b) c) + tDel t * (ip (mem t (gAn t a) (gRa t a) c)) (mem t (gAn t b) (gRa t b) c) = ((Uf t c) (gF t c a)) (gF t c b) -/ rfl
  have F : ∀ a < gNum t, ∀ b < gNum t, atF t a b = Ff t c (gF t c a) (gF t c b) := fun a ha b hb => by
    --> a : ℕ;  ha : a < gNum t;  b : ℕ;  hb : b < gNum t  ⊢ atF t a b = ((Ff t c) (gF t c a)) (gF t c b)
    rw [Ff_eq]; /-> ⊢ atF t a b = ∑ a_1 ∈ range (gNum t), ((Ko 1) (gF t c a_1)) (gF t c a) * ((Ko 1) (gF t c a_1)) (gF t c b) -/ exact sumc fun d hd => by rw [K d hd a ha, K d hd b hb]
  obtain ⟨x, H⟩ := count h.C ht c (h.A.1 t ht).2.2.1 (gF t c) (fun x H a ha => by
    --> x : ℕ → ℝ
    --> H : ((Uf t c) (lc (gNum t) x (gF t c))) (lc (gNum t) x (gF t c)) ≤ tEps t * ((Ko 1) (lc (gNum t) x (gF t c))) (lc (gNum t) x (gF t c))
    --> a : ℕ;  ha : a < gNum t  ⊢ x a = 0
    have P := psd_quad (h.A.2.2.1 t ht) x
    --> P : 0 ≤ quad (gNum t) (fun a b => atU t a b - tEps t * atK t a b - 1e-12 * kron a b) x
    rw [quad_sub, quad_sub, quad_mul, quad_mul, quad_kron, lc_lc _ U, lc_lc _ K] at P
    --> P : 0 ≤ ((Uf t c) (lc (gNum t) x (gF t c))) (lc (gNum t) x (gF t c)) - tEps t * ((Ko 1) (lc (gNum t) x (gF t c))) (lc (gNum t) x (gF t c)) - 1e-12 * ∑ a ∈ range (gNum t), x a ^ 2
    have := single_le_sum (f := fun a => x a ^ 2) (fun _ _ => sq_nonneg _) (mem_range.2 ha)
    --> this : x a ^ 2 ≤ ∑ x_1 ∈ range (gNum t), x x_1 ^ 2
    exact sq_nonpos_iff _ |>.1 (by linarith)) u
  --> x : ℕ → ℝ
  --> H : ((Uf t c) (u + lc (gNum t) x (gF t c))) (u + lc (gNum t) x (gF t c)) ≤ tEps t * ((Ko 1) (u + lc (gNum t) x (gF t c))) (u + lc (gNum t) x (gF t c))
  let l := fun a => Ko 1 (gF t c a) u
  have P := psd_quad (h.A.2.2.2.1 t ht) (cat (gNum t) x l)
  --> P : 0 ≤ quad (gNum t + gNum t) (fun a b => atHi t a b) (cat (gNum t) x l)
  rw [quad_cat (fun i j => (1 + tPar t 1) * (atF t i j - tEps t * atK t i j) - (1 + 1 / tPar t 1) * (atU t i j - atF t i j)) (fun _ _ => 0)
    (fun i j => 2 * (1 + tPar t 1) * (atK t i j - tEps t * kron i j)) (fun i j => (1 + tPar t 1 - gPar t i 0) * kron i j)
    (fun i a j b => by simp [atHi, a, b]) (fun i a j b => by simp [atHi, a]) (fun i a j b => by simp [atHi, b]) (fun i a j b => by simp [atHi]),
    quad_dk, quad_sub, quad_mul, quad_mul, quad_sub, quad_sub, quad_mul, lc_lc _ U, lc_lc _ K, lc_lc _ F] at P
  have e : bil (gNum t) (gNum t) (fun i j => 2 * (1 + tPar t 1) * (atK t i j - tEps t * kron i j)) l x =
      2 * (1 + tPar t 1) * (Ff t c u (lc (gNum t) x (gF t c)) - tEps t * Ko 1 (lc (gNum t) x (gF t c)) u) := by
    rw [Ff_eq, lc_left, mul_sum, ← sum_sub_distrib, mul_sum]; refine sumc fun i hi => ?_
    --> i : ℕ;  hi : i < gNum t
    --> ⊢ ∑ j ∈ range (gNum t), l i * … i j * x j = 2 * (1 + tPar t 1) * (((Ko 1) (gF t c i)) u * ((Ko 1) (gF t c i)) (lc (gNum t) x (gF t c)) - tEps t * (x i * ((Ko 1) (gF t c i)) u))
    rw [← sum_kron hi x, lc_right]; simp only [mul_sum, sum_mul, ← sum_sub_distrib]
    --> ⊢ ∑ x_1 ∈ range (gNum t), l i * (2 * (1 + tPar t 1) * (atK t i x_1 - tEps t * kron i x_1)) * x x_1 = ∑ i_1 ∈ range (gNum t), 2 * (1 + tPar t 1) * (((Ko 1) (gF t c i)) u * (x i_1 * ((Ko 1) (gF t c i)) (gF t c i_1)) - tEps t * (kron i i_1 * x i_1 * ((Ko 1) (gF t c i)) u))
    exact sumc fun j hj => by rw [K i hi j hj]; /-> j : ℕ;  hj : j < gNum t  ⊢ l i * (2 * (1 + tPar t 1) * (((Ko 1) (gF t c i)) (gF t c j) - tEps t * kron i j)) * x j = 2 * (1 + tPar t 1) * (((Ko 1) (gF t c i)) u * (x j * ((Ko 1) (gF t c i)) (gF t c j)) - tEps t * (kron i j * x j * ((Ko 1) (gF t c i)) u)) -/ ring
  have e2 : ∑ a ∈ range (gNum t), (1 + tPar t 1 - gPar t a 0) * l a ^ 2 = (1 + tPar t 1) * Ff t c u u - ∑ a ∈ range (gNum t), gPar t a 0 * Ko 1 (gF t c a) u ^ 2 := by
    rw [Ff_eq, mul_sum, ← sum_sub_distrib]; /-> ⊢ … = ∑ x ∈ range (gNum t), ((1 + tPar t 1) * (((Ko 1) (gF t c x)) u * ((Ko 1) (gF t c x)) u) - gPar t x 0 * ((Ko 1) (gF t c x)) u ^ 2) -/ exact sumc fun _ _ => by ring
  rw [e, e2] at P; simp only [bil, mul_zero, zero_mul, sum_const_zero] at P
  generalize lc (gNum t) x (gF t c) = G at P H
  --> G : Fn
  --> P : 0 ≤ (1 + tPar t 1) * (((Ff t c) G) G - tEps t * ((Ko 1) G) G) - (1 + 1 / tPar t 1) * (((Uf t c) G) G - ((Ff t c) G) G) + 0 + (2 * (1 + tPar t 1) * (((Ff t c) u) G - tEps t * ((Ko 1) G) u) + ((1 + tPar t 1) * ((Ff t c) u) u - ∑ a ∈ range (gNum t), gPar t a 0 * ((Ko 1) (gF t c a)) u ^ 2))
  --> H : ((Uf t c) (u + G)) (u + G) ≤ tEps t * ((Ko 1) (u + G)) (u + G)
  have t0 := (h.A.1 t ht).1 1 (by simp)
  --> t0 : 0 < tPar t 1
  have S := (lo_aux h ht c).split t0 u (-G)
  --> S : ((Uf t c - Ff t c) u) u ≤ (1 + 1 / tPar t 1) * ((Uf t c - Ff t c) (-G)) (-G) + (1 + tPar t 1) * ((Uf t c - Ff t c) (u - -G)) (u - -G)
  have H := mul_le_mul_of_nonneg_left H (show 0 ≤ 1 + tPar t 1 by linarith)
  --> H : (1 + tPar t 1) * ((Uf t c) (u + G)) (u + G) ≤ (1 + tPar t 1) * (tEps t * ((Ko 1) (u + G)) (u + G))
  have fs : Ff t c G u = Ff t c u G := by simp [Ff_eq, mul_comm]
  simp only [sub_neg_eq_add, LinearMap.sub_apply, map_add, map_neg, LinearMap.add_apply, LinearMap.neg_apply, fs, Ko_symm 1 u G] at S H ⊢
  --> S : ((Uf t c) u) u - ((Ff t c) u) u ≤ (1 + 1 / tPar t 1) * - -(((Uf t c) G) G - ((Ff t c) G) G) + (1 + tPar t 1) * (((Uf t c) u) u - ((Ff t c) u) u + (((Uf t c) G) u - ((Ff t c) u) G) + (((Uf t c) u) G - ((Ff t c) u) G + (((Uf t c) G) G - ((Ff t c) G) G)))
  --> H : (1 + tPar t 1) * (((Uf t c) u) u + ((Uf t c) G) u + (((Uf t c) u) G + ((Uf t c) G) G)) ≤ (1 + tPar t 1) * (tEps t * (((Ko 1) u) u + ((Ko 1) G) u + (((Ko 1) G) u + ((Ko 1) G) G)))
  --> ⊢ ((Uf t c) u) u - ((Ff t c) u) u ≤ …
  linarith
lemma om_aux (c u) : Om t c u u ≤ (1 + tPar t 3) * (2 * tOm t) * Ko 1 u u - ∑ a ∈ range (gNum t), gPar t a 1 * Ko 1 (gF t c a) u ^ 2 := by
  have K := atK_aux h ht c
  --> K : ∀ a < gNum t, ∀ b < gNum t, atK t a b = ((Ko 1) (gF t c a)) (gF t c b)
  have P := psd_quad (h.A.2.2.2.2.1 t ht) fun a => Ko 1 (gF t c a) u
  --> P : 0 ≤ quad (gNum t) (fun a b => ((1 + tPar t 3) * (2 * tOm t) * 2 * gPar t a 2 - gPar t a 1) * kron a b - gPar t a 2 * ((1 + 1 / tPar t 3) * atO t a b + (1 + tPar t 3) * (2 * tOm t) * atK t a b) * gPar t b 2) fun a => ((Ko 1) (gF t c a)) u
  rw [quad_sub, quad_dk, quad_dd, quad_add, quad_mul, quad_mul, lc_lc _ K] at P
  --> P : 0 ≤ ∑ a ∈ range (gNum t), … * ((Ko 1) (gF t c a)) u ^ 2 - (((1 + 1 / tPar t 3) * quad (gNum t) (atO t) fun a => gPar t a 2 * ((Ko 1) (gF t c a)) u) + (1 + tPar t 3) * (2 * tOm t) * ((Ko 1) (lc (gNum t) (fun a => gPar t a 2 * ((Ko 1) (gF t c a)) u) (gF t c))) (lc (gNum t) (fun a => gPar t a 2 * ((Ko 1) (gF t c a)) u) (gF t c)))
  set x := fun a => gPar t a 2 * Ko 1 (gF t c a) u
  have O : Om t c (lc (gNum t) x (gF t c)) (lc (gNum t) x (gF t c)) ≤ quad (gNum t) (atO t) x := by
    unfold atO; split_ifs
    --> h✝ : tExact t = 0  ⊢ … ≤ quad (gNum t) (fun a b => 2 * tOm t * atK t a b) x
    · rw [quad_mul, lc_lc _ K]; /-> ⊢ … ≤ 2 * tOm t * ((Ko 1) (lc (gNum t) x (gF t c))) (lc (gNum t) x (gF t c)) -/ exact Om_aux h.R ht ..
    --> h✝ : ¬tExact t = 0
    --> ⊢ … ≤ quad (gNum t) (fun a b => tOm t * omInt t (gAn t a) (gRa t a) (gAn t b) (gRa t b)) x
    · exact (lc_lc _ (fun a _ b _ => by rw [omInt_aux (ty_pos h.R ht).2.2.1.le c]; rfl) x).ge
  have e : ∑ a ∈ range (gNum t), ((1 + tPar t 3) * (2 * tOm t) * 2 * gPar t a 2 - gPar t a 1) * Ko 1 (gF t c a) u ^ 2 =
      (1 + tPar t 3) * (2 * tOm t) * 2 * Ko 1 (lc (gNum t) x (gF t c)) u - ∑ a ∈ range (gNum t), gPar t a 1 * Ko 1 (gF t c a) u ^ 2 := by
    rw [lc_left, mul_sum, ← sum_sub_distrib]; /-> ⊢ … = ∑ x_1 ∈ range (gNum t), ((1 + tPar t 3) * (2 * tOm t) * 2 * (x x_1 * ((Ko 1) (gF t c x_1)) u) - gPar t x_1 1 * ((Ko 1) (gF t c x_1)) u ^ 2) -/ exact sumc fun _ _ => by simp only [x]; /-> x✝ : x✝¹ < gNum t  ⊢ ((1 + tPar t 3) * (2 * tOm t) * 2 * gPar t x✝¹ 2 - gPar t x✝¹ 1) * ((Ko 1) (gF t c x✝¹)) u ^ 2 = (1 + tPar t 3) * (2 * tOm t) * 2 * (gPar t x✝¹ 2 * ((Ko 1) (gF t c x✝¹)) u * ((Ko 1) (gF t c x✝¹)) u) - gPar t x✝¹ 1 * ((Ko 1) (gF t c x✝¹)) u ^ 2 -/ ring
  rw [e] at P
  --> P : 0 ≤ (1 + tPar t 3) * (2 * tOm t) * 2 * ((Ko 1) (lc (gNum t) x (gF t c))) u - ∑ a ∈ range (gNum t), gPar t a 1 * ((Ko 1) (gF t c a)) u ^ 2 - …
  generalize lc (gNum t) x (gF t c) = G at P O
  --> G : Fn
  --> P : 0 ≤ (1 + tPar t 3) * (2 * tOm t) * 2 * ((Ko 1) G) u - … - (… + (1 + tPar t 3) * (2 * tOm t) * ((Ko 1) G) G)
  --> O : ((Om t c) G) G ≤ quad (gNum t) (atO t) x
  have t0 := (h.A.1 t ht).1 3 (by simp)
  --> t0 : 0 < tPar t 3
  have S := (ps_Om h ht c).split t0 u G
  --> S : ((Om t c) u) u ≤ (1 + 1 / tPar t 3) * ((Om t c) G) G + (1 + tPar t 3) * ((Om t c) (u - G)) (u - G)
  have H := mul_le_mul_of_nonneg_left (Om_aux h.R ht c (u - G)) (show 0 ≤ 1 + tPar t 3 by linarith)
  --> H : (1 + tPar t 3) * ((Om t c) (u - G)) (u - G) ≤ (1 + tPar t 3) * (2 * tOm t * ((Ko 1) (u - G)) (u - G))
  have O := mul_le_mul_of_nonneg_left O (show 0 ≤ 1 + 1 / tPar t 3 by positivity)
  --> O : (1 + 1 / tPar t 3) * ((Om t c) G) G ≤ (1 + 1 / tPar t 3) * quad (gNum t) (atO t) x
  simp only [LinearMap.sub_apply, map_sub, Ko_symm 1 u G] at S H
  --> S : ((Om t c) u) u ≤ (1 + 1 / tPar t 3) * ((Om t c) G) G + (1 + tPar t 3) * (((Om t c) u) u - ((Om t c) G) u - (((Om t c) u) G - ((Om t c) G) G))
  --> H : (1 + tPar t 3) * (((Om t c) u) u - ((Om t c) G) u - (((Om t c) u) G - ((Om t c) G) G)) ≤ (1 + tPar t 3) * (2 * tOm t * (((Ko 1) u) u - ((Ko 1) G) u - (((Ko 1) G) u - ((Ko 1) G) G)))
  linarith
lemma atom (c u e) : At t c u ≤ Ff t c u u + tC1 t * (Uf t c e e - Ff t c e e) + tC2 t * Om t c e e + tTh t * Ko 1 (u - e) (u - e)
    - ∑ a ∈ range (gNum t), tNu t a * Ko 1 (gF t c a) (u - e) ^ 2 := by
  obtain ⟨p, -, -, T⟩ := h.A.1 t ht
  --> p : ∀ i < 4, 0 < tPar t i
  --> T : (1 + tPar t 0) * (1 + tPar t 1) * tEps t + (1 + tPar t 2) * (1 + tPar t 3) * (2 * tOm t) ≤ tTh t
  have p0 := p 0 (by simp); have p2 := p 2 (by simp)
  --> p0 : 0 < tPar t 0;  p2 : 0 < tPar t 2
  have a := (lo_aux h ht c).split p0 u e
  --> a : ((Uf t c - Ff t c) u) u ≤ (1 + 1 / tPar t 0) * ((Uf t c - Ff t c) e) e + (1 + tPar t 0) * ((Uf t c - Ff t c) (u - e)) (u - e)
  have b := (ps_Om h ht c).split p2 u e
  --> b : ((Om t c) u) u ≤ (1 + 1 / tPar t 2) * ((Om t c) e) e + (1 + tPar t 2) * ((Om t c) (u - e)) (u - e)
  generalize u - e = v at a b ⊢
  --> v : Fn;  a : ((Uf t c - Ff t c) u) u ≤ … + (1 + tPar t 0) * ((Uf t c - Ff t c) v) v
  --> b : ((Om t c) u) u ≤ (1 + 1 / tPar t 2) * ((Om t c) e) e + (1 + tPar t 2) * ((Om t c) v) v
  --> ⊢ At t c u ≤ … + tTh t * ((Ko 1) v) v - ∑ a ∈ range (gNum t), tNu t a * ((Ko 1) (gF t c a)) v ^ 2
  have c1 := mul_le_mul_of_nonneg_left (hi_aux h ht c v) (show 0 ≤ 1 + tPar t 0 by linarith)
  --> c1 : (1 + tPar t 0) * ((Uf t c - Ff t c) v) v ≤ (1 + tPar t 0) * ((1 + tPar t 1) * tEps t * ((Ko 1) v) v - ∑ a ∈ range (gNum t), gPar t a 0 * ((Ko 1) (gF t c a)) v ^ 2)
  have c2 := mul_le_mul_of_nonneg_left (om_aux h ht c v) (show 0 ≤ 1 + tPar t 2 by linarith)
  --> c2 : (1 + tPar t 2) * ((Om t c) v) v ≤ (1 + tPar t 2) * ((1 + tPar t 3) * (2 * tOm t) * ((Ko 1) v) v - ∑ a ∈ range (gNum t), gPar t a 1 * ((Ko 1) (gF t c a)) v ^ 2)
  have T := mul_le_mul_of_nonneg_right T ((ps_K h.R).pos v)
  --> T : (… + …) * ((Ko 1) v) v ≤ tTh t * ((Ko 1) v) v
  have e : ∑ a ∈ range (gNum t), tNu t a * Ko 1 (gF t c a) v ^ 2 = (1 + tPar t 0) * ∑ a ∈ range (gNum t), gPar t a 0 * Ko 1 (gF t c a) v ^ 2
      + (1 + tPar t 2) * ∑ a ∈ range (gNum t), gPar t a 1 * Ko 1 (gF t c a) v ^ 2 := by
    rw [mul_sum, mul_sum, ← sum_add_distrib]; /-> ⊢ … = ∑ x ∈ range (gNum t), ((1 + tPar t 0) * (gPar t x 0 * ((Ko 1) (gF t c x)) v ^ 2) + (1 + tPar t 2) * (gPar t x 1 * ((Ko 1) (gF t c x)) v ^ 2)) -/ exact sumc fun _ _ => by rw [tNu]; /-> x✝ : x✝¹ < gNum t  ⊢ ((1 + tPar t 0) * gPar t x✝¹ 0 + (1 + tPar t 2) * gPar t x✝¹ 1) * ((Ko 1) (gF t c x✝¹)) v ^ 2 = (1 + tPar t 0) * (gPar t x✝¹ 0 * ((Ko 1) (gF t c x✝¹)) v ^ 2) + (1 + tPar t 2) * (gPar t x✝¹ 1 * ((Ko 1) (gF t c x✝¹)) v ^ 2) -/ ring
  --> ⊢ At t c u ≤ ((Ff t c) u) u + tC1 t * (((Uf t c) e✝) e✝ - ((Ff t c) e✝) e✝) + tC2 t * ((Om t c) e✝) e✝ + tTh t * ((Ko 1) v) v - …
  simp only [LinearMap.sub_apply] at a c1
  --> a : ((Uf t c) u) u - ((Ff t c) u) u ≤ (1 + 1 / tPar t 0) * (((Uf t c) e✝) e✝ - ((Ff t c) e✝) e✝) + (1 + tPar t 0) * (((Uf t c) v) v - ((Ff t c) v) v)
  --> c1 : (1 + tPar t 0) * (((Uf t c) v) v - ((Ff t c) v) v) ≤ …
  rw [e, At, tC1, tC2]; /-> ⊢ ((Uf t c) u) u + ((Om t c) u) u ≤ ((Ff t c) u) u + (1 + 1 / tPar t 0) * … + (1 + 1 / tPar t 2) * ((Om t c) e✝) e✝ + tTh t * ((Ko 1) v) v - ((1 + tPar t 0) * ∑ a ∈ range (gNum t), gPar t a 0 * ((Ko 1) (gF t c a)) v ^ 2 + (1 + tPar t 2) * ∑ a ∈ range (gNum t), gPar t a 1 * ((Ko 1) (gF t c a)) v ^ 2) -/ linarith
end LB
end
end

-- Module Sli
def Sli.Facts : Prop :=
  (∀ «s» : ℕ, «s» < (Numerics.«nSl») → (((Numerics.«slT» «s» (0 : ℕ)) < (Numerics.«nTy»)) ∧ (((Numerics.«slT» «s» (1 : ℕ)) < (Numerics.«nTy»)) ∧ (∀ «j» : ℕ, «j» < (Numerics.«slN» «s») → (((Numerics.«fnS» «s» «j») < (2 : ℕ)) ∧ ((Numerics.«fnM» «s» «j») < (Numerics.«famN» (Numerics.«fnT» «s» «j»)))))))) ∧
  (∀ «s» : ℕ, «s» < (Numerics.«nSl») → (∀ «o» : ℕ, «o» < (2 : ℕ) → (∀ «p» : ℕ, «p» < (Numerics.«prN» «s» «o») → (((Numerics.«prJ» «s» «o» «p») < (Numerics.«slN» «s»)) ∧ (((Numerics.«fnO» «s» (Numerics.«prJ» «s» «o» «p»)) = «o») ∧ (((Numerics.«radN» (Numerics.«fnT» «s» (Numerics.«prJ» «s» «o» «p»)) (Numerics.«fnR» «s» (Numerics.«prJ» «s» «o» «p») (0 : ℕ))) = (1 : ℕ)) ∧ ((«o» = (0 : ℕ)) ∨ ((Numerics.«angN» (Numerics.«fnA» «s» (Numerics.«prJ» «s» «o» «p»))) = (1 : ℕ))))))))) ∧
  True
section

end

-- Module Eri
def Eri.Facts : Prop :=
  (∀ «i» : ℕ, «i» < (Numerics.«orbMax») → (∀ «j» : ℕ, «j» < (Numerics.«orbMax») → ((((Numerics.«triA» (Numerics.«tri» «i» «j»)) = «i») ∧ ((Numerics.«triB» (Numerics.«tri» «i» «j»)) = «j»)) ∨ (((Numerics.«triA» (Numerics.«tri» «i» «j»)) = «j») ∧ ((Numerics.«triB» … (the rest restates the numerics in Lean)
section

end

-- Module Sos
def Sos.Facts : Prop :=
  (∀ «z» : ℕ, «z» < (Numerics.«nCert») → (∀ «a» : ℕ, «a» < (Numerics.«orbN» «z») → (∀ «b» : ℕ, «b» < (Numerics.«orbN» «z») → (((Numerics.«clsOf» «z» «a» «b») < (4 : ℕ)) ∧ (((Numerics.«clsI» «z» «a» «b») < (Numerics.«clsN» «z» (Numerics.«clsOf» «z» «a» «b»))) ∧ … (the rest restates the numerics in Lean)
section

end

-- Module One
def One.Facts : Prop :=
  (∀ «s» : ℕ, «s» < (Numerics.«nSl») → (((0 : ℝ) < (Numerics.«slC» «s»)) ∧ (∀ «d» : ℕ, «d» < (2 : ℕ) → (∀ «a» : ℕ, «a» < (Numerics.«gNum» (Numerics.«slT» «s» «d»)) → (((Numerics.«gFn» «s» «d» «a») < (Numerics.«slN» «s»)) ∧ (((Numerics.«fnS» «s» (Numerics.«gFn» «s» «d» «a»)) … (the rest restates the numerics in Lean)
section

end

-- Module PSli
section
noncomputable section
namespace LB
open QM Real Finset Numerics QM.HermiteGaussian

def slP (s d : ℕ) : Space := pt 0 (slZ s d)
def fn (s j u : ℕ) : Fn := mem (fnT s j) (fnA s j) (fnR s j u) (slP s (fnS s j))
def pr (s o p : ℕ) : Fn := fn s (prJ s o p) 0
def orb (s a : ℕ) : Fn := lc (orbK s a) (orbC s a) fun i => pr s 0 (orbP s a i)
def Wf (t : ℕ) (c : Space) : BF := tC1 t • Uf t c + tC2 t • Om t c + tTh t • Ko 1

lemma up3_aux (p n C) : hg p (up n 3) C = hg p n C := by
  have : hgf p (up n 3) C = hgf p n C := by
    ext x; /-> x : Space  ⊢ hgf p (up n 3) C x = hgf p n C x -/ simp [hgf, Fin.prod_univ_three, up]
  simp only [hg, this]

lemma dot_sum {ι} (n) (s : Finset ι) (A : ι → ℕ → ℝ) (x) : dot n (fun j => ∑ a ∈ s, A a j) x = ∑ a ∈ s, dot n (A a) x := by
  simp only [dot, sum_mul]; /-> ⊢ ∑ x_1 ∈ range n, ∑ i ∈ s, A i x_1 * x x_1 = ∑ a ∈ s, ∑ a_1 ∈ range n, A a a_1 * x a_1 -/ exact sum_comm
lemma dot_mul (n) (c : ℝ) (A x : ℕ → ℝ) : dot n (fun j => c * A j) x = c * dot n A x := by
  simp only [dot, mul_sum, mul_assoc]
lemma dot_sub (n) (A B x : ℕ → ℝ) : dot n (fun j => A j - B j) x = dot n A x - dot n B x := by
  simp only [dot, sub_mul, sum_sub_distrib]
lemma dot_add (n) (A B x : ℕ → ℝ) : dot n (fun j => A j + B j) x = dot n A x + dot n B x := by
  simp only [dot, add_mul, sum_add_distrib]
lemma dot_ite {n i} (h : i < n) (c : ℝ) (x) : dot n (fun j => if i = j then c else 0) x = c * x i := by
  simp [dot, h]
lemma dot_comm (n x y) : dot n x y = dot n y x := by simp only [dot, mul_comm]
lemma bil_dot (n m M x y) : bil n m M x y = ∑ i ∈ range n, x i * dot m (M i) y := by
  simp only [bil, dot, mul_sum, mul_assoc]
lemma quad_dot (n M x) : quad n M x = ∑ i ∈ range n, x i * dot n (M i) x := bil_dot ..
lemma quad_AB (n m) (A B : ℕ → ℕ → ℝ) (x) : quad n (fun i j => ∑ p ∈ range m, A p i * B p j) x = ∑ p ∈ range m, dot n (A p) x * dot n (B p) x := by
  simp only [quad_sum, quad_outer, dot]
lemma quad_tr (n) (M : ℕ → ℕ → ℝ) (x) : quad n (fun i j => M j i) x = quad n M x := by
  unfold quad; rw [sum_comm]; exact sumc fun _ _ => sumc fun _ _ => by ring

lemma green {n} {G : ℕ → ℕ → ℝ} {L : ℕ → ℝ} {q r : ℝ} (hr : 0 < r)
    (H : ∀ x, 2 * dot n x L - quad n G x + r * ∑ i ∈ range n, x i ^ 2 ≤ q) :
    ∃ x, (∀ i < n, dot n (G i) x = L i) ∧ quad n G x ≤ q := by
  let M : Matrix (Fin n) (Fin n) ℝ := fun i j => G i j
  let ex (v : Fin n → ℝ) (i : ℕ) : ℝ := if h : i < n then v ⟨i, h⟩ else 0
  have E (v) (i) (hi : i < n) : dot n (G i) (ex v) = M.mulVecLin v ⟨i, hi⟩ := by
    simp [dot, Finset.sum_range, ex]; /-> ⊢ ∑ x, G i ↑x * v x = M.mulVec v ⟨i, hi⟩ -/ rfl
  have I : Function.Injective M.mulVecLin := by
    rw [injective_iff_map_eq_zero]
    --> ⊢ ∀ (a : Fin n → ℝ), M.mulVecLin a = 0 → a = 0
    intro v hv
    --> v : Fin n → ℝ;  hv : M.mulVecLin v = 0  ⊢ v = 0
    by_contra hn
    --> hn : ¬v = 0  ⊢ False
    obtain ⟨k, hk⟩ := Function.ne_iff.1 hn
    --> k : Fin n;  hk : v k ≠ 0 k
    have K (t : ℝ) : 2 * (t * dot n (ex v) L) + r * (t * v k) ^ 2 ≤ q := by
      have a := H fun i => t * ex v i
      --> a : (2 * dot n (fun i => t * ex v i) L - quad n G fun i => t * ex v i) + r * ∑ i ∈ range n, (t * ex v i) ^ 2 ≤ q
      have b : quad n G (fun i => t * ex v i) = 0 := by
        rw [quad_dot]; refine sum_eq_zero fun i hi => ?_
        --> i : ℕ;  hi : i ∈ range n  ⊢ (t * ex v i * dot n (G i) fun i => t * ex v i) = 0
        rw [dot_comm, dot_mul, dot_comm, E v i (mem_range.1 hi), hv]; /-> ⊢ t * ex v i * (t * 0 ⟨i, ⋯⟩) = 0 -/ simp
      have c := single_le_sum (f := fun i => (t * ex v i) ^ 2) (fun i _ => sq_nonneg _) (mem_range.2 k.2)
      --> c : (t * ex v ↑k) ^ 2 ≤ ∑ x ∈ range n, (t * ex v x) ^ 2
      have d : ex v k = v k := by simp [ex]
      rw [b, dot_mul] at a
      --> a : 2 * (t * dot n (ex v) L) - 0 + r * ∑ i ∈ range n, (t * ex v i) ^ 2 ≤ q
      simp only [d] at c
      --> c : (t * v k) ^ 2 ≤ ∑ x ∈ range n, (t * ex v x) ^ 2
      nlinarith
    have hk : v k ≠ 0 := hk
    have a := K (√((|q| + 1) / r) / v k)
    --> a : 2 * (√((|q| + 1) / r) / v k * dot n (ex v) L) + r * (√((|q| + 1) / r) / v k * v k) ^ 2 ≤ q
    have b := K (-(√((|q| + 1) / r) / v k))
    --> b : 2 * (-(√((|q| + 1) / r) / v k) * dot n (ex v) L) + r * (-(√((|q| + 1) / r) / v k) * v k) ^ 2 ≤ q
    have c : r * (√((|q| + 1) / r) / v k * v k) ^ 2 = |q| + 1 := by
      rw [div_mul_cancel₀ _ hk, sq_sqrt (by positivity)]; /-> ⊢ r * ((|q| + 1) / r) = |q| + 1 -/ field_simp
    linarith [le_abs_self q]
  obtain ⟨v, hv⟩ := LinearMap.surjective_of_injective I fun i => L i
  --> v : Fin n → ℝ;  hv : M.mulVecLin v = fun i => L ↑i
  have e (i) (hi : i < n) : dot n (G i) (ex v) = L i := by rw [E v i hi, hv]
  refine ⟨ex v, e, ?_⟩
  --> ⊢ quad n G (ex v) ≤ q
  have a : quad n G (ex v) = dot n (ex v) L := by
    rw [quad_dot]; /-> ⊢ ∑ i ∈ range n, ex v i * dot n (G i) (ex v) = dot n (ex v) L -/ exact sumc fun i hi => by rw [e i hi]
  have b : 0 ≤ r * ∑ i ∈ range n, ex v i ^ 2 := by positivity
  linarith [H (ex v)]

lemma green_kron {n} {G G0 : ℕ → ℕ → ℝ} {L : ℕ → ℝ} {q r : ℝ} (e : ∀ i j, G i j = G0 i j + r * kron i j) (hr : 0 < r)
    (H : ∀ x, 2 * dot n x L - quad n G0 x ≤ q) :
    ∃ x, (∀ i < n, dot n (G i) x = L i) ∧ quad n G x ≤ q := green hr fun x => by
  --> ⊢ 2 * dot n x L - quad n G x + r * ∑ i ∈ range n, x i ^ 2 ≤ q
  rw [quad_congr (fun i _ j _ => e i j), quad_add, quad_mul, quad_kron]; /-> ⊢ 2 * dot n x L - (quad n G0 x + r * ∑ a ∈ range n, x a ^ 2) + r * ∑ i ∈ range n, x i ^ 2 ≤ q -/ linarith [H x]

lemma piece (h : FA) {t} (ht : t < nTy) (c u) (n) (E : ℕ → Fn) (y z : ℕ → ℝ) (A : ℕ → ℕ → ℝ)
    (hA : ∀ p < n, ∀ q < n, A p q = Wf t c (E p) (E q) - ∑ a ∈ range (gNum t), (tC1 t + tNu t a) * Ko 1 (E p) (gF t c a) * Ko 1 (E q) (gF t c a))
    (hz : ∀ p < n, z p = tTh t * Ko 1 (E p) u - ∑ a ∈ range (gNum t), tNu t a * Ko 1 (E p) (gF t c a) * Ko 1 (gF t c a) u) :
    At t c u ≤ tTh t * Ko 1 u u + (∑ a ∈ range (gNum t), (1 - tNu t a) * Ko 1 (gF t c a) u ^ 2 + ∑ p ∈ range n, y p * (dot n (A p) y - 2 * z p)) := by
  have H := atom h ht c u (lc n y E)
  --> H : At t c u ≤ ((Ff t c) u) u + tC1 t * (((Uf t c) (lc n y E)) (lc n y E) - ((Ff t c) (lc n y E)) (lc n y E)) + tC2 t * ((Om t c) (lc n y E)) (lc n y E) + tTh t * ((Ko 1) (u - lc n y E)) (u - lc n y E) - ∑ a ∈ range (gNum t), tNu t a * ((Ko 1) (gF t c a)) (u - lc n y E) ^ 2
  have B (a) : ∑ p ∈ range n, Ko 1 (E p) (gF t c a) * y p = Ko 1 (gF t c a) (lc n y E) := by
    rw [Ko_symm 1 (gF t c a), lc_left]; /-> ⊢ ∑ p ∈ range n, ((Ko 1) (E p)) (gF t c a) * y p = ∑ a_1 ∈ range n, y a_1 * ((Ko 1) (E a_1)) (gF t c a) -/ simp only [mul_comm]
  have a : quad n A y = Wf t c (lc n y E) (lc n y E) - ∑ a ∈ range (gNum t), (tC1 t + tNu t a) * (Ko 1 (gF t c a) (lc n y E) * Ko 1 (gF t c a) (lc n y E)) := by
    rw [quad_congr hA, quad_sub, lc_lc (Wf t c) fun _ _ _ _ => rfl, quad_sum]
    --> ⊢ ((Wf t c) (lc n y E)) (lc n y E) - ∑ a ∈ range (gNum t), quad n (fun i j => (tC1 t + tNu t a) * ((Ko 1) (E i)) (gF t c a) * ((Ko 1) (E j)) (gF t c a)) y = …
    congr 1; refine sumc fun a _ => ?_
    --> a : ℕ;  x✝ : a < gNum t
    --> ⊢ quad n (fun i j => (tC1 t + tNu t a) * ((Ko 1) (E i)) (gF t c a) * ((Ko 1) (E j)) (gF t c a)) y = (tC1 t + tNu t a) * (((Ko 1) (gF t c a)) (lc n y E) * ((Ko 1) (gF t c a)) (lc n y E))
    simp only [mul_assoc]; /-> ⊢ quad n (fun i j => (tC1 t + tNu t a) * (((Ko 1) (E i)) (gF t c a) * ((Ko 1) (E j)) (gF t c a))) y = … -/ rw [quad_mul, quad_outer, B]
  have b : dot n z y = tTh t * Ko 1 (lc n y E) u - ∑ a ∈ range (gNum t), tNu t a * Ko 1 (gF t c a) u * Ko 1 (gF t c a) (lc n y E) := by
    simp only [← B]
    --> ⊢ dot n z y = tTh t * ((Ko 1) (lc n y E)) u - ∑ x ∈ range (gNum t), tNu t x * ((Ko 1) (gF t c x)) u * ∑ p ∈ range n, ((Ko 1) (E p)) (gF t c x) * y p
    rw [lc_left]
    --> ⊢ dot n z y = tTh t * ∑ a ∈ range n, y a * ((Ko 1) (E a)) u - …
    simp only [mul_sum]; rw [sum_comm, ← sum_sub_distrib]
    --> ⊢ dot n z y = ∑ x ∈ range n, (tTh t * (y x * ((Ko 1) (E x)) u) - ∑ x_1 ∈ range (gNum t), tNu t x_1 * ((Ko 1) (gF t c x_1)) u * (((Ko 1) (E x)) (gF t c x_1) * y x))
    refine sumc fun p hp => ?_
    --> p : ℕ;  hp : p < n
    --> ⊢ z p * y p = tTh t * (y p * ((Ko 1) (E p)) u) - ∑ x ∈ range (gNum t), tNu t x * ((Ko 1) (gF t c x)) u * (((Ko 1) (E p)) (gF t c x) * y p)
    rw [hz p hp, sub_mul, sum_mul]; congr 1; ring; /-> ⊢ ∑ i ∈ range (gNum t), tNu t i * ((Ko 1) (E p)) (gF t c i) * ((Ko 1) (gF t c i)) u * y p = … -/ exact sumc fun _ _ => by ring
  have d : ∑ p ∈ range n, y p * (dot n (A p) y - 2 * z p) = quad n A y - 2 * dot n z y := by
    rw [quad_dot, dot, mul_sum, ← sum_sub_distrib]; /-> ⊢ ∑ p ∈ range n, y p * (dot n (A p) y - 2 * z p) = ∑ x ∈ range n, (y x * dot n (A x) y - 2 * (z x * y x)) -/ exact sumc fun _ _ => by ring
  rw [d, a, b]
  --> ⊢ At t c u ≤ tTh t * ((Ko 1) u) u + (… + (((Wf t c) (lc n y E)) (lc n y E) - ∑ a ∈ range (gNum t), (tC1 t + tNu t a) * (((Ko 1) (gF t c a)) (lc n y E) * ((Ko 1) (gF t c a)) (lc n y E)) - 2 * (tTh t * ((Ko 1) (lc n y E)) u - ∑ a ∈ range (gNum t), tNu t a * ((Ko 1) (gF t c a)) u * ((Ko 1) (gF t c a)) (lc n y E))))
  generalize lc n y E = e at *
  --> e : Fn
  --> H : At t c u ≤ ((Ff t c) u) u + tC1 t * (((Uf t c) e) e - ((Ff t c) e) e) + tC2 t * ((Om t c) e) e + tTh t * ((Ko 1) (u - e)) (u - e) - ∑ a ∈ range (gNum t), tNu t a * ((Ko 1) (gF t c a)) (u - e) ^ 2
  --> B : ∀ (a : ℕ), ∑ p ∈ range n, ((Ko 1) (E p)) (gF t c a) * y p = ((Ko 1) (gF t c a)) e
  --> a : quad n A y = ((Wf t c) e) e - ∑ a ∈ range (gNum t), (tC1 t + tNu t a) * (((Ko 1) (gF t c a)) e * ((Ko 1) (gF t c a)) e)
  --> b : dot n z y = tTh t * ((Ko 1) e) u - ∑ a ∈ range (gNum t), tNu t a * ((Ko 1) (gF t c a)) u * ((Ko 1) (gF t c a)) e
  --> ⊢ At t c u ≤ tTh t * ((Ko 1) u) u + (… + (((Wf t c) e) e - ∑ a ∈ range (gNum t), (tC1 t + tNu t a) * (((Ko 1) (gF t c a)) e * ((Ko 1) (gF t c a)) e) - 2 * (tTh t * ((Ko 1) e) u - ∑ a ∈ range (gNum t), tNu t a * ((Ko 1) (gF t c a)) u * ((Ko 1) (gF t c a)) e)))
  have k : Ff t c u u - tC1 t * Ff t c e e - ∑ a ∈ range (gNum t), tNu t a * Ko 1 (gF t c a) (u - e) ^ 2 = ∑ a ∈ range (gNum t), (1 - tNu t a) * Ko 1 (gF t c a) u ^ 2 - ∑ a ∈ range (gNum t), (tC1 t + tNu t a) * (Ko 1 (gF t c a) e * Ko 1 (gF t c a) e) + 2 * ∑ a ∈ range (gNum t), tNu t a * Ko 1 (gF t c a) u * Ko 1 (gF t c a) e := by
    simp only [Ff_eq, mul_sum, ← sum_sub_distrib, ← sum_add_distrib, map_sub]; /-> ⊢ ∑ x ∈ range (gNum t), (((Ko 1) (gF t c x)) u * ((Ko 1) (gF t c x)) u - tC1 t * (((Ko 1) (gF t c x)) e * ((Ko 1) (gF t c x)) e) - tNu t x * (((Ko 1) (gF t c x)) u - ((Ko 1) (gF t c x)) e) ^ 2) = ∑ x ∈ range (gNum t), ((1 - tNu t x) * ((Ko 1) (gF t c x)) u ^ 2 - (tC1 t + tNu t x) * (((Ko 1) (gF t c x)) e * ((Ko 1) (gF t c x)) e) + 2 * (tNu t x * ((Ko 1) (gF t c x)) u * ((Ko 1) (gF t c x)) e)) -/ exact sumc fun _ _ => by ring
  have m : Ko 1 (u - e) (u - e) = Ko 1 u u - 2 * Ko 1 e u + Ko 1 e e := by
    simp only [map_sub, LinearMap.sub_apply, Ko_symm 1 u e]; /-> ⊢ ((Ko 1) u) u - ((Ko 1) e) u - (((Ko 1) e) u - ((Ko 1) e) e) = ((Ko 1) u) u - 2 * ((Ko 1) e) u + ((Ko 1) e) e -/ ring
  rw [m] at H
  --> H : At t c u ≤ … + tTh t * (((Ko 1) u) u - 2 * ((Ko 1) e) u + ((Ko 1) e) e) - …
  simp only [Wf, LinearMap.add_apply, LinearMap.smul_apply, smul_eq_mul]
  --> ⊢ At t c u ≤ tTh t * ((Ko 1) u) u + (… + (tC1 t * ((Uf t c) e) e + tC2 t * ((Om t c) e) e + tTh t * ((Ko 1) e) e - … - …))
  linarith

structure FS : Prop extends FA where
  S : Sli.Facts
  E : Eri.Facts
  Q : Sos.Facts
  O : One.Facts

variable (h : FS) {s : ℕ} (hs : s < nSl)
include h hs

lemma slT_lt {d} (hd : d < 2) : slT s d < nTy := by
  interval_cases d
  --> hd : 0 < 2  ⊢ slT s 0 < nTy
  exacts [(h.S.1 s hs).1, (h.S.1 s hs).2.1]
lemma fn_ok {j} (hj : j < slN s) : fnT s j < nTy ∧ fnA s j < nAng ∧ fnO s j ≤ 1 ∧ fnS s j < 2 ∧ fnM s j < famN (fnT s j) := by
  have a := (h.S.1 s hs).2.2 j hj
  --> a : fnS s j < 2 ∧ fnM s j < famN (fnT s j)
  have b := slT_lt h hs a.1
  --> b : slT s (fnS s j) < nTy
  have c := mem_ok h.F b a.2
  --> c : memA (slT s (fnS s j)) (fnM s j) < nAng ∧ memO (slT s (fnS s j)) (fnM s j) ≤ 1 ∧ angL (memA (slT s (fnS s j)) (fnM s j)) ≤ famL (slT s (fnS s j)) ∧ radL (slT s (fnS s j)) (memR (slT s (fnS s j)) (fnM s j)) = angL (memA (slT s (fnS s j)) (fnM s j))
  exact ⟨b, c.1, c.2.1, a⟩
lemma slI_eq {i j o} (hi : i < slN s) (hj : j < slN s) (ho : o ≤ 2) (u v) : slI s o i u j v = Ko o (fn s i u) (fn s j v) := by
  obtain ⟨a1, a2, -, a3, -⟩ := fn_ok h hs hi
  --> a1 : fnT s i < nTy;  a2 : fnA s i < nAng;  a3 : fnS s i < 2
  obtain ⟨b1, b2, -, b3, -⟩ := fn_ok h hs hj
  --> b1 : fnT s j < nTy;  b2 : fnA s j < nAng;  b3 : fnS s j < 2
  have e : slP s 0 - slP s 1 = pt 0 (geoZ (nTy + s)) := by simp [slP, slZ, slR, pt_sub]
  unfold slI fn
  --> ⊢ (if fnS s i = fnS s j then gInt (fnT s i) o (fnA s i) (fnR s i u) (fnA s j) (fnR s j v) else if fnS s i = 0 then gInt (nTy + s) o (fnA s i) (fnR s i u) (fnA s j) (fnR s j v) else gInt (nTy + s) o (fnA s j) (fnR s j v) (fnA s i) (fnR s i u)) = ((Ko o) (mem (fnT s i) (fnA s i) (fnR s i u) (slP s (fnS s i)))) (mem (fnT s j) (fnA s j) (fnR s j v) (slP s (fnS s j)))
  split_ifs with c d
  --> c : fnS s i = fnS s j
  --> ⊢ gInt (fnT s i) o (fnA s i) (fnR s i u) (fnA s j) (fnR s j v) = ((Ko o) (mem (fnT s i) (fnA s i) (fnR s i u) (slP s (fnS s i)))) (mem (fnT s j) (fnA s j) (fnR s j v) (slP s (fnS s j)))
  · rw [gInt_one h.F a1 (slP s (fnS s i)) a2 b2 ho]; /-> ⊢ … (mem (fnT s i) (fnA s j) (fnR s j v) (slP s (fnS s i))) = ((Ko o) (mem (fnT s i) (fnA s i) (fnR s i u) (slP s (fnS s i)))) … -/ simp only [fnT, c]
  --> c : ¬fnS s i = fnS s j;  d : fnS s i = 0
  --> ⊢ gInt (nTy + s) o (fnA s i) (fnR s i u) (fnA s j) (fnR s j v) = ((Ko o) (mem (fnT s i) (fnA s i) (fnR s i u) (slP s (fnS s i)))) (mem (fnT s j) (fnA s j) (fnR s j v) (slP s (fnS s j)))
  · have : fnS s j = 1 := by omega
    rw [gInt_eq h.F e a2 b2 ho]; /-> ⊢ ((Ko o) (mem (geoT (nTy + s) 0) (fnA s i) (fnR s i u) (slP s 0))) (mem (geoT (nTy + s) 1) (fnA s j) (fnR s j v) (slP s 1)) = … -/ simp only [fnT, slT, d, this]
  --> c : ¬fnS s i = fnS s j;  d : ¬fnS s i = 0
  --> ⊢ gInt (nTy + s) o (fnA s j) (fnR s j v) (fnA s i) (fnR s i u) = ((Ko o) (mem (fnT s i) (fnA s i) (fnR s i u) (slP s (fnS s i)))) (mem (fnT s j) (fnA s j) (fnR s j v) (slP s (fnS s j)))
  · have : fnS s j = 0 ∧ fnS s i = 1 := by omega
    rw [gInt_eq h.F e b2 a2 ho, Ko_symm]; /-> ⊢ ((Ko o) (mem (geoT (nTy + s) 1) (fnA s i) (fnR s i u) (slP s 1))) (mem (geoT (nTy + s) 0) (fnA s j) (fnR s j v) (slP s 0)) = … -/ simp only [fnT, slT, this]
lemma prJ_ok {o p} (ho : o < 2) (hp : p < prN s o) : prJ s o p < slN s ∧ fnO s (prJ s o p) = o := by
  have := h.S.2.1 s hs o ho p hp
  --> this : prJ s o p < slN s ∧ fnO s (prJ s o p) = o ∧ radN (fnT s (prJ s o p)) (fnR s (prJ s o p) 0) = 1 ∧ (o = 0 ∨ angN (fnA s (prJ s o p)) = 1)
  exact ⟨this.1, this.2.1⟩
lemma orbP_lt {a i} (ha : a < orbN (slCert s)) (hi : i < orbK s a) : orbP s a i < prN s 0 := by
  have := h.E.2.1 s hs
  --> this : orbN (slCert s) ≤ orbMax ∧ orbN (slCert s) ≤ prN s 0 ∧ ∀ a < orbN (slCert s), ∀ i < orbK s a, orbP s a i < orbN (slCert s)
  exact (this.2.2 a ha i hi).trans_le this.2.1
lemma pr_eq {o p} (ho : o < 2) (hp : p < prN s o) : pr s o p = fnC s (prJ s o p) • ang (fnA s (prJ s o p)) (gex (fnE s (prJ s o p))) (slP s (fnS s (prJ s o p))) := by
  simp [pr, fn, mem, (h.S.2.1 s hs o ho p hp).2.2.1, lc, fnC, fnE]
lemma ep_aux {p} (hp : p < prN s 1) : pr s 1 p = epC s p • hg (epA s p) (epX s p 3) (pt 0 (epZ s p)) ∧ ∀ g, dd g (pr s 1 p) = epC s p • hg (epA s p) (epX s p g) (pt 0 (epZ s p)) := by
  have a := (h.S.2.1 s hs 1 (by omega) p hp).2.2.2.resolve_left (by omega)
  --> a : angN (fnA s (prJ s 1 p)) = 1
  have b : pr s 1 p = epC s p • hg (epA s p) (angX (fnA s (prJ s 1 p)) 0) (pt 0 (epZ s p)) := by
    rw [pr_eq h hs (by omega) hp]; /-> ⊢ fnC s (prJ s 1 p) • ang (fnA s (prJ s 1 p)) (gex (fnE s (prJ s 1 p))) (slP s (fnS s (prJ s 1 p))) = … -/ simp [ang, a, lc, epC, epA, slP, epZ, smul_smul, mul_comm]
  refine ⟨?_, fun g => ?_⟩
  --> ⊢ pr s 1 p = epC s p • hg (epA s p) (epX s p 3) (pt 0 (epZ s p))
  · rw [b, ← up3_aux]; /-> ⊢ epC s p • hg (epA s p) (up (angX (fnA s (prJ s 1 p)) 0) 3) (pt 0 (epZ s p)) = … -/ rfl
  --> g : Fin 3
  · rw [b, map_smul, dd_hg (p := epA s p) (gex_pos _)]; /-> ⊢ epC s p • hg (epA s p) (up (angX (fnA s (prJ s 1 p)) 0) ↑g) (pt 0 (epZ s p)) = … -/ rfl
lemma epI_eq {p q o} (hp : p < prN s 1) (hq : q < prN s 1) (ho : o ≤ 2) : epI s o p q = Ko o (pr s 1 p) (pr s 1 q) := by
  exact slI_eq h hs (prJ_ok h hs (by omega) hp).1 (prJ_ok h hs (by omega) hq).1 ho 0 0
lemma epW_eq {t p q} (ht : t < nTy) (hp : p < prN s 1) (hq : q < prN s 1) (y z) : epW s t y z p q = Wf t (pt y z) (pr s 1 p) (pr s 1 q) := by
  unfold epW
  extract_lets a Z r W
  --> a Z r : ℝ;  W : ℝ → ℕ → ℝ
  --> ⊢ epC s p * epC s q * (tC1 t * ∑ k ∈ range (uNum t), uCo t k * W (uEx t k) 3 + tC2 t * tOm t * ∑ g ∈ range 3, W (tAl t) g) + tC1 t * tDel t * epI s 0 p q + tTh t * epI s 1 p q = …
  have K (w) (hw : 0 ≤ w) (g) : gI w (pt y z) (hg (epA s p) (epX s p g) (pt 0 (epZ s p))) (hg (epA s q) (epX s q g) (pt 0 (epZ s q))) = W w g := by
    rw [gI_hg (a := epA s p) (b := epA s q) (gex_pos _) (gex_pos _) hw]
    --> ⊢ ∏ d, √(π / (epA s p + epA s q + w)) * ∑ u ∈ range (epX s p g ↑d + epX s q g ↑d + 1), hEx (epA s p) (epA s q) ((pt 0 (epZ s p)).ofLp d - (pt 0 (epZ s q)).ofLp d) (epX s p g ↑d) (epX s q g ↑d) u * D u ((epA s p + epA s q) * w / (epA s p + epA s q + w)) ((pt y z).ofLp d - (epA s p * (pt 0 (epZ s p)).ofLp d + epA s q * (pt 0 (epZ s q)).ofLp d) / (epA s p + epA s q)) = W w g
    simp only [D, ← mul_assoc, ← sum_mul]
    simp [W, Fin.prod_univ_three, prod_range_succ, epE, r, Z, a, epP, mul_add, exp_add]
    ring
  have e1 := ep_aux h hs hp
  --> e1 : pr s 1 p = epC s p • hg (epA s p) (epX s p 3) (pt 0 (epZ s p)) ∧ ∀ (g : Fin 3), (dd g) (pr s 1 p) = epC s p • hg (epA s p) (epX s p ↑g) (pt 0 (epZ s p))
  have e2 := ep_aux h hs hq
  --> e2 : pr s 1 q = epC s q • hg (epA s q) (epX s q 3) (pt 0 (epZ s q)) ∧ ∀ (g : Fin 3), (dd g) (pr s 1 q) = epC s q • hg (epA s q) (epX s q ↑g) (pt 0 (epZ s q))
  have A : U0 t (pt y z) (pr s 1 p) (pr s 1 q) = epC s p * epC s q * ∑ k ∈ range (uNum t), uCo t k * W (uEx t k) 3 := by
    rw [e1.1, e2.1]; simp only [map_smul, LinearMap.smul_apply, smul_eq_mul]
    --> ⊢ epC s q * (epC s p * ((U0 t (pt y z)) (hg (epA s p) (epX s p 3) (pt 0 (epZ s p)))) (hg (epA s q) (epX s q 3) (pt 0 (epZ s q)))) = …
    simp only [U0, LinearMap.sum_apply, LinearMap.smul_apply, smul_eq_mul, K _ (uEx_nn t _)]; /-> ⊢ epC s q * (epC s p * ∑ x ∈ range (uNum t), uCo t x * W (uEx t x) 3) = epC s p * epC s q * ∑ x ∈ range (uNum t), uCo t x * W (uEx t x) 3 -/ ring
  have B : Om t (pt y z) (pr s 1 p) (pr s 1 q) = epC s p * epC s q * tOm t * ∑ g ∈ range 3, W (tAl t) g := by
    simp only [Om, LinearMap.smul_apply, gr_eq, e1.2, e2.2, map_smul, smul_eq_mul, K _ (ty_pos h.R ht).2.2.1.le, Finset.sum_range, ← mul_sum]; /-> ⊢ tOm t * (epC s q * (epC s p * ∑ i, W (tAl t) ↑i)) = epC s p * epC s q * tOm t * ∑ i, W (tAl t) ↑i -/ ring
  simp only [Wf, Uf, LinearMap.add_apply, LinearMap.smul_apply, smul_eq_mul, A, B]
  --> ⊢ … = tC1 t * (epC s p * epC s q * ∑ k ∈ range (uNum t), uCo t k * W (uEx t k) 3 + tDel t * (ip (pr s 1 p)) (pr s 1 q)) + tC2 t * (epC s p * epC s q * tOm t * ∑ g ∈ range 3, W (tAl t) g) + tTh t * ((Ko 1) (pr s 1 p)) (pr s 1 q)
  rw [epI_eq h hs hp hq (by omega), epI_eq h hs hp hq (by omega), Ko_zero]; /-> ⊢ … + tC1 t * tDel t * (ip (pr s 1 p)) (pr s 1 q) + … = tC1 t * (epC s p * epC s q * ∑ k ∈ range (uNum t), uCo t k * W (uEx t k) 3 + tDel t * (ip (pr s 1 p)) (pr s 1 q)) + tC2 t * (epC s p * epC s q * tOm t * ∑ g ∈ range 3, W (tAl t) g) + tTh t * ((Ko 1) (pr s 1 p)) (pr s 1 q) -/ ring

end LB
end
end

-- Module PEri
section
noncomputable section
namespace LB
open QM Real Finset Numerics QM.HermiteGaussian MeasureTheory

def EI (K : Space → ℝ) (f g f' g' : Fn) : ℝ := ∫ x, ∫ y, (f.v x * g.v x) * (f'.v y * g'.v y) * K (x - y)
def PhK (x : Space) : ℝ := Phi (‖x‖ ^ 2)
lemma rapid_mul (f g : Fn) : Rapid fun x => f.v x * g.v x := by
  have := f.trial.rapid; have := g.trial.rapid; /-> this✝ : Rapid f.v;  this : Rapid g.v -/ fun_prop
lemma prod_aux (n m a b f g x) : (lc n a f).v x * (lc m b g).v x = ∑ p ∈ range n ×ˢ range m, (a p.1 * b p.2) * ((f p.1).v x * (g p.2).v x) := by
  simp only [lc, v_sum, v_smul, sum_product, sum_mul_sum]; /-> ⊢ ∑ i ∈ range n, ∑ j ∈ range m, a i * (f i).v x * (b j * (g j).v x) = ∑ x_1 ∈ range n, ∑ x_2 ∈ range m, a x_1 * b x_2 * ((f x_1).v x * (g x_2).v x) -/ exact sumc fun _ _ => sumc fun _ _ => by ring
lemma l_aux {K} (hK : Weight K) (n m a b f g f' g') : EI K (lc n a f) (lc m b g) f' g' = ∑ i ∈ range n, ∑ j ∈ range m, a i * b j * EI K (f i) (g j) f' g' := by
  have := interaction_sum_sum hK (range n ×ˢ range m) {0} (fun p => a p.1 * b p.2) (fun _ : ℕ => 1) (fun p _ => rapid_mul (f p.1) (g p.2)) (fun _ _ => rapid_mul f' g')
  --> this : ∫ (x : Space) (y : Space), ((∑ i ∈ range n ×ˢ range m, a i.1 * b i.2 * ((f i.1).v x * (g i.2).v x)) * ∑ j ∈ {0}, 1 * (f'.v y * g'.v y)) * K (x - y) = ∑ i ∈ range n ×ˢ range m, a i.1 * b i.2 * ∑ j ∈ {0}, 1 * ∫ (x : Space) (y : Space), (f i.1).v x * (g i.2).v x * (f'.v y * g'.v y) * K (x - y)
  simp only [← prod_aux, sum_singleton, one_mul] at this
  --> this : ∫ (x : Space) (y : Space), (lc n a f).v x * (lc m b g).v x * (f'.v y * g'.v y) * K (x - y) = ∑ x ∈ range n ×ˢ range m, a x.1 * b x.2 * ∫ (x_1 : Space) (y : Space), (f x.1).v x_1 * (g x.2).v x_1 * (f'.v y * g'.v y) * K (x_1 - y)
  rw [sum_product] at this; /-> this : … = ∑ x ∈ range n, ∑ y ∈ range m, a (x, y).1 * b (x, y).2 * ∫ (x_1 : Space) (y_1 : Space), (f (x, y).1).v x_1 * (g (x, y).2).v x_1 * (f'.v y_1 * g'.v y_1) * K (x_1 - y_1) -/ exact this
lemma r_aux {K} (hK : Weight K) (n m a b f g f' g') : EI K f' g' (lc n a f) (lc m b g) = ∑ i ∈ range n, ∑ j ∈ range m, a i * b j * EI K f' g' (f i) (g j) := by
  have := interaction_sum_sum hK {0} (range n ×ˢ range m) (fun _ : ℕ => 1) (fun p => a p.1 * b p.2) (fun _ _ => rapid_mul f' g') (fun p _ => rapid_mul (f p.1) (g p.2))
  --> this : ∫ (x : Space) (y : Space), ((∑ i ∈ {0}, 1 * (f'.v x * g'.v x)) * ∑ j ∈ range n ×ˢ range m, a j.1 * b j.2 * ((f j.1).v y * (g j.2).v y)) * K (x - y) = ∑ i ∈ {0}, 1 * ∑ j ∈ range n ×ˢ range m, a j.1 * b j.2 * ∫ (x : Space) (y : Space), f'.v x * g'.v x * ((f j.1).v y * (g j.2).v y) * K (x - y)
  simp only [← prod_aux, sum_singleton, one_mul] at this
  --> this : ∫ (x : Space) (y : Space), f'.v x * g'.v x * ((lc n a f).v y * (lc m b g).v y) * K (x - y) = …
  rw [sum_product] at this; /-> this : … = ∑ x ∈ range n, ∑ y ∈ range m, a (x, y).1 * b (x, y).2 * ∫ (x_1 : Space) (y_1 : Space), f'.v x_1 * g'.v x_1 * ((f (x, y).1).v y_1 * (g (x, y).2).v y_1) * K (x_1 - y_1) -/ exact this
lemma Phi_aux (q) : Phi q = ∑ k ∈ range (phN 0 + phN 1), phC k * exp (-phE k * q) ∨ phN 0 = 0 := by
  by_cases z : phN 0 = 0
  --> z : phN 0 = 0
  · exact .inr z
  --> z : ¬phN 0 = 0
  left
  --> ⊢ Phi q = ∑ k ∈ range (phN 0 + phN 1), phC k * rexp (-phE k * q)
  have a : ∑ j ∈ range (phN 0), |phX j| * (1 - exp (-|phT| * q)) ^ j = ∑ k ∈ range (phN 0), ((-1) ^ k * ∑ j ∈ range (phN 0), |phX j| * (j.choose k : ℝ)) * exp (-(k * |phT|) * q) := by
    simp only [mul_sum, sum_mul]; rw [sum_comm]
    --> ⊢ … = ∑ y ∈ range (phN 0), ∑ x ∈ range (phN 0), (-1) ^ x * (|phX y| * ↑(y.choose x)) * rexp (-(↑x * |phT|) * q)
    refine sumc fun j hj => ?_
    --> j : ℕ;  hj : j < phN 0
    --> ⊢ … = ∑ x ∈ range (phN 0), (-1) ^ x * (|phX j| * ↑(j.choose x)) * rexp (-(↑x * |phT|) * q)
    rw [sub_eq_neg_add, add_pow, sum_subset (range_subset_range.2 (show j + 1 ≤ phN 0 by omega)), mul_sum]
    --> ⊢ ∑ i ∈ range (phN 0), |phX j| * ((-rexp (-|phT| * q)) ^ i * 1 ^ (j - i) * ↑(j.choose i)) = …
    · refine sumc fun k _ => ?_
      --> k : ℕ;  x✝ : k < phN 0
      --> ⊢ |phX j| * ((-rexp (-|phT| * q)) ^ k * 1 ^ (j - k) * ↑(j.choose k)) = (-1) ^ k * (|phX j| * ↑(j.choose k)) * rexp (-(↑k * |phT|) * q)
      rw [neg_pow, ← exp_nat_mul]; simp only [one_pow]; /-> ⊢ |phX j| * ((-1) ^ k * rexp (↑k * (-|phT| * q)) * 1 * ↑(j.choose k)) = … -/ ring_nf
    --> ⊢ ∀ x ∈ range (phN 0), x ∉ range (j + 1) → (-rexp (-|phT| * q)) ^ x * 1 ^ (j - x) * ↑(j.choose x) = 0
    · intro k _ hk; /-> k : ℕ;  a✝ : k ∈ range (phN 0);  hk : k ∉ range (j + 1)  ⊢ (-rexp (-|phT| * q)) ^ k * 1 ^ (j - k) * ↑(j.choose k) = 0 -/ simp [Nat.choose_eq_zero_of_lt (show j < k by simpa using hk)]
  rw [Phi, a, sum_range_add, sumc (f := fun k => phC k * _) fun k hk => by rw [phC, phE, if_pos hk, if_pos hk, add_mul], sum_add_distrib, add_assoc]
  congr 1
  --> ⊢ ∑ j ∈ range (phN 1), |phY j| * (1 - rexp (-|phA j| * q)) = ∑ x ∈ range (phN 0), (if x = 0 then ∑ j ∈ range (phN 1), |phY j| else 0) * rexp (-(↑x * |phT|) * q) + ∑ x ∈ range (phN 1), phC (phN 0 + x) * rexp (-phE (phN 0 + x) * q)
  simp [phC, phE, Nat.pos_of_ne_zero z, mul_sub]; /-> ⊢ ∑ x ∈ range (phN 1), |phY x| - ∑ x ∈ range (phN 1), |phY x| * rexp (-(|phA x| * q)) = ∑ x ∈ range (phN 1), |phY x| + -∑ x ∈ range (phN 1), |phY x| * rexp (-(|phA x| * q)) -/ ring
lemma phE_aux (k) : 0 ≤ phE k := by unfold phE; /-> ⊢ 0 ≤ if k < phN 0 then ↑k * |phT| else |phA (k - phN 0)| -/ split_ifs <;> positivity
def od_aux (s e u : ℕ) (x : ℝ) : ℝ := D (oneD s u 2) (odA s u) (x - odZ s e u)
lemma odI_aux (s e P Q k) : ∫ x, ∫ y, (od_aux s e (triA P) x * od_aux s e (triB P) x) * (od_aux s e (triA Q) y * od_aux s e (triB Q) y) * exp (-phE k * (x - y) ^ 2) = odI s e P Q k := by
  have S (P) : 0 < odS s P := add_pos (gex_pos _) (gex_pos _)
  have w := phE_aux k
  --> w : 0 ≤ phE k
  have hp := S P
  --> hp : 0 < odS s P
  have hq := S Q
  --> hq : 0 < odS s Q
  have m : 0 ≤ odS s Q * phE k / (odS s Q + phE k) := by positivity
  have a (x) : ∫ y, (od_aux s e (triA Q) y * od_aux s e (triB Q) y) * exp (-phE k * (x - y) ^ 2) = √(π / (odS s Q + phE k)) * ∑ v ∈ range (odN s Q), odE s e Q v * D v (odS s Q * phE k / (odS s Q + phE k)) (x - odP s e Q) := by
    refine Eq.trans ?_ (int_gDD (a := odA s (triA Q)) (b := odA s (triB Q)) hq w (odZ s e (triA Q)) (odZ s e (triB Q)) x _ _)
    --> ⊢ … = ∫ (x_1 : ℝ), rexp (-phE k * (x_1 - x) ^ 2) * (D (oneD s (triA Q) 2) (odA s (triA Q)) (x_1 - odZ s e (triA Q)) * D (oneD s (triB Q) 2) (odA s (triB Q)) (x_1 - odZ s e (triB Q)))
    congr 1; ext y; rw [mul_comm, show (x - y) ^ 2 = (y - x) ^ 2 by ring]; /-> y : ℝ  ⊢ rexp (-phE k * (y - x) ^ 2) * (od_aux s e (triA Q) y * od_aux s e (triB Q) y) = rexp (-phE k * (y - x) ^ 2) * (D (oneD s (triA Q) 2) (odA s (triA Q)) (y - odZ s e (triA Q)) * D (oneD s (triB Q) 2) (odA s (triB Q)) (y - odZ s e (triB Q))) -/ rfl
  have b (x) : od_aux s e (triA P) x * od_aux s e (triB P) x = ∑ u ∈ range (odN s P), odE s e P u * D u (odS s P) (x - odP s e P) :=
    (DD_eq (a := odA s (triA P)) (b := odA s (triB P)) hp.ne' _ _ x _ _).2 _ (Nat.lt_succ_self _)
  have I (u v) : Integrable fun x => D u (odS s P) (x - odP s e P) * D v (odS s Q * phE k / (odS s Q + phE k)) (x - odP s e Q) := by
    have t1 := (trial_D hp u).rapid
    --> t1 : Rapid fun x => D u (odS s P) x
    rcases m.eq_or_lt with m | m
    --> m : 0 = odS s Q * phE k / (odS s Q + phE k)
    · have : ∀ x, D v 0 x = D v 0 0 := fun x => by
        --> x : ℝ  ⊢ D v 0 x = D v 0 0
        rcases v with _ | v
        --> ⊢ D 0 0 x = D 0 0 0
        · simp [D_zero]
        --> ⊢ D (v + 1) 0 x = D (v + 1) 0 0
        · simp [D_succ]
      rw [← m]; simp only [this (_ - _)]
      --> ⊢ Integrable (fun x => D u (odS s P) (x - odP s e P) * D v 0 0) volume
      exact (t1.integrable.comp_sub_right _).mul_const _
    --> m : 0 < odS s Q * phE k / (odS s Q + phE k)
    · have t2 := (trial_D m v).rapid
      --> t2 : Rapid fun x => D v (odS s Q * phE k / (odS s Q + phE k)) x
      have M {f : ℝ → ℝ} (h : Rapid f) (c) : MemLp (fun x => f (x - c)) 2 := by
        have r : Rapid fun x => f x * f x := by fun_prop
        refine (memLp_two_iff_integrable_sq (h.integrable.comp_sub_right c).1).2 ?_
        --> ⊢ Integrable (fun x => f (x - c) ^ 2) volume
        simpa only [sq] using r.integrable.comp_sub_right c
      exact (M t1 _).integrable_mul (M t2 _)
  have c : ∫ x, ∫ y, (od_aux s e (triA P) x * od_aux s e (triB P) x) * (od_aux s e (triA Q) y * od_aux s e (triB Q) y) * exp (-phE k * (x - y) ^ 2) = ∫ x, ∑ p ∈ range (odN s P) ×ˢ range (odN s Q), (√(π / (odS s Q + phE k)) * odE s e P p.1 * odE s e Q p.2) * (D p.1 (odS s P) (x - odP s e P) * D p.2 (odS s Q * phE k / (odS s Q + phE k)) (x - odP s e Q)) := by
    congr 1; ext x
    --> x : ℝ  ⊢ ∫ (y : ℝ), … = …
    simp only [mul_assoc (od_aux s e (triA P) x * od_aux s e (triB P) x)]
    --> ⊢ ∫ (y : ℝ), … * (od_aux s e (triA Q) y * od_aux s e (triB Q) y * rexp (-phE k * (x - y) ^ 2)) = …
    rw [integral_const_mul, a, b, sum_product, sum_mul]; simp only [mul_sum]
    --> ⊢ ∑ x_1 ∈ range (odN s P), ∑ i ∈ range (odN s Q), odE s e P x_1 * D x_1 (odS s P) (x - odP s e P) * (√(π / (odS s Q + phE k)) * (odE s e Q i * D i … (x - odP s e Q))) = ∑ x_1 ∈ range (odN s P), ∑ x_2 ∈ range (odN s Q), √(π / (odS s Q + phE k)) * odE s e P x_1 * odE s e Q x_2 * (D x_1 (odS s P) (x - odP s e P) * D x_2 (odS s Q * phE k / (odS s Q + phE k)) (x - odP s e Q))
    exact sumc fun _ _ => sumc fun _ _ => by ring
  rw [c, integral_finset_sum _ fun p _ => (I _ _).const_mul _]
  --> ⊢ ∑ i ∈ range (odN s P) ×ˢ range (odN s Q), ∫ (a : ℝ), √(π / (odS s Q + phE k)) * odE s e P i.1 * odE s e Q i.2 * (D i.1 (odS s P) (a - odP s e P) * D i.2 (odS s Q * phE k / (odS s Q + phE k)) (a - odP s e Q)) = odI s e P Q k
  have e1 : odS s P * (odS s Q * phE k / (odS s Q + phE k)) / (odS s P + odS s Q * phE k / (odS s Q + phE k)) = odS s P * odS s Q * phE k / (odS s P * odS s Q + phE k * (odS s P + odS s Q)) := by
    field_simp; /-> ⊢ phE k * … = phE k * (odS s P * (odS s Q + phE k) + odS s Q * phE k) -/ ring
  have e2 : π / √(odS s P * odS s Q + phE k * (odS s P + odS s Q)) = √(π / (odS s Q + phE k)) * √(π / (odS s P + odS s Q * phE k / (odS s Q + phE k))) := by
    rw [← sqrt_mul (by positivity)]; nth_rw 1 [← sqrt_sq pi_pos.le]
    --> ⊢ √(π ^ 2) / … = √(π / (odS s Q + phE k) * …)
    rw [← sqrt_div (by positivity)]; congr 1; field_simp; /-> ⊢ odS s P * (odS s Q + phE k) + odS s Q * phE k = odS s P * odS s Q + phE k * (odS s P + odS s Q) -/ ring
  simp only [integral_const_mul, int_DD hp m, e1, odI, e2, sum_product, mul_sum]
  exact sumc fun _ _ => sumc fun _ _ => by unfold D; /-> x✝² : x✝³ < odN s P;  x✝ : x✝¹ < odN s Q  ⊢ (long) -/ ring

def A_aux (s p : ℕ) : Fn := ang (opA s p) (gex (fnE s (prJ s 0 p))) (slP s (fnS s (prJ s 0 p)))

variable (h : FS) (h0 : 0 < phN 0) {s : ℕ} (hs : s < nSl)
include h0

lemma PhK_aux (x) : PhK x = ∑ k ∈ range (phN 0 + phN 1), phC k * exp (-phE k * ‖x‖ ^ 2) := (Phi_aux _).resolve_right h0.ne'
omit h0 in
lemma wg_aux (k) : Weight fun x : Space => exp (-phE k * ‖x‖ ^ 2) := by simpa only [sub_zero] using weight_g (phE_aux k) 0
lemma weight_PhK : Weight PhK := by
  rw [funext (PhK_aux h0)]
  --> ⊢ Weight fun x => ∑ k ∈ range (phN 0 + phN 1), phC k * rexp (-phE k * ‖x‖ ^ 2)
  have (g : ℕ → Space → ℝ) (H : ∀ k, Weight (g k)) : Weight fun x => ∑ k ∈ range (phN 0 + phN 1), phC k * g k x := by fun_prop
  exact this _ wg_aux
omit h0 in
lemma EI_prod {K} (hK : Weight K) (f g f' g') : EI K f g f' g' = ∫ z : Space × Space, K (z.1 - z.2) * ((f.v z.1 * g.v z.1) * (f'.v z.2 * g'.v z.2)) ∂(volume.prod volume) := by
  rw [integral_prod _ (integrable_pair hK (rapid_mul f g) (rapid_mul f' g'))]; /-> ⊢ EI K f g f' g' = ∫ (x : Space) (y : Space), K ((x, y).1 - (x, y).2) * (f.v (x, y).1 * g.v (x, y).1 * (f'.v (x, y).2 * g'.v (x, y).2)) -/ simp only [EI, mul_comm (K _)]
lemma EIk_aux (f g f' g') : EI PhK f g f' g' = ∑ k ∈ range (phN 0 + phN 1), phC k * EI (fun x => exp (-phE k * ‖x‖ ^ 2)) f g f' g' := by
  simp only [EI_prod (weight_PhK h0), EI_prod (wg_aux _), ← integral_const_mul]
  --> ⊢ ∫ (z : Space × Space), PhK (z.1 - z.2) * (f.v z.1 * g.v z.1 * (f'.v z.2 * g'.v z.2)) ∂volume.prod volume = ∑ x ∈ range (phN 0 + phN 1), ∫ (a : Space × Space), phC x * (rexp (-phE x * ‖a.1 - a.2‖ ^ 2) * (f.v a.1 * g.v a.1 * (f'.v a.2 * g'.v a.2))) ∂volume.prod volume
  rw [← integral_finset_sum _ fun k _ => (integrable_pair (wg_aux k) (rapid_mul f g) (rapid_mul f' g')).const_mul _]
  --> ⊢ … = ∫ (a : Space × Space), ∑ i ∈ range (phN 0 + phN 1), phC i * (rexp (-phE i * ‖a.1 - a.2‖ ^ 2) * …) ∂volume.prod volume
  simp only [PhK_aux h0, sum_mul, mul_assoc]
include h hs

lemma eri0_aux {P Q} (a : triA P < orbN (slCert s)) (b : triB P < orbN (slCert s)) (c : triA Q < orbN (slCert s)) (d : triB Q < orbN (slCert s)) :
    eri0 s P Q = EI PhK (A_aux s (triA P)) (A_aux s (triB P)) (A_aux s (triA Q)) (A_aux s (triB Q)) := by
  have U := h.E.2.2.1 s hs
  --> U : ∀ p < orbN (slCert s), ∀ k < angN (opA s p), ∀ d < 3, oneU s p k d < orbMax ∧ oneD s (oneU s p k d) 0 = fnE s (prJ s 0 p) ∧ oneD s (oneU s p k d) 1 = fnS s (prJ s 0 p) ∧ oneD s (oneU s p k d) 2 = angX (opA s p) k d
  have V {p q i j} (hp : p < orbN (slCert s)) (hq : q < orbN (slCert s)) (hi : i < angN (opA s p)) (hj : j < angN (opA s q)) (x) :
      (hg (gex (fnE s (prJ s 0 p))) (angX (opA s p) i) (slP s (fnS s (prJ s 0 p)))).v x * (hg (gex (fnE s (prJ s 0 q))) (angX (opA s q) j) (slP s (fnS s (prJ s 0 q)))).v x
      = ∏ d : Fin 3, od_aux s (d / 2) (triA (tri (oneU s p i d) (oneU s q j d))) (x d) * od_aux s (d / 2) (triB (tri (oneU s p i d) (oneU s q j d))) (x d) := by
    simp only [hg_v (gex_pos _), hgf]; rw [← prod_mul_distrib]
    --> ⊢ ∏ x_1, D (angX (opA s p) i ↑x_1) (gex (fnE s (prJ s 0 p))) (x.ofLp x_1 - (slP s (fnS s (prJ s 0 p))).ofLp x_1) * D (angX (opA s q) j ↑x_1) (gex (fnE s (prJ s 0 q))) (x.ofLp x_1 - (slP s (fnS s (prJ s 0 q))).ofLp x_1) = ∏ x_1, od_aux s (↑x_1 / 2) (triA (tri (oneU s p i ↑x_1) (oneU s q j ↑x_1))) (x.ofLp x_1) * od_aux s (↑x_1 / 2) (triB (tri (oneU s p i ↑x_1) (oneU s q j ↑x_1))) (x.ofLp x_1)
    refine prod_congr rfl fun d _ => ?_
    --> d : Fin 3;  x✝ : d ∈ univ
    --> ⊢ D (angX (opA s p) i ↑d) (gex (fnE s (prJ s 0 p))) (x.ofLp d - (slP s (fnS s (prJ s 0 p))).ofLp d) * D (angX (opA s q) j ↑d) (gex (fnE s (prJ s 0 q))) (x.ofLp d - (slP s (fnS s (prJ s 0 q))).ofLp d) = od_aux s (↑d / 2) (triA (tri (oneU s p i ↑d) (oneU s q j ↑d))) (x.ofLp d) * od_aux s (↑d / 2) (triB (tri (oneU s p i ↑d) (oneU s q j ↑d))) (x.ofLp d)
    have u := U p hp i hi d d.2
    --> u : oneU s p i ↑d < orbMax ∧ oneD s (oneU s p i ↑d) 0 = fnE s (prJ s 0 p) ∧ oneD s (oneU s p i ↑d) 1 = fnS s (prJ s 0 p) ∧ oneD s (oneU s p i ↑d) 2 = angX (opA s p) i ↑d
    have v := U q hq j hj d d.2
    --> v : oneU s q j ↑d < orbMax ∧ oneD s (oneU s q j ↑d) 0 = fnE s (prJ s 0 q) ∧ oneD s (oneU s q j ↑d) 1 = fnS s (prJ s 0 q) ∧ oneD s (oneU s q j ↑d) 2 = angX (opA s q) j ↑d
    have z (u) : odZ s (d / 2) u = slP s (oneD s u 1) d := by fin_cases d <;> simp [odZ, slP]
    rcases h.E.1 _ u.1 _ v.1 with e | e <;> simp only [e.1, e.2, od_aux, z, odA, u.2.1, u.2.2.1, u.2.2.2, v.2.1, v.2.2.1, v.2.2.2]
    --> e : triA (tri (oneU s p i ↑d) (oneU s q j ↑d)) = oneU s q j ↑d ∧ triB (tri (oneU s p i ↑d) (oneU s q j ↑d)) = oneU s p i ↑d
    --> ⊢ … = D (angX (opA s q) j ↑d) (gex (fnE s (prJ s 0 q))) (x.ofLp d - (slP s (fnS s (prJ s 0 q))).ofLp d) * D (angX (opA s p) i ↑d) (gex (fnE s (prJ s 0 p))) (x.ofLp d - (slP s (fnS s (prJ s 0 p))).ofLp d)
    ring
  simp only [eri0, eriIn, A_aux, ang]
  rw [l_aux (weight_PhK h0)]
  refine sumc fun i hi => sumc fun j hj => congrArg _ ?_
  --> i : ℕ;  hi : i < angN (opA s (triA P));  j : ℕ;  hj : j < angN (opA s (triB P))  ⊢ (long)
  rw [r_aux (weight_PhK h0)]
  refine sumc fun i' hi' => sumc fun j' hj' => congrArg _ ?_
  --> i' : ℕ;  hi' : i' < angN (opA s (triA Q));  j' : ℕ;  hj' : j' < angN (opA s (triB Q))  ⊢ (long)
  rw [EIk_aux h0]
  refine sumc fun k _ => congrArg _ ?_
  --> k : ℕ;  x✝ : k < phN 0 + phN 1  ⊢ (long)
  have F (f g : Fin 3 → ℝ → ℝ) : ∫ x : Space, ∫ y : Space, (∏ d, f d (x d)) * (∏ d, g d (y d)) * exp (-phE k * ‖x - y‖ ^ 2) = ∏ d, ∫ x, ∫ y, f d x * g d y * exp (-phE k * (x - y) ^ 2) := by
    rw [← integral_prod_coord]; congr 1; ext x
    --> x : Space
    --> ⊢ ∫ (y : Space), … = ∏ k_1, ∫ (y : ℝ), f k_1 (x.ofLp k_1) * g k_1 y * rexp (-phE k * (x.ofLp k_1 - y) ^ 2)
    rw [← integral_prod_coord]; simp only [exp_norm_sq, prod_mul_distrib]; /-> ⊢ ∫ (y : Space), ((∏ x_1, f x_1 (x.ofLp x_1)) * ∏ x, g x (y.ofLp x)) * ∏ x_1, rexp (-phE k * (x - y).ofLp x_1 ^ 2) = ∫ (x_1 : Space), ((∏ x_2, f x_2 (x.ofLp x_2)) * ∏ x, g x (x_1.ofLp x)) * ∏ x_2, rexp (-phE k * (x.ofLp x_2 - x_1.ofLp x_2) ^ 2) -/ rfl
  simp only [EI, V a b hi hj, V c d hi' hj']
  rw [F (fun d x => od_aux s (d / 2) (triA (tri (oneU s (triA P) i d) (oneU s (triB P) j d))) x * od_aux s (d / 2) (triB (tri (oneU s (triA P) i d) (oneU s (triB P) j d))) x) (fun d x => od_aux s (d / 2) (triA (tri (oneU s (triA Q) i' d) (oneU s (triB Q) j' d))) x * od_aux s (d / 2) (triB (tri (oneU s (triA Q) i' d) (oneU s (triB Q) j' d))) x)]
  simp only [odI_aux, Fin.prod_univ_three]; rfl

lemma eri_eq {a b c d} (ha : a < orbN (slCert s)) (hb : b < orbN (slCert s)) (hc : c < orbN (slCert s)) (hd : d < orbN (slCert s)) :
    eri s a b c d = EI PhK (orb s a) (orb s c) (orb s b) (orb s d) := by
  obtain ⟨M, -, O⟩ := h.E.2.1 s hs
  --> M : orbN (slCert s) ≤ orbMax;  O : ∀ a < orbN (slCert s), ∀ i < orbK s a, orbP s a i < orbN (slCert s)
  have T (X : ℕ → ℕ → ℝ) (f : ℕ → Fn) (H : ∀ P Q, triA P < orbN (slCert s) → triB P < orbN (slCert s) → triA Q < orbN (slCert s) → triB Q < orbN (slCert s) → X P Q = EI PhK (f (triA P)) (f (triB P)) (f (triA Q)) (f (triB Q)))
      {a b c d} (ha : a < orbN (slCert s)) (hb : b < orbN (slCert s)) (hc : c < orbN (slCert s)) (hd : d < orbN (slCert s)) : X (tri a b) (tri c d) = EI PhK (f a) (f b) (f c) (f d) := by
    have e := h.E.1 a (by omega) b (by omega)
    --> e : triA (tri a b) = a ∧ triB (tri a b) = b ∨ triA (tri a b) = b ∧ triB (tri a b) = a
    have e' := h.E.1 c (by omega) d (by omega)
    --> e' : triA (tri c d) = c ∧ triB (tri c d) = d ∨ triA (tri c d) = d ∧ triB (tri c d) = c
    rw [H _ _ (by omega) (by omega) (by omega) (by omega)]
    --> ⊢ EI PhK (f (triA (tri a b))) (f (triB (tri a b))) (f (triA (tri c d))) (f (triB (tri c d))) = EI PhK (f a) (f b) (f c) (f d)
    rcases e with e | e <;> rcases e' with e' | e' <;> rw [e.1, e.2, e'.1, e'.2] <;> unfold EI <;> congr 1 <;> ext x <;> congr 1 <;> ext y <;> ring
  have E {a} (ha : a < orbN (slCert s)) : orb s a = lc (orbK s a) (orbD s a) fun i => A_aux s (orbP s a i) :=
    by unfold orb lc; /-> ⊢ ∑ a_1 ∈ range (orbK s a), orbC s a a_1 • (fun i => pr s 0 (orbP s a i)) a_1 = ∑ a_1 ∈ range (orbK s a), orbD s a a_1 • (fun i => A_aux s (orbP s a i)) a_1 -/ exact sum_congr rfl fun i hi => by simp only [pr_eq h hs (by omega : 0 < 2) (orbP_lt h hs ha (mem_range.1 hi)), smul_smul]; /-> i : ℕ;  hi : i ∈ range (orbK s a)  ⊢ (orbC s a i * fnC s (prJ s 0 (orbP s a i))) • ang (fnA s (prJ s 0 (orbP s a i))) (gex (fnE s (prJ s 0 (orbP s a i)))) (slP s (fnS s (prJ s 0 (orbP s a i)))) = orbD s a i • A_aux s (orbP s a i) -/ rfl
  refine T (fun P Q => eri2 s Q P) (orb s) (fun P Q a b c d => ?_) ha hc hb hd
  --> ha : a✝ < orbN (slCert s);  hb : b✝ < orbN (slCert s);  hc : c✝ < orbN (slCert s)
  --> hd : d✝ < orbN (slCert s);  P Q : ℕ;  a : triA P < orbN (slCert s);  b : triB P < orbN (slCert s)
  --> c : triA Q < orbN (slCert s);  d : triB Q < orbN (slCert s)
  --> ⊢ eri2 s Q P = EI PhK (orb s (triA P)) (orb s (triB P)) (orb s (triA Q)) (orb s (triB Q))
  rw [E a, E b, l_aux (weight_PhK h0), eri2]
  --> ⊢ ∑ i ∈ range (orbK s (triA P)), orbD s (triA P) i * ∑ j ∈ range (orbK s (triB P)), orbD s (triB P) j * eri1 s (tri (orbP s (triA P) i) (orbP s (triB P) j)) Q = ∑ i ∈ range (orbK s (triA P)), ∑ j ∈ range (orbK s (triB P)), orbD s (triA P) i * orbD s (triB P) j * EI PhK (A_aux s (orbP s (triA P) i)) (A_aux s (orbP s (triB P) j)) (orb s (triA Q)) (orb s (triB Q))
  refine sumc fun i hi => ?_
  --> i : ℕ;  hi : i < orbK s (triA P)
  --> ⊢ orbD s (triA P) i * ∑ j ∈ range (orbK s (triB P)), orbD s (triB P) j * eri1 s (tri (orbP s (triA P) i) (orbP s (triB P) j)) Q = ∑ j ∈ range (orbK s (triB P)), orbD s (triA P) i * orbD s (triB P) j * EI PhK (A_aux s (orbP s (triA P) i)) (A_aux s (orbP s (triB P) j)) (orb s (triA Q)) (orb s (triB Q))
  rw [mul_sum]; refine sumc fun j hj => ?_
  --> j : ℕ;  hj : j < orbK s (triB P)  ⊢ orbD s (triA P) i * (orbD s (triB P) j * …) = …
  rw [← mul_assoc]; congr 1
  --> ⊢ eri1 s (tri (orbP s (triA P) i) (orbP s (triB P) j)) Q = EI PhK (A_aux s (orbP s (triA P) i)) (A_aux s (orbP s (triB P) j)) (orb s (triA Q)) (orb s (triB Q))
  rw [E c, E d, r_aux (weight_PhK h0), eri1]
  --> ⊢ ∑ i_1 ∈ range (orbK s (triA Q)), orbD s (triA Q) i_1 * ∑ j_1 ∈ range (orbK s (triB Q)), orbD s (triB Q) j_1 * eri0 s … (tri (orbP s (triA Q) i_1) (orbP s (triB Q) j_1)) = ∑ i_1 ∈ range (orbK s (triA Q)), ∑ j_1 ∈ range (orbK s (triB Q)), orbD s (triA Q) i_1 * orbD s (triB Q) j_1 * EI PhK (A_aux s (orbP s (triA P) i)) (A_aux s (orbP s (triB P) j)) (A_aux s (orbP s (triA Q) i_1)) (A_aux s (orbP s (triB Q) j_1))
  refine sumc fun i' hi' => ?_
  --> i' : ℕ;  hi' : i' < orbK s (triA Q)
  --> ⊢ orbD s (triA Q) i' * ∑ j_1 ∈ range (orbK s (triB Q)), orbD s (triB Q) j_1 * eri0 s … (tri (orbP s (triA Q) i') (orbP s (triB Q) j_1)) = ∑ j_1 ∈ range (orbK s (triB Q)), orbD s (triA Q) i' * orbD s (triB Q) j_1 * EI PhK (A_aux s (orbP s (triA P) i)) (A_aux s (orbP s (triB P) j)) (A_aux s (orbP s (triA Q) i')) (A_aux s (orbP s (triB Q) j_1))
  rw [mul_sum]; refine sumc fun j' hj' => ?_
  --> j' : ℕ;  hj' : j' < orbK s (triB Q)
  --> ⊢ orbD s (triA Q) i' * (orbD s (triB Q) j' * eri0 s … (tri (orbP s (triA Q) i') (orbP s (triB Q) j'))) = orbD s (triA Q) i' * orbD s (triB Q) j' * EI PhK (A_aux s (orbP s (triA P) i)) (A_aux s (orbP s (triB P) j)) (A_aux s (orbP s (triA Q) i')) (A_aux s (orbP s (triB Q) j'))
  rw [← mul_assoc, T (eri0 s) (A_aux s) (fun _ _ => eri0_aux h h0 hs) (O _ a _ hi) (O _ b _ hj) (O _ c _ hi') (O _ d _ hj')]

omit h0 in
lemma orb_psd (x) : quad (orbN (slCert s)) (fun a b => ip (orb s a) (orb s b)) x ≤ ∑ a ∈ range (orbN (slCert s)), x a ^ 2 := by
  have := psd_quad (h.E.2.2.2.1 s hs) x
  --> this : 0 ≤ quad (orbN (slCert s)) (fun a b => kron a b - ∑ i ∈ range (orbK s a), orbC s a i * ∑ j ∈ range (orbK s b), orbC s b j * slI s 0 (prJ s 0 (orbP s a i)) 0 (prJ s 0 (orbP s b j)) 0) x
  rw [quad_sub, quad_kron, sub_nonneg] at this
  --> this : quad (orbN (slCert s)) (fun a b => …) x ≤ ∑ a ∈ range (orbN (slCert s)), x a ^ 2
  refine (quad_congr (fun a ha b hb => ?_) x).trans_le this
  --> a : ℕ;  ha : a < orbN (slCert s);  b : ℕ;  hb : b < orbN (slCert s)
  --> ⊢ (ip (orb s a)) (orb s b) = ∑ i ∈ range (orbK s a), orbC s a i * ∑ j ∈ range (orbK s b), orbC s b j * slI s 0 (prJ s 0 (orbP s a i)) 0 (prJ s 0 (orbP s b j)) 0
  rw [orb, lc_left]; refine sumc fun i hi => congrArg _ ?_
  --> i : ℕ;  hi : i < orbK s a  ⊢ (ip (pr s 0 (orbP s a i))) (orb s b) = …
  rw [orb, lc_right]; refine sumc fun j hj => congrArg _ ?_
  --> j : ℕ;  hj : j < orbK s b
  --> ⊢ (ip (pr s 0 (orbP s a i))) (pr s 0 (orbP s b j)) = slI s 0 (prJ s 0 (orbP s a i)) 0 (prJ s 0 (orbP s b j)) 0
  rw [slI_eq h hs (prJ_ok h hs (by omega) (orbP_lt h hs ha hi)).1 (prJ_ok h hs (by omega) (orbP_lt h hs hb hj)).1 (by omega), Ko_zero]; /-> ⊢ … = (ip (fn s (prJ s 0 (orbP s a i)) 0)) (fn s (prJ s 0 (orbP s b j)) 0) -/ rfl

end LB
end
end

-- Module PLo
section
noncomputable section
namespace LB
open QM Real Finset Numerics MeasureTheory

structure St (ψ : Config 10 → ℝ) : Prop where
  test : Test ψ
  pauli : Pauli 5 ψ
  normal : ∫ x, ψ x ^ 2 = 1
def Lo (ψ : Config 10 → ℝ) (q : (Space → ℝ) → ℝ) (e : ℝ) : Prop := ∃ (r : (Space → ℝ) → ℝ) (Q : Fin 10 → ℝ), (∀ i, (Slice.one i).Lifts ψ r (Q i)) ∧ (∀ u, Test u → r u ≤ q u) ∧ e ≤ ∑ i, Q i
lemma Lo.mono {ψ q e q' e'} (a : Lo ψ q e) (b : ∀ u, Test u → q u ≤ q' u) (c : e' ≤ e) : Lo ψ q' e' := by
  obtain ⟨r, Q, a1, a2, a3⟩ := a
  --> r : (Space → ℝ) → ℝ;  Q : Fin 10 → ℝ;  a1 : ∀ (i : Fin 10), (Slice.one i).Lifts ψ r (Q i)
  --> a2 : ∀ (u : Space → ℝ), Test u → r u ≤ q u;  a3 : e ≤ ∑ i, Q i
  exact ⟨r, Q, a1, fun u hu => (a2 u hu).trans (b u hu), c.trans a3⟩
lemma Lo.add {ψ q e q' e'} (a : Lo ψ q e) (b : Lo ψ q' e') : Lo ψ (fun u => q u + q' u) (e + e') := by
  obtain ⟨r, Q, a1, a2, a3⟩ := a
  --> r : (Space → ℝ) → ℝ;  Q : Fin 10 → ℝ;  a1 : ∀ (i : Fin 10), (Slice.one i).Lifts ψ r (Q i)
  --> a2 : ∀ (u : Space → ℝ), Test u → r u ≤ q u;  a3 : e ≤ ∑ i, Q i
  obtain ⟨r', Q', b1, b2, b3⟩ := b
  --> r' : (Space → ℝ) → ℝ;  Q' : Fin 10 → ℝ;  b1 : ∀ (i : Fin 10), (Slice.one i).Lifts ψ r' (Q' i)
  --> b2 : ∀ (u : Space → ℝ), Test u → r' u ≤ q' u;  b3 : e' ≤ ∑ i, Q' i
  exact ⟨_, _, fun i => (a1 i).add (b1 i), fun u hu => add_le_add (a2 u hu) (b2 u hu), by rw [sum_add_distrib]; /-> ⊢ e + e' ≤ ∑ x, Q x + ∑ x, Q' x -/ linarith⟩
lemma Lo.mul {ψ q e} (a : Lo ψ q e) {c : ℝ} (h : 0 ≤ c) : Lo ψ (fun u => c * q u) (c * e) := by
  obtain ⟨r, Q, a1, a2, a3⟩ := a
  --> r : (Space → ℝ) → ℝ;  Q : Fin 10 → ℝ;  a1 : ∀ (i : Fin 10), (Slice.one i).Lifts ψ r (Q i)
  --> a2 : ∀ (u : Space → ℝ), Test u → r u ≤ q u;  a3 : e ≤ ∑ i, Q i
  exact ⟨_, _, fun i => (a1 i).const_mul c, fun u hu => mul_le_mul_of_nonneg_left (a2 u hu) h, by rw [← mul_sum]; /-> ⊢ c * e ≤ c * ∑ i, Q i -/ gcongr⟩
lemma Lo.zero (ψ) : Lo ψ (fun _ => 0) 0 := by
  exact ⟨fun _ => 0, fun _ => 0, fun i => by simp [Slice.Lifts], by simp, by simp⟩
lemma Lo.sum {ι ψ} (s : Finset ι) {q : ι → _} {e : ι → ℝ} (a : ∀ i ∈ s, Lo ψ (q i) (e i)) : Lo ψ (fun u => ∑ i ∈ s, q i u) (∑ i ∈ s, e i) := by
  classical
  induction s using Finset.induction with
  --> a : ∀ i ∈ ∅, Lo ψ (q i) (e i)  ⊢ Lo ψ (fun u => ∑ i ∈ ∅, q i u) (∑ i ∈ ∅, e i)
  | empty => exact Lo.zero ψ
  --> i : ι;  hi : i ∉ s;  ih : (∀ i ∈ s, Lo ψ (q i) (e i)) → Lo ψ (fun u => ∑ i ∈ s, q i u) (∑ i ∈ s, e i)
  --> a : ∀ i_1 ∈ insert i s, Lo ψ (q i_1) (e i_1)
  --> ⊢ Lo ψ (fun u => ∑ i ∈ insert i s, q i u) (∑ i ∈ insert i s, e i)
  | insert i s hi ih => simpa only [sum_insert hi] using (a i (by simp)).add (ih fun j hj => a j (by simp [hj]))
lemma spin_sum (F : Fin 10 → ℝ) : ∑ s ∈ range 2, ∑ i with spin 5 i = s, F i = ∑ i, F i := by
  exact sum_fiberwise_of_maps_to (fun i _ => by unfold spin; split_ifs <;> simp) F
lemma Lo.rdm {ψ} (h : St ψ) {f g : Space → ℝ} (hf : Rapid f) (hg : Rapid g) (c : ℝ) : Lo ψ (fun u => c * ((∫ y, f y * u y) * ∫ y, g y * u y)) (c * ∑ s ∈ range 2, spinRdm₁ 5 ψ s f g) := by
  have := h.test
  --> this : Test ψ
  refine ⟨_, _, fun i => ((Slice.one i).lifts_overlaps (ψ := ψ) (f := f) (g := g) (by fun_prop) (by fun_prop) (by fun_prop)).const_mul c, fun _ _ => le_rfl, ?_⟩
  --> ⊢ c * ∑ s ∈ range 2, spinRdm₁ 5 ψ s f g ≤ ∑ i, c * (Slice.one i).rdm ψ f g
  simp only [spinRdm₁, spin_sum, Slice.one_rdm, ← mul_sum, le_rfl]

open Classical in
def tf (f : Space → ℝ) : Fn := if h : Test f then ofTest h else 0
lemma tf_v {f} (h : Test f) : (tf f).v = f := by simp [tf, h]
def Wk (x y : Space) : ℝ := 1 / Phi (‖x - y‖ ^ 2)
def Pair (ψ : Config 10 → ℝ) (χ : Space → ℝ) : ℝ := (∑ i, ∑ j with j ≠ i, ∫ x, Wk (x i) (x j) * (χ (x i) * χ (x j)) ^ 2 * ψ x ^ 2) / 2
def PQ (q : Fn → ℝ) (E : ℝ) : Prop := ∀ ψ, St ψ → ∀ χ : Space → ℝ, Test χ → (∀ x, χ x ^ 2 ≤ 1) → Lo ψ (fun u => q (tf fun x => χ x * u x)) (E - Pair ψ χ)
lemma Wk_pos (h : Rad.Facts) (x y) : 0 < Wk x y := by exact one_div_pos.2 (Phi_pos h (by positivity))
lemma Wk_cont (h : Rad.Facts) {X} [TopologicalSpace X] {f g : X → Space} (a : Continuous f) (b : Continuous g) : Continuous fun x => Wk (f x) (g x) := by
  exact continuous_const.div (by unfold Phi; fun_prop) fun x => (Phi_pos h (by positivity)).ne'
lemma PQ.zero (h : Rad.Facts) : PQ (fun _ => 0) 0 := by
  refine fun ψ _ χ _ _ => (Lo.zero ψ).mono (fun _ _ => le_rfl) (sub_nonpos.2 (div_nonneg ?_ zero_le_two))
  --> ψ : Config 10 → ℝ;  x✝² : St ψ;  χ : Space → ℝ;  x✝¹ : Test χ;  x✝ : ∀ (x : Space), χ x ^ 2 ≤ 1
  --> ⊢ 0 ≤ ∑ i, ∑ j with j ≠ i, ∫ (x : Config 10), Wk (x i) (x j) * (χ (x i) * χ (x j)) ^ 2 * ψ x ^ 2
  exact sum_nonneg fun i _ => sum_nonneg fun j _ => integral_nonneg fun x => by have := Wk_pos h (x i) (x j); /-> i : Fin 10;  x✝¹ : i ∈ univ;  j : Fin 10;  x✝ : j ∈ {j | j ≠ i};  x : Config 10;  this : 0 < Wk (x i) (x j)  ⊢ 0 x ≤ Wk (x i) (x j) * (χ (x i) * χ (x j)) ^ 2 * ψ x ^ 2 -/ positivity
lemma PQ.mono {q E q' E'} (a : PQ q E) (b : ∀ u : Fn, Test u.v → q u ≤ q' u) (c : E' ≤ E) : PQ q' E' := by
  refine fun ψ h χ h1 h2 => (a ψ h χ h1 h2).mono (fun u hu => b _ ?_) (by linarith)
  --> ψ : Config 10 → ℝ;  h : St ψ;  χ : Space → ℝ;  h1 : Test χ;  h2 : ∀ (x : Space), χ x ^ 2 ≤ 1
  --> u : Space → ℝ;  hu : Test u  ⊢ Test (tf fun x => χ x * u x).v
  have : Test fun x => χ x * u x := by fun_prop
  rwa [tf_v this]
lemma PQ.convex {ι} [Fintype ι] {q : ι → Fn → ℝ} {E l : ι → ℝ} (a : ∀ i, PQ (q i) (E i)) (l0 : ∀ i, 0 ≤ l i) (l1 : ∑ i, l i = 1) : PQ (fun u => ∑ i, l i * q i u) (∑ i, l i * E i) := by
  refine fun ψ h χ h1 h2 => (Lo.sum univ fun i _ => (a i ψ h χ h1 h2).mul (l0 i)).mono (fun _ _ => le_rfl) ?_
  --> ψ : Config 10 → ℝ;  h : St ψ;  χ : Space → ℝ;  h1 : Test χ;  h2 : ∀ (x : Space), χ x ^ 2 ≤ 1
  --> ⊢ ∑ i, l i * E i - Pair ψ χ ≤ ∑ i, l i * (E i - Pair ψ χ)
  simp only [mul_sub, sum_sub_distrib, ← sum_mul, l1, one_mul, le_rfl]
lemma cut_rapid {χ : Space → ℝ} (h : Test χ) (f : Fn) : Rapid fun x => χ x * f.v x := by
  have := f.trial.rapid; have : Rapid χ := by fun_prop
  fun_prop
lemma cut_ip {χ u : Space → ℝ} (h : Test χ) (hu : Test u) (f : Fn) : ip f (tf fun x => χ x * u x) = ∫ x, χ x * f.v x * u x := by
  rw [ip_eq, tf_v (by fun_prop)]; congr 1; ext; /-> x✝ : Space  ⊢ f.v x✝ * (χ x✝ * u x✝) = χ x✝ * f.v x✝ * u x✝ -/ ring
lemma cut_le {χ : Space → ℝ} (h : ∀ x, χ x ^ 2 ≤ 1) (f : Fn) : ∫ x, (χ x * f.v x) ^ 2 ≤ ip f f := by
  have := f.trial.rapid
  --> this : Rapid f.v
  rw [ip_eq]
  --> ⊢ ∫ (x : Space), (χ x * f.v x) ^ 2 ≤ ∫ (x : Space), f.v x * f.v x
  refine integral_mono_of_nonneg (.of_forall fun _ => sq_nonneg _) (Rapid.integrable (by fun_prop)) (.of_forall fun x => ?_)
  --> x : Space  ⊢ (fun x => (χ x * f.v x) ^ 2) x ≤ (fun x => f.v x * f.v x) x
  dsimp only; /-> ⊢ (χ x * f.v x) ^ 2 ≤ f.v x * f.v x -/ nlinarith [h x, sq_nonneg (f.v x)]
lemma PQ.sq {ι q E} (a : PQ q E) (s : Finset ι) (f : ι → Fn) : PQ (fun u => q u - ∑ i ∈ s, ip (f i) u ^ 2) (E - 2 * ∑ i ∈ s, ip (f i) (f i)) := by
  intro ψ h χ h1 h2
  --> ψ : Config 10 → ℝ;  h : St ψ;  χ : Space → ℝ;  h1 : Test χ;  h2 : ∀ (x : Space), χ x ^ 2 ≤ 1
  --> ⊢ Lo ψ (fun u => … (tf fun x => χ x * u x)) (E - 2 * ∑ i ∈ s, (ip (f i)) (f i) - Pair ψ χ)
  have this (i : ι) : Lo ψ (fun u => -ip (f i) (tf fun x => χ x * u x) ^ 2) (-(2 * ip (f i) (f i))) := by
    have r := cut_rapid h1 (f i)
    --> r : Rapid fun x => χ x * (f i).v x
    refine (Lo.rdm h r r (-1)).mono (fun u hu => by rw [cut_ip h1 hu]; linarith) ?_
    --> ⊢ -(2 * (ip (f i)) (f i)) ≤ -1 * ∑ s ∈ range 2, spinRdm₁ 5 ψ s (fun x => χ x * (f i).v x) fun x => χ x * (f i).v x
    have t := h.test
    --> t : Test ψ
    have k (s) := spinRdm₁_le s h.pauli (by fun_prop) r
    --> k : ∀ (s : ℕ), (spinRdm₁ 5 ψ s (fun x => χ x * (f i).v x) fun x => χ x * (f i).v x) ≤ (∫ (y : Space), (χ y * (f i).v y) ^ 2) * ∫ (x : Config 10), ψ x ^ 2
    simp only [h.normal] at k
    --> k : ∀ (s : ℕ), … ≤ … * 1
    simp only [sum_range_succ, sum_range_zero]
    --> ⊢ -(2 * (ip (f i)) (f i)) ≤ -1 * ((0 + spinRdm₁ 5 ψ 0 (fun x => χ x * (f i).v x) fun x => χ x * (f i).v x) + spinRdm₁ 5 ψ 1 (fun x => χ x * (f i).v x) fun x => χ x * (f i).v x)
    linarith [k 0, k 1, cut_le h2 (f i)]
  refine ((a ψ h χ h1 h2).add (Lo.sum s fun i _ => this i)).mono (fun u _ => ?_) ?_
  --> u : Space → ℝ;  x✝ : Test u
  --> ⊢ q (tf fun x => χ x * u x) + ∑ i ∈ s, -(ip (f i)) (tf fun x => χ x * u x) ^ 2 ≤ …
  · simp only [sum_neg_distrib]; /-> ⊢ q (tf fun x => χ x * u x) + -∑ x ∈ s, (ip (f x)) (tf fun x => χ x * u x) ^ 2 ≤ q (tf fun x => χ x * u x) - ∑ x ∈ s, (ip (f x)) (tf fun x => χ x * u x) ^ 2 -/ linarith
  --> ⊢ E - 2 * ∑ i ∈ s, (ip (f i)) (f i) - Pair ψ χ ≤ E - Pair ψ χ + ∑ i ∈ s, -(2 * (ip (f i)) (f i))
  · simp only [sum_neg_distrib, ← mul_sum]; /-> ⊢ E - 2 * ∑ i ∈ s, (ip (f i)) (f i) - Pair ψ χ ≤ E - Pair ψ χ + -(2 * ∑ i ∈ s, (ip (f i)) (f i)) -/ linarith

end LB
end
end

-- Module PSos
section
noncomputable section
namespace LB
open QM Real Finset Numerics QM.HermiteGaussian MeasureTheory

def S2 (n : ℕ) (f : ℕ → ℕ → ℝ) : ℝ := ∑ a ∈ range n, ∑ b ∈ range n, f a b
def S4 (n : ℕ) (f : ℕ → ℕ → ℕ → ℕ → ℝ) : ℝ := S2 n fun a b => S2 n (f a b)
lemma c2_aux {n f g} (h : ∀ a < n, ∀ b < n, f a b = g a b) : S2 n f = S2 n g := sumc fun a ha => sumc (h a ha)
lemma c4_aux {n f g} (h : ∀ a < n, ∀ b < n, ∀ c < n, ∀ d < n, f a b c d = g a b c d) : S4 n f = S4 n g := c2_aux fun a ha b hb => c2_aux (h a ha b hb)
lemma s12_aux (n f) : S4 n f = S4 n fun a b c d => f b a c d := by unfold S4; rw [S2, S2]; exact sum_comm
lemma s23_aux (n f) : S4 n f = S4 n fun a b c d => f a c b d := sumc fun _ _ => sum_comm
lemma s34_aux (n f) : S4 n f = S4 n fun a b c d => f a b d c := c2_aux fun _ _ _ _ => sum_comm
lemma add_aux (n) (f g : ℕ → ℕ → ℕ → ℕ → ℝ) : S4 n (fun a b c d => f a b c d + g a b c d) = S4 n f + S4 n g := by simp only [S4, S2, sum_add_distrib]
lemma sub_aux (n) (f g : ℕ → ℕ → ℕ → ℕ → ℝ) : S4 n (fun a b c d => f a b c d - g a b c d) = S4 n f - S4 n g := by simp only [S4, S2, sum_sub_distrib]
lemma mul_aux (n) (t : ℝ) (g : ℕ → ℕ → ℕ → ℕ → ℝ) : S4 n (fun a b c d => t * g a b c d) = t * S4 n g := by simp only [S4, S2, mul_sum]

lemma Z_aux {X} [SeminormedAddCommGroup X] [InnerProductSpace ℝ X] (z k n) (hc : ∀ a < n, ∀ b < n, clsOf z a b < 4) (v : ℕ → ℕ → X) (w : X) :
    0 ≤ (∑ c ∈ range 4, ∑ r ∈ range (sosR z k c), sosB z c r ^ 2) * inner ℝ w w
      + 2 * S2 n (fun a b => (∑ r ∈ range (sosR z k (clsOf z a b)), sosB z (clsOf z a b) r * sosF z k a b r) * inner ℝ w (v a b))
      + S4 n fun a b c d => sosZ z k a b c d * inner ℝ (v a b) (v c d) := by
  let I := range n ×ˢ range n
  have E (f) : S2 n f = ∑ p ∈ I, f p.1 p.2 := (sum_product' ..).symm
  have C (p) (hp : p ∈ I) : clsOf z p.1 p.2 ∈ range 4 := by simp [I] at hp ⊢; /-> hp : p.1 < n ∧ p.2 < n  ⊢ clsOf z p.1 p.2 < 4 -/ exact hc _ hp.1 _ hp.2
  let F (c r) (p : ℕ × ℕ) := if clsOf z p.1 p.2 = c then sosF z k p.1 p.2 r else 0
  have G (g : ℕ → ℕ → ℕ × ℕ → ℝ) : ∑ c ∈ range 4, ∑ r ∈ range (sosR z k c), ∑ p ∈ I, F c r p * g c r p = ∑ p ∈ I, ∑ r ∈ range (sosR z k (clsOf z p.1 p.2)), sosF z k p.1 p.2 r * g (clsOf z p.1 p.2) r p := by
    rw [sumc fun c _ => sum_comm, sum_comm]
    --> ⊢ ∑ y ∈ I, ∑ x ∈ range 4, ∑ x_1 ∈ range (sosR z k x), F x x_1 y * g x x_1 y = …
    refine sum_congr rfl fun p hp => ?_
    --> p : ℕ × ℕ;  hp : p ∈ I  ⊢ ∑ x ∈ range 4, ∑ x_1 ∈ range (sosR z k x), F x x_1 p * g x x_1 p = …
    rw [sum_eq_single_of_mem _ (C p hp)]
    --> ⊢ ∑ x ∈ range (sosR z k (clsOf z p.1 p.2)), F (clsOf z p.1 p.2) x p * g (clsOf z p.1 p.2) x p = …
    · simp [F]
    --> ⊢ ∀ b ∈ range 4, b ≠ clsOf z p.1 p.2 → ∑ x ∈ range (sosR z k b), F b x p * g b x p = 0
    · intro c _ h; /-> c : ℕ;  a✝ : c ∈ range 4;  h : c ≠ clsOf z p.1 p.2  ⊢ ∑ x ∈ range (sosR z k c), F c x p * g c x p = 0 -/ simp [F, h.symm]
  have A (c r) : 0 ≤ sosB z c r ^ 2 * inner ℝ w w + ∑ p ∈ I, F c r p * (2 * sosB z c r * inner ℝ w (v p.1 p.2) + ∑ q ∈ I, F c r q * inner ℝ (v p.1 p.2) (v q.1 q.2)) := by
    refine (real_inner_self_nonneg (x := sosB z c r • w + ∑ p ∈ I, F c r p • v p.1 p.2)).trans_eq ?_
    --> ⊢ inner ℝ (sosB z c r • w + ∑ p ∈ I, F c r p • v p.1 p.2) (sosB z c r • w + ∑ p ∈ I, F c r p • v p.1 p.2) = …
    rw [real_inner_add_add_self, sum_inner, inner_sum, mul_sum, add_assoc, ← sum_add_distrib]
    --> ⊢ inner ℝ (sosB z c r • w) (sosB z c r • w) + ∑ x ∈ I, (2 * inner ℝ (sosB z c r • w) (F c r x • v x.1 x.2) + inner ℝ (F c r x • v x.1 x.2) (∑ p ∈ I, F c r p • v p.1 p.2)) = …
    congr 1
    --> ⊢ inner ℝ (sosB z c r • w) (sosB z c r • w) = sosB z c r ^ 2 * inner ℝ w w
    · rw [real_inner_smul_left, real_inner_smul_right]; /-> ⊢ sosB z c r * (sosB z c r * inner ℝ w w) = sosB z c r ^ 2 * inner ℝ w w -/ ring
    --> ⊢ ∑ x ∈ I, (2 * inner ℝ (sosB z c r • w) (F c r x • v x.1 x.2) + inner ℝ (F c r x • v x.1 x.2) (∑ p ∈ I, F c r p • v p.1 p.2)) = ∑ p ∈ I, F c r p * (2 * sosB z c r * inner ℝ w (v p.1 p.2) + ∑ q ∈ I, F c r q * inner ℝ (v p.1 p.2) (v q.1 q.2))
    · refine sum_congr rfl fun p _ => ?_
      --> p : ℕ × ℕ;  x✝ : p ∈ I
      --> ⊢ 2 * inner ℝ (sosB z c r • w) (F c r p • v p.1 p.2) + inner ℝ (F c r p • v p.1 p.2) (∑ p ∈ I, F c r p • v p.1 p.2) = …
      rw [real_inner_smul_left, real_inner_smul_left]
      --> ⊢ 2 * (sosB z c r * inner ℝ w (F c r p • v p.1 p.2)) + F c r p * inner ℝ (v p.1 p.2) (∑ p ∈ I, F c r p • v p.1 p.2) = …
      simp only [inner_sum, real_inner_smul_right]; /-> ⊢ 2 * (sosB z c r * (F c r p * inner ℝ w (v p.1 p.2))) + F c r p * ∑ x ∈ I, F c r x * inner ℝ (v p.1 p.2) (v x.1 x.2) = F c r p * (… + ∑ x ∈ I, F c r x * inner ℝ (v p.1 p.2) (v x.1 x.2)) -/ ring
  have B := sum_nonneg fun c (_ : c ∈ range 4) => sum_nonneg fun r (_ : r ∈ range (sosR z k c)) => A c r
  --> B : 0 ≤ ∑ i ∈ range 4, ∑ i_1 ∈ range (sosR z k i), (sosB z i i_1 ^ 2 * inner ℝ w w + ∑ p ∈ I, F i i_1 p * (2 * sosB z i i_1 * inner ℝ w (v p.1 p.2) + ∑ q ∈ I, F i i_1 q * inner ℝ (v p.1 p.2) (v q.1 q.2)))
  simp only [sum_add_distrib, ← sum_mul] at B
  --> B : 0 ≤ (∑ i ∈ range 4, ∑ i_1 ∈ range (sosR z k i), sosB z i i_1 ^ 2) * inner ℝ w w + ∑ x ∈ range 4, ∑ x_1 ∈ range (sosR z k x), ∑ p ∈ I, F x x_1 p * (2 * sosB z x x_1 * inner ℝ w (v p.1 p.2) + ∑ q ∈ I, F x x_1 q * inner ℝ (v p.1 p.2) (v q.1 q.2))
  rw [G] at B
  --> B : 0 ≤ … + ∑ p ∈ I, ∑ r ∈ range (sosR z k (clsOf z p.1 p.2)), sosF z k p.1 p.2 r * (2 * sosB z (clsOf z p.1 p.2) r * inner ℝ w (v p.1 p.2) + ∑ q ∈ I, F (clsOf z p.1 p.2) r q * inner ℝ (v p.1 p.2) (v q.1 q.2))
  refine B.trans ?_
  --> ⊢ (∑ i ∈ range 4, ∑ i_1 ∈ range (sosR z k i), sosB z i i_1 ^ 2) * inner ℝ w w + ∑ p ∈ I, ∑ r ∈ range (sosR z k (clsOf z p.1 p.2)), sosF z k p.1 p.2 r * (2 * sosB z (clsOf z p.1 p.2) r * inner ℝ w (v p.1 p.2) + ∑ q ∈ I, F (clsOf z p.1 p.2) r q * inner ℝ (v p.1 p.2) (v q.1 q.2)) ≤ …
  simp only [S4, E]
  --> ⊢ … ≤ … + 2 * ∑ p ∈ I, (∑ r ∈ range (sosR z k (clsOf z p.1 p.2)), sosB z (clsOf z p.1 p.2) r * sosF z k p.1 p.2 r) * inner ℝ w (v p.1 p.2) + ∑ p ∈ I, ∑ p_1 ∈ I, sosZ z k p.1 p.2 p_1.1 p_1.2 * inner ℝ (v p.1 p.2) (v p_1.1 p_1.2)
  rw [add_assoc, mul_sum _ _ 2, ← sum_add_distrib]
  --> ⊢ … ≤ … + ∑ x ∈ I, (2 * ((∑ r ∈ range (sosR z k (clsOf z x.1 x.2)), sosB z (clsOf z x.1 x.2) r * sosF z k x.1 x.2 r) * inner ℝ w (v x.1 x.2)) + ∑ p ∈ I, sosZ z k x.1 x.2 p.1 p.2 * inner ℝ (v x.1 x.2) (v p.1 p.2))
  refine add_le_add le_rfl (sum_le_sum fun p _ => ?_)
  --> p : ℕ × ℕ;  x✝ : p ∈ I
  --> ⊢ … ≤ 2 * ((∑ r ∈ range (sosR z k (clsOf z p.1 p.2)), sosB z (clsOf z p.1 p.2) r * sosF z k p.1 p.2 r) * inner ℝ w (v p.1 p.2)) + ∑ p_1 ∈ I, sosZ z k p.1 p.2 p_1.1 p_1.2 * inner ℝ (v p.1 p.2) (v p_1.1 p_1.2)
  simp only [mul_add, sum_add_distrib]
  --> ⊢ ∑ x ∈ range (sosR z k (clsOf z p.1 p.2)), sosF z k p.1 p.2 x * (2 * sosB z (clsOf z p.1 p.2) x * inner ℝ w (v p.1 p.2)) + ∑ x ∈ range (sosR z k (clsOf z p.1 p.2)), sosF z k p.1 p.2 x * ∑ q ∈ I, F (clsOf z p.1 p.2) x q * inner ℝ (v p.1 p.2) (v q.1 q.2) ≤ …
  refine add_le_add (le_of_eq ?_) ?_
  --> ⊢ ∑ x ∈ range (sosR z k (clsOf z p.1 p.2)), sosF z k p.1 p.2 x * (2 * sosB z (clsOf z p.1 p.2) x * inner ℝ w (v p.1 p.2)) = 2 * ((∑ r ∈ range (sosR z k (clsOf z p.1 p.2)), sosB z (clsOf z p.1 p.2) r * sosF z k p.1 p.2 r) * inner ℝ w (v p.1 p.2))
  · rw [sum_mul, mul_sum]; /-> ⊢ … = ∑ i ∈ range (sosR z k (clsOf z p.1 p.2)), 2 * (sosB z (clsOf z p.1 p.2) i * sosF z k p.1 p.2 i * inner ℝ w (v p.1 p.2)) -/ exact sumc fun _ _ => by ring
  --> ⊢ ∑ x ∈ range (sosR z k (clsOf z p.1 p.2)), sosF z k p.1 p.2 x * ∑ q ∈ I, F (clsOf z p.1 p.2) x q * inner ℝ (v p.1 p.2) (v q.1 q.2) ≤ ∑ p_1 ∈ I, sosZ z k p.1 p.2 p_1.1 p_1.2 * inner ℝ (v p.1 p.2) (v p_1.1 p_1.2)
  simp only [mul_sum]; rw [sum_comm]
  --> ⊢ ∑ y ∈ I, ∑ x ∈ range (sosR z k (clsOf z p.1 p.2)), sosF z k p.1 p.2 x * (F (clsOf z p.1 p.2) x y * inner ℝ (v p.1 p.2) (v y.1 y.2)) ≤ …
  refine sum_le_sum fun q _ => ?_
  --> q : ℕ × ℕ;  x✝ : q ∈ I
  --> ⊢ ∑ x ∈ range (sosR z k (clsOf z p.1 p.2)), sosF z k p.1 p.2 x * (F (clsOf z p.1 p.2) x q * inner ℝ (v p.1 p.2) (v q.1 q.2)) ≤ sosZ z k p.1 p.2 q.1 q.2 * inner ℝ (v p.1 p.2) (v q.1 q.2)
  rw [sosZ, add_mul]
  --> ⊢ … ≤ (if clsOf z p.1 p.2 = clsOf z q.1 q.2 then ∑ r ∈ range (sosR z k (clsOf z p.1 p.2)), sosF z k p.1 p.2 r * sosF z k q.1 q.2 r else 0) * inner ℝ (v p.1 p.2) (v q.1 q.2) + (if p.1 = q.1 ∧ p.2 = q.2 then |sosD z k p.1 p.2| else 0) * inner ℝ (v p.1 p.2) (v q.1 q.2)
  refine le_add_of_le_of_nonneg (le_of_eq ?_) ?_
  --> ⊢ ∑ x ∈ range (sosR z k (clsOf z p.1 p.2)), sosF z k p.1 p.2 x * (F (clsOf z p.1 p.2) x q * inner ℝ (v p.1 p.2) (v q.1 q.2)) = (if clsOf z p.1 p.2 = clsOf z q.1 q.2 then ∑ r ∈ range (sosR z k (clsOf z p.1 p.2)), sosF z k p.1 p.2 r * sosF z k q.1 q.2 r else 0) * inner ℝ (v p.1 p.2) (v q.1 q.2)
  · by_cases e : clsOf z p.1 p.2 = clsOf z q.1 q.2
    --> e : clsOf z p.1 p.2 = clsOf z q.1 q.2
    · simp [F, e, sum_mul, mul_assoc]
    --> e : ¬clsOf z p.1 p.2 = clsOf z q.1 q.2
    · simp [F, e, Ne.symm e]
  --> ⊢ 0 ≤ (if p.1 = q.1 ∧ p.2 = q.2 then |sosD z k p.1 p.2| else 0) * inner ℝ (v p.1 p.2) (v q.1 q.2)
  · split_ifs with e
    --> e : p.1 = q.1 ∧ p.2 = q.2  ⊢ 0 ≤ |sosD z k p.1 p.2| * inner ℝ (v p.1 p.2) (v q.1 q.2)
    · rw [e.1, e.2]; /-> ⊢ 0 ≤ |sosD z k q.1 q.2| * inner ℝ (v q.1 q.2) (v q.1 q.2) -/ exact mul_nonneg (abs_nonneg _) real_inner_self_nonneg
    --> e : ¬(p.1 = q.1 ∧ p.2 = q.2)  ⊢ 0 ≤ 0 * inner ℝ (v p.1 p.2) (v q.1 q.2)
    · simp

def g1_aux {σ k} (m : SpinOrbitals σ k) (a b : ℕ) : ℝ := ∑ s ∈ range 2, m.γ (2 * a + s) (2 * b + s)
def g2_aux {σ k} (m : SpinOrbitals σ k) (a b c d : ℕ) : ℝ := ∑ s ∈ range 2, ∑ t ∈ range 2, m.Γ (2 * a + s) (2 * b + t) (2 * c + s) (2 * d + t)

lemma alg_aux {σ k} (m : SpinOrbitals σ k) (z) (hc : ∀ a < orbN z, ∀ b < orbN z, clsOf z a b < 4) :
    2 * (sosC z + S2 (orbN z) fun a b => sosN z a b * g1_aux m a b) ≤ S4 (orbN z) fun a b c d => (sosM z a b c d + sosM z b a d c) * g2_aux m a b c d := by
  have dl (a b s t : ℕ) (hs : s < 2) (ht : t < 2) : SpinOrbitals.δ (2 * a + s) (2 * b + t) = if s = t then kron a b else 0 := by
    unfold SpinOrbitals.δ kron; /-> ⊢ (if 2 * a + s = 2 * b + t then 1 else 0) = if s = t then ↑(if a = b then 1 else 0) else 0 -/ split_ifs <;> first | omega | rfl | simp
  have s2 {M : Type} [AddCommMonoid M] (f : ℕ → M) : ∑ s ∈ range 2, f s = f 0 + f 1 := by simp [sum_range_succ]
  have gs (a b) : g1_aux m a b = g1_aux m b a := sumc fun _ _ => m.γ_comm _ _
  let q (s t a b) := m.c (2 * a + s) (m.c (2 * b + t) m.Ψ)
  let g (s t a b) := m.c (2 * b + t) (m.a (2 * a + s) m.Ψ)
  have Z0 (k) (v : ℕ → ℕ → Fock) : 0 ≤ S4 (orbN z) fun a b c d => sosZ z k a b c d * inner ℝ (v a b) (v c d) := by
    simpa only [inner_zero_left, mul_zero, S2.eq_1 _ (fun _ _ => 0), sum_const_zero, zero_add] using Z_aux z k _ hc v 0
  have eQ (a b c d) : inner ℝ (q 0 0 a b) (q 0 0 c d) + inner ℝ (q 0 1 a b) (q 0 1 c d) + inner ℝ (q 1 0 a b) (q 1 0 c d) + inner ℝ (q 1 1 a b) (q 1 1 c d) =
      4 * (kron a c * kron b d) - 2 * (kron a d * kron b c) - 2 * (kron a c * g1_aux m b d) - 2 * (kron b d * g1_aux m a c) + kron a d * g1_aux m b c + kron b c * g1_aux m a d + g2_aux m a b c d := by
    rw [gs b d, gs a c, gs b c, gs a d, show g2_aux m a b c d = g2_aux m c d a b from sumc fun _ _ => sumc fun _ _ => m.Γ_comm _ _ _ _]
    --> ⊢ … = … - 2 * (kron a c * g1_aux m d b) - 2 * (kron b d * g1_aux m c a) + kron a d * g1_aux m c b + kron b c * g1_aux m d a + g2_aux m c d a b
    simp (disch := omega) only [q, SpinOrbitals.Q, dl, g1_aux, g2_aux, s2, if_true, zero_ne_one, one_ne_zero, if_false]; ring
  have sw (a b c d) : g2_aux m a d b c = -∑ s ∈ range 2, ∑ t ∈ range 2, m.Γ (2 * a + s) (2 * d + t) (2 * c + t) (2 * b + s) := by
    simp only [← sum_neg_distrib]; /-> ⊢ g2_aux m a d b c = ∑ x ∈ range 2, ∑ x_1 ∈ range 2, -m.Γ (2 * a + x) (2 * d + x_1) (2 * c + x_1) (2 * b + x) -/ exact sumc fun _ _ => sumc fun _ _ => m.Γ_swap_right _ _ _ _
  have eS (a b c d) : inner ℝ (g 0 0 a b + g 1 1 a b) (g 0 0 c d + g 1 1 c d) = kron b d * g1_aux m a c + g2_aux m a d b c := by
    rw [sw]
    --> ⊢ … = kron b d * g1_aux m a c + -∑ s ∈ range 2, ∑ t ∈ range 2, m.Γ (2 * a + s) (2 * d + t) (2 * c + t) (2 * b + s)
    simp (disch := omega) only [g, inner_add_left, inner_add_right, SpinOrbitals.G, dl, g1_aux, s2, if_true, zero_ne_one, one_ne_zero, if_false]; ring
  have eT (a b c d) : inner ℝ (g 0 0 a b - g 1 1 a b) (g 0 0 c d - g 1 1 c d) + ((inner ℝ (g 0 1 a b) (g 0 1 c d) + inner ℝ (g 1 0 a b) (g 1 0 c d)) + (inner ℝ (g 0 1 a b) (g 0 1 c d) + inner ℝ (g 1 0 a b) (g 1 0 c d))) = 3 * (kron b d * g1_aux m a c) - g2_aux m a d b c - 2 * g2_aux m a d c b := by
    rw [sw a b c d]
    --> ⊢ … = 3 * (kron b d * g1_aux m a c) - -∑ s ∈ range 2, ∑ t ∈ range 2, m.Γ (2 * a + s) (2 * d + t) (2 * c + t) (2 * b + s) - 2 * g2_aux m a d c b
    simp (disch := omega) only [g, inner_sub_left, inner_sub_right, SpinOrbitals.G, dl, g1_aux, g2_aux, s2, if_true, zero_ne_one, one_ne_zero, if_false]; ring
  have eW (a b) : inner ℝ m.Ψ (g 0 0 a b + g 1 1 a b) = g1_aux m a b := by
    rw [gs]; /-> ⊢ inner ℝ m.Ψ (g 0 0 a b + g 1 1 a b) = g1_aux m b a -/ simp only [g, inner_add_right, SpinOrbitals.adjoint', g1_aux, s2, SpinOrbitals.γ]
  have pQ := add_nonneg (add_nonneg (add_nonneg (Z0 0 (q 0 0)) (Z0 0 (q 0 1))) (Z0 0 (q 1 0))) (Z0 0 (q 1 1))
  --> pQ : 0 ≤ (((S4 (orbN z) fun a b c d => sosZ z 0 a b c d * inner ℝ (q 0 0 a b) (q 0 0 c d)) + S4 (orbN z) fun a b c d => sosZ z 0 a b c d * inner ℝ (q 0 1 a b) (q 0 1 c d)) + S4 (orbN z) fun a b c d => sosZ z 0 a b c d * inner ℝ (q 1 0 a b) (q 1 0 c d)) + S4 (orbN z) fun a b c d => sosZ z 0 a b c d * inner ℝ (q 1 1 a b) (q 1 1 c d)
  have p1 := add_nonneg (Z0 2 (g 0 1)) (Z0 2 (g 1 0))
  --> p1 : 0 ≤ (S4 (orbN z) fun a b c d => sosZ z 2 a b c d * inner ℝ (g 0 1 a b) (g 0 1 c d)) + S4 (orbN z) fun a b c d => sosZ z 2 a b c d * inner ℝ (g 1 0 a b) (g 1 0 c d)
  have pT := add_nonneg (Z0 2 fun a b => g 0 0 a b - g 1 1 a b) (add_nonneg p1 p1)
  have pS := Z_aux z 1 _ hc (fun a b => g 0 0 a b + g 1 1 a b) m.Ψ
  --> pS : 0 ≤ ((∑ c ∈ range 4, ∑ r ∈ range (sosR z 1 c), sosB z c r ^ 2) * inner ℝ m.Ψ m.Ψ + 2 * S2 (orbN z) fun a b => (∑ r ∈ range (sosR z 1 (clsOf z a b)), sosB z (clsOf z a b) r * sosF z 1 a b r) * inner ℝ m.Ψ (g 0 0 a b + g 1 1 a b)) + S4 (orbN z) fun a b c d => sosZ z 1 a b c d * inner ℝ (g 0 0 a b + g 1 1 a b) (g 0 0 c d + g 1 1 c d)
  simp only [← add_aux, ← mul_add, eQ, eT] at pQ pT
  --> pQ : 0 ≤ S4 (orbN z) fun a b c d => sosZ z 0 a b c d * (4 * (kron a c * kron b d) - 2 * (kron a d * kron b c) - 2 * (kron a c * g1_aux m b d) - 2 * (kron b d * g1_aux m a c) + kron a d * g1_aux m b c + kron b c * g1_aux m a d + g2_aux m a b c d)
  --> pT : 0 ≤ S4 (orbN z) fun a b c d => sosZ z 2 a b c d * (3 * (kron b d * g1_aux m a c) - g2_aux m a d b c - 2 * g2_aux m a d c b)
  simp only [eS, eW, m.normal] at pS
  --> pS : 0 ≤ (… * 1 + 2 * S2 (orbN z) fun a b => … * g1_aux m a b) + S4 (orbN z) fun a b c d => sosZ z 1 a b c d * (kron b d * g1_aux m a c + g2_aux m a d b c)
  have G2 (a b c d) : g2_aux m b a d c = g2_aux m a b c d := by
    unfold g2_aux; rw [sum_comm]; /-> ⊢ ∑ y ∈ range 2, ∑ x ∈ range 2, m.Γ (2 * b + x) (2 * a + y) (2 * d + x) (2 * c + y) = ∑ s ∈ range 2, ∑ t ∈ range 2, m.Γ (2 * a + s) (2 * b + t) (2 * c + s) (2 * d + t) -/ exact sumc fun _ _ => sumc fun _ _ => by rw [m.Γ_swap_left, m.Γ_swap_right, neg_neg]
  clear eQ eT eS eW p1 Z0 sw
  generalize g1_aux m = γ at *
  --> γ : ℕ → ℕ → ℝ;  gs : ∀ (a b : ℕ), γ a b = γ b a
  --> pQ : 0 ≤ S4 (orbN z) fun a b c d => sosZ z 0 a b c d * (… - 2 * (kron a c * γ b d) - 2 * (kron b d * γ a c) + kron a d * γ b c + kron b c * γ a d + g2_aux m a b c d)
  --> pT : 0 ≤ S4 (orbN z) fun a b c d => sosZ z 2 a b c d * (3 * (kron b d * γ a c) - g2_aux m a d b c - 2 * g2_aux m a d c b)
  --> pS : 0 ≤ (… + 2 * S2 (orbN z) fun a b => … * γ a b) + S4 (orbN z) fun a b c d => sosZ z 1 a b c d * (kron b d * γ a c + g2_aux m a d b c)
  --> ⊢ 2 * (sosC z + S2 (orbN z) fun a b => sosN z a b * γ a b) ≤ …
  generalize g2_aux m = Γ at *
  --> Γ : ℕ → ℕ → ℕ → ℕ → ℝ;  G2 : ∀ (a b c d : ℕ), Γ b a d c = Γ a b c d
  --> pQ : 0 ≤ S4 (orbN z) fun a b c d => sosZ z 0 a b c d * (… + Γ a b c d)
  --> pT : 0 ≤ S4 (orbN z) fun a b c d => sosZ z 2 a b c d * (3 * (kron b d * γ a c) - Γ a d b c - 2 * Γ a d c b)
  --> pS : 0 ≤ … + S4 (orbN z) fun a b c d => sosZ z 1 a b c d * (kron b d * γ a c + Γ a d b c)
  --> ⊢ … ≤ S4 (orbN z) fun a b c d => (sosM z a b c d + sosM z b a d c) * Γ a b c d
  simp only [mul_add, mul_sub, mul_left_comm _ (2 : ℝ), mul_left_comm _ (3 : ℝ), mul_left_comm _ (4 : ℝ), add_aux, sub_aux, mul_aux] at pQ pS pT
  --> pS : 0 ≤ … + ((S4 (orbN z) fun a b c d => sosZ z 1 a b c d * (kron b d * γ a c)) + S4 (orbN z) fun a b c d => sosZ z 1 a b c d * Γ a d b c)
  --> pT : 0 ≤ ((3 * S4 (orbN z) fun a b c d => sosZ z 2 a b c d * (kron b d * γ a c)) - S4 (orbN z) fun a b c d => sosZ z 2 a b c d * Γ a d b c) - 2 * S4 (orbN z) fun a b c d => sosZ z 2 a b c d * Γ a d c b
  have r1 : S4 (orbN z) (fun a b c d => sosM z b a d c * Γ a b c d) = S4 (orbN z) fun a b c d => sosM z a b c d * Γ a b c d := by
    rw [s12_aux, s34_aux]; /-> ⊢ (S4 (orbN z) fun a b c d => sosM z a b c d * Γ b a d c) = … -/ exact c4_aux fun _ _ _ _ _ _ _ _ => by rw [G2]
  have r2 (k) : S4 (orbN z) (fun a b c d => sosZ z k a b c d * Γ a d b c) = S4 (orbN z) fun a b c d => sosZ z k a c d b * Γ a b c d := by
    rw [s34_aux, s23_aux]
  have r3 (k) : S4 (orbN z) (fun a b c d => sosZ z k a b c d * Γ a d c b) = S4 (orbN z) fun a b c d => sosZ z k a d c b * Γ a b c d := by
    rw [s34_aux, s23_aux, s34_aux]
  have r4 : 3 * S4 (orbN z) (fun a b c d => sosM z a b c d * Γ a b c d) = 3 * S4 (orbN z) (fun a b c d => sosZ z 0 a b c d * Γ a b c d) + 3 * S4 (orbN z) (fun a b c d => sosZ z 1 a b c d * Γ a d b c) - 2 * S4 (orbN z) (fun a b c d => sosZ z 2 a b c d * Γ a d c b) - S4 (orbN z) (fun a b c d => sosZ z 2 a b c d * Γ a d b c) := by
    rw [r2, r2, r3]; simp only [← mul_aux, ← add_aux, ← sub_aux]
    --> ⊢ (S4 (orbN z) fun a b c d => 3 * (sosM z a b c d * Γ a b c d)) = S4 (orbN z) fun a b c d => 3 * (sosZ z 0 a b c d * Γ a b c d) + 3 * (sosZ z 1 a c d b * Γ a b c d) - 2 * (sosZ z 2 a d c b * Γ a b c d) - sosZ z 2 a c d b * Γ a b c d
    exact c4_aux fun _ _ _ _ _ _ _ _ => by unfold sosM; ring
  have r5 : -sosC z = 4 * S4 (orbN z) (fun a b c d => sosZ z 0 a b c d * (kron a c * kron b d)) - 2 * S4 (orbN z) (fun a b c d => sosZ z 0 a b c d * (kron a d * kron b c)) + ∑ c ∈ range 4, ∑ r ∈ range (sosR z 1 c), sosB z c r ^ 2 := by
    rw [sosC, neg_neg, ← mul_aux, ← mul_aux, ← sub_aux]; congr 1
    --> ⊢ ∑ a ∈ range (orbN z), ∑ b ∈ range (orbN z), (4 * sosZ z 0 a b a b - 2 * sosZ z 0 a b b a) = S4 (orbN z) fun a b c d => 4 * (sosZ z 0 a b c d * (kron a c * kron b d)) - 2 * (sosZ z 0 a b c d * (kron a d * kron b c))
    exact c2_aux fun a ha b hb => by simp [S2, kron, ha, hb]
  let T (f : ℕ → ℕ → ℕ → ℝ) := ∑ a ∈ range (orbN z), ∑ b ∈ range (orbN z), ∑ c ∈ range (orbN z), f a b c
  have t12 (f) : T f = T fun a b c => f b a c := sum_comm
  have t23 (f) : T f = T fun a b c => f a c b := sumc fun _ _ => sum_comm
  have n1 : S4 (orbN z) (fun a b c d => sosZ z 0 a b c d * (kron a c * γ b d)) = T fun a b c => sosZ z 0 c a c b * γ a b := by
    rw [t23, t12]; /-> ⊢ (S4 (orbN z) fun a b c d => sosZ z 0 a b c d * (kron a c * γ b d)) = T fun a b c => sosZ z 0 a b a c * γ b c -/ exact c2_aux fun a ha b hb => by simp [S2, kron, ha, hb]
  have n2 (k) : S4 (orbN z) (fun a b c d => sosZ z k a b c d * (kron b d * γ a c)) = T fun a b c => sosZ z k a c b c * γ a b := by
    rw [t23]; /-> ⊢ (S4 (orbN z) fun a b c d => sosZ z k a b c d * (kron b d * γ a c)) = T fun a b c => sosZ z k a b c b * γ a c -/ exact c2_aux fun a ha b hb => by simp [S2, kron, ha, hb]
  have n3 : S4 (orbN z) (fun a b c d => sosZ z 0 a b c d * (kron a d * γ b c)) = T fun a b c => sosZ z 0 c a b c * γ a b := by
    rw [t23, t12]; /-> ⊢ (S4 (orbN z) fun a b c d => sosZ z 0 a b c d * (kron a d * γ b c)) = T fun a b c => sosZ z 0 a b c a * γ b c -/ exact c2_aux fun a ha b hb => by simp [S2, kron, ha, hb]
  have n4 : S4 (orbN z) (fun a b c d => sosZ z 0 a b c d * (kron b c * γ a d)) = T fun a b c => sosZ z 0 a c c b * γ a b := by
    rw [t23]; /-> ⊢ (S4 (orbN z) fun a b c d => sosZ z 0 a b c d * (kron b c * γ a d)) = T fun a b c => sosZ z 0 a b b c * γ a c -/ exact c2_aux fun a ha b hb => by simp [S2, kron, ha, hb]
  have r6 : S2 (orbN z) (fun a b => sosN z a b * γ a b) = 2 * T (fun a b c => sosZ z 0 c a c b * γ a b) + 2 * T (fun a b c => sosZ z 0 a c b c * γ a b) - T (fun a b c => sosZ z 0 c a b c * γ a b) - T (fun a b c => sosZ z 0 a c c b * γ a b) - T (fun a b c => sosZ z 1 a c b c * γ a b) - T (fun a b c => sosZ z 2 a c b c * γ a b) - 2 * S2 (orbN z) (fun a b => (∑ r ∈ range (sosR z 1 (clsOf z a b)), sosB z (clsOf z a b) r * sosF z 1 a b r) * γ a b) := by
    simp only [S2, T, mul_sum (range (orbN z)), ← sum_add_distrib, ← sum_sub_distrib]
    refine sumc fun a _ => sumc fun b _ => ?_
    --> a : ℕ;  x✝¹ : a < orbN z;  b : ℕ;  x✝ : b < orbN z
    --> ⊢ sosN z a b * γ a b = ∑ x ∈ range (orbN z), (2 * (sosZ z 0 x a x b * γ a b) + 2 * (sosZ z 0 a x b x * γ a b) - sosZ z 0 x a b x * γ a b - sosZ z 0 a x x b * γ a b - sosZ z 1 a x b x * γ a b - sosZ z 2 a x b x * γ a b) - 2 * (… * γ a b)
    rw [sosN, sub_mul, sum_mul, mul_assoc]; congr 1
    --> ⊢ ∑ i ∈ range (orbN z), (2 * sosZ z 0 i a i b + 2 * sosZ z 0 a i b i - sosZ z 0 i a b i - sosZ z 0 a i i b - sosZ z 1 a i b i - sosZ z 2 a i b i) * γ a b = …
    exact sumc fun _ _ => by ring
  simp only [add_mul, add_aux]
  --> ⊢ … ≤ (S4 (orbN z) fun a b c d => sosM z a b c d * Γ a b c d) + S4 (orbN z) fun a b c d => sosM z b a d c * Γ a b c d
  linarith [n2 0, n2 1, n2 2]

variable (h : FS) (h0 : 0 < phN 0) {s : ℕ} (hs : s < nSl)
include h hs

lemma cls_aux {L : ℕ → ℕ → ℝ} {q : ℝ} (H : ∀ x : ℕ → ℕ → ℝ, 2 * S2 (orbN (slCert s)) (fun a b => x a b * L a b) - S4 (orbN (slCert s)) (fun a b c d => x a b * eri s a b c d * x c d) ≤ q) :
    S4 (orbN (slCert s)) (fun a b c d => L a b * (sosM (slCert s) a b c d + sosM (slCert s) b a d c) * L c d) ≤ q := by
  obtain ⟨hz, O⟩ := h.Q.2.2.1 s hs
  --> hz : slCert s < nCert
  --> O : ∀ a < orbN (slCert s), ∀ b < orbN (slCert s), ∀ c < orbN (slCert s), ∀ d < orbN (slCert s), clsOf (slCert s) a b = clsOf (slCert s) c d ∨ eri s a b c d = 0 ∧ sosM (slCert s) a b c d + sosM (slCert s) b a d c = 0
  have P := h.Q.2.2.2.1 s hs
  --> P : ∀ c < 4, psd (clsN (slCert s) c) fun i j => clG s c j i - ∑ k ∈ range (clsN (slCert s) c), clG s c i k * clMG s c j k
  have A := h.Q.1 _ hz
  --> A : ∀ a < orbN (slCert s), ∀ b < orbN (slCert s), clsOf (slCert s) a b < 4 ∧ clsI (slCert s) a b < clsN (slCert s) (clsOf (slCert s) a b) ∧ clsA (slCert s) (clsOf (slCert s) a b) (clsI (slCert s) a b) = a ∧ clsB (slCert s) (clsOf (slCert s) a b) (clsI (slCert s) a b) = b
  have B := h.Q.2.1 _ hz
  --> B : ∀ c < 4, ∀ i < clsN (slCert s) c, clsA (slCert s) c i < orbN (slCert s) ∧ clsB (slCert s) c i < orbN (slCert s) ∧ clsOf (slCert s) (clsA (slCert s) c i) (clsB (slCert s) c i) = c ∧ clsI (slCert s) (clsA (slCert s) c i) (clsB (slCert s) c i) = i
  set z := slCert s with ez
  --> ⊢ (S4 (orbN z) fun a b c d => L a b * (sosM z a b c d + sosM z b a d c) * L c d) ≤ q
  have R (f) : S2 (orbN z) f = ∑ c ∈ range 4, ∑ i ∈ range (clsN z c), f (clsA z c i) (clsB z c i) := by
    rw [S2, ← sum_product', sum_sigma']
    --> ⊢ ∑ x ∈ range (orbN z) ×ˢ range (orbN z), f x.1 x.2 = ∑ x ∈ (range 4).sigma fun c => range (clsN z c), f (clsA z x.fst x.snd) (clsB z x.fst x.snd)
    symm
    --> ⊢ … = ∑ x ∈ range (orbN z) ×ˢ range (orbN z), f x.1 x.2
    refine sum_bij' (fun p _ => (clsA z p.1 p.2, clsB z p.1 p.2)) (fun p _ => ⟨clsOf z p.1 p.2, clsI z p.1 p.2⟩) ?_ ?_ ?_ ?_ (fun _ _ => rfl) <;> rintro ⟨a, b⟩ hp <;> simp only [mem_sigma, mem_product, mem_range] at hp
    --> a b : ℕ;  hp : a < 4 ∧ b < clsN z a
    --> ⊢ (clsA z ⟨a, b⟩.fst ⟨a, b⟩.snd, clsB z ⟨a, b⟩.fst ⟨a, b⟩.snd) ∈ range (orbN z) ×ˢ range (orbN z)
    · simp [B a hp.1 b hp.2]
    --> a b : ℕ;  hp : a < orbN z ∧ b < orbN z
    --> ⊢ ⟨clsOf z (a, b).1 (a, b).2, clsI z (a, b).1 (a, b).2⟩ ∈ (range 4).sigma fun c => range (clsN z c)
    · simp [A a hp.1 b hp.2]
    --> a b : ℕ;  hp : a < 4 ∧ b < clsN z a
    --> ⊢ ⟨clsOf z (clsA z ⟨a, b⟩.fst ⟨a, b⟩.snd, clsB z ⟨a, b⟩.fst ⟨a, b⟩.snd).1 (clsA z ⟨a, b⟩.fst ⟨a, b⟩.snd, clsB z ⟨a, b⟩.fst ⟨a, b⟩.snd).2, clsI z (clsA z ⟨a, b⟩.fst ⟨a, b⟩.snd, clsB z ⟨a, b⟩.fst ⟨a, b⟩.snd).1 (clsA z ⟨a, b⟩.fst ⟨a, b⟩.snd, clsB z ⟨a, b⟩.fst ⟨a, b⟩.snd).2⟩ = ⟨a, b⟩
    · simp [B a hp.1 b hp.2]
    --> a b : ℕ;  hp : a < orbN z ∧ b < orbN z
    --> ⊢ (clsA z ⟨clsOf z (a, b).1 (a, b).2, clsI z (a, b).1 (a, b).2⟩.fst ⟨clsOf z (a, b).1 (a, b).2, clsI z (a, b).1 (a, b).2⟩.snd, clsB z ⟨clsOf z (a, b).1 (a, b).2, clsI z (a, b).1 (a, b).2⟩.fst ⟨clsOf z (a, b).1 (a, b).2, clsI z (a, b).1 (a, b).2⟩.snd) = (a, b)
    · simp [A a hp.1 b hp.2]
  have K (M : ℕ → ℕ → ℕ → ℕ → ℝ) (hM : ∀ a < orbN z, ∀ b < orbN z, ∀ c < orbN z, ∀ d < orbN z, clsOf z a b ≠ clsOf z c d → M a b c d = 0) (x : ℕ → ℕ → ℝ) :
      S4 (orbN z) (fun a b c d => x a b * M a b c d * x c d) = ∑ c ∈ range 4, quad (clsN z c) (fun i j => M (clsA z c i) (clsB z c i) (clsA z c j) (clsB z c j)) fun i => x (clsA z c i) (clsB z c i) := by
    simp only [S4, R]
    --> ⊢ ∑ c ∈ range 4, ∑ i ∈ range (clsN z c), ∑ c_1 ∈ range 4, ∑ i_1 ∈ range (clsN z c_1), x (clsA z c i) (clsB z c i) * M (clsA z c i) (clsB z c i) (clsA z c_1 i_1) (clsB z c_1 i_1) * x (clsA z c_1 i_1) (clsB z c_1 i_1) = …
    refine sumc fun c hc => sumc fun i hi => sum_eq_single_of_mem c (mem_range.2 hc) fun d hd e => sum_eq_zero fun j hj => ?_
    --> c : ℕ;  hc : c < 4;  i : ℕ;  hi : i < clsN z c;  d : ℕ;  hd : d ∈ range 4;  e : d ≠ c;  j : ℕ
    --> hj : j ∈ range (clsN z d)
    --> ⊢ x (clsA z c i) (clsB z c i) * M (clsA z c i) (clsB z c i) (clsA z d j) (clsB z d j) * x (clsA z d j) (clsB z d j) = 0
    have a := B c hc i hi
    --> a : clsA z c i < orbN z ∧ clsB z c i < orbN z ∧ clsOf z (clsA z c i) (clsB z c i) = c ∧ clsI z (clsA z c i) (clsB z c i) = i
    have b := B d (mem_range.1 hd) j (mem_range.1 hj)
    --> b : clsA z d j < orbN z ∧ clsB z d j < orbN z ∧ clsOf z (clsA z d j) (clsB z d j) = d ∧ clsI z (clsA z d j) (clsB z d j) = j
    rw [hM _ a.1 _ a.2.1 _ b.1 _ b.2.1 (by omega)]; /-> ⊢ x (clsA z c i) (clsB z c i) * 0 * x (clsA z d j) (clsB z d j) = 0 -/ ring
  let Lc (c i) := L (clsA z c i) (clsB z c i)
  let G (c i j) := eri s (clsA z c i) (clsB z c i) (clsA z c j) (clsB z c j)
  have H' (X : ℕ → ℕ → ℝ) : ∑ c ∈ range 4, (2 * dot (clsN z c) (X c) (Lc c) - quad (clsN z c) (G c) (X c)) ≤ q := by
    refine Eq.trans_le ?_ (H fun a b => X (clsOf z a b) (clsI z a b))
    --> ⊢ … = (2 * S2 (orbN z) fun a b => X (clsOf z a b) (clsI z a b) * L a b) - S4 (orbN z) fun a b c d => X (clsOf z a b) (clsI z a b) * eri s a b c d * X (clsOf z c d) (clsI z c d)
    rw [K _ fun a ha b hb c hc d hd e => ((O a ha b hb c hc d hd).resolve_left e).1, R, mul_sum, ← sum_sub_distrib]
    --> ⊢ … = ∑ x ∈ range 4, (2 * ∑ i ∈ range (clsN z x), X (clsOf z (clsA z x i) (clsB z x i)) (clsI z (clsA z x i) (clsB z x i)) * L (clsA z x i) (clsB z x i) - quad (clsN z x) (fun i j => eri s (clsA z x i) (clsB z x i) (clsA z x j) (clsB z x j)) fun i => X (clsOf z (clsA z x i) (clsB z x i)) (clsI z (clsA z x i) (clsB z x i)))
    refine sumc fun c hc => ?_
    --> c : ℕ;  hc : c < 4
    --> ⊢ 2 * dot (clsN z c) (X c) (Lc c) - quad (clsN z c) (G c) (X c) = 2 * ∑ i ∈ range (clsN z c), X (clsOf z (clsA z c i) (clsB z c i)) (clsI z (clsA z c i) (clsB z c i)) * L (clsA z c i) (clsB z c i) - quad (clsN z c) (fun i j => eri s (clsA z c i) (clsB z c i) (clsA z c j) (clsB z c j)) fun i => X (clsOf z (clsA z c i) (clsB z c i)) (clsI z (clsA z c i) (clsB z c i))
    congr 1
    --> ⊢ 2 * dot (clsN z c) (X c) (Lc c) = …
    · congr 1; /-> ⊢ dot (clsN z c) (X c) (Lc c) = … -/ exact sumc fun i hi => by simp only [B c hc i hi, Lc]
    --> ⊢ quad (clsN z c) (G c) (X c) = …
    · exact sumc fun i hi => sumc fun j hj => by simp only [B c hc i hi, B c hc j hj, G]
  have Y (c) (hc : c < 4) : ∃ x, quad (clsN z c) (clM z c) (Lc c) ≤ 2 * dot (clsN z c) x (Lc c) - quad (clsN z c) (G c) x := by
    obtain ⟨r, r0, er⟩ : ∃ r : ℝ, 0 < r ∧ ∀ i j, clG s c j i = G c i j + r * kron i j := by
      refine ⟨_, ?_, fun _ _ => rfl⟩; /-> ⊢ 0 < 1e-9 -/ norm_num
    obtain ⟨x, e, -⟩ := green_kron (n := clsN z c) (L := Lc c) (q := q) er r0 fun x => by
      --> x : ℕ → ℝ  ⊢ 2 * dot (clsN z c) x (Lc c) - quad (clsN z c) (G c) x ≤ q
      have := H' fun d => if d = c then x else 0
      --> this : ∑ c_1 ∈ range 4, (2 * dot (clsN z c_1) (if c_1 = c then x else 0) (Lc c_1) - quad (clsN z c_1) (G c_1) (if c_1 = c then x else 0)) ≤ q
      rwa [sum_eq_single_of_mem c (mem_range.2 hc) (fun d _ e => by simp [e, dot, quad]), if_pos rfl] at this
    --> x : ℕ → ℝ;  e : ∀ i < clsN z c, dot (clsN z c) (fun j => clG s c j i) x = Lc c i
    have p := psd_quad (P c hc) x
    --> p : 0 ≤ quad (clsN z c) (fun i j => clG s c j i - ∑ k ∈ range (clsN z c), clG s c i k * clMG s c j k) x
    have a : quad (clsN z c) (fun i j => clG s c j i) x = dot (clsN z c) x (Lc c) := by
      rw [quad_dot]; /-> ⊢ ∑ i ∈ range (clsN z c), x i * dot (clsN z c) (fun j => clG s c j i) x = dot (clsN z c) x (Lc c) -/ exact sumc fun i hi => by rw [e i hi]
    rw [quad_sub, quad_AB, a, sumc (g := fun k => Lc c k * dot (clsN z c) (clM z c k) (Lc c)), ← quad_dot] at p
    --> p : 0 ≤ dot (clsN z c) x (Lc c) - quad (clsN z c) (clM z c) (Lc c)
    · simp only [er] at a
      --> a : quad (clsN z c) (fun i j => G c i j + r * kron i j) x = dot (clsN z c) x (Lc c)
      rw [quad_add, quad_mul, quad_kron] at a
      --> a : quad (clsN z c) (G c) x + r * ∑ a ∈ range (clsN z c), x a ^ 2 = dot (clsN z c) x (Lc c)
      have : 0 ≤ r * ∑ i ∈ range (clsN z c), x i ^ 2 := by positivity
      exact ⟨x, by linarith⟩
    --> p : 0 ≤ dot (clsN z c) x (Lc c) - ∑ p ∈ range (clsN z c), dot (clsN z c) (fun i => clG s c i p) x * dot (clsN z c) (fun j => clMG s c j p) x
    --> ⊢ ∀ i < clsN z c, dot (clsN z c) (fun i_1 => clG s c i_1 i) x * dot (clsN z c) (fun j => clMG s c j i) x = Lc c i * dot (clsN z c) (clM z c i) (Lc c)
    · intro k hk
      --> k : ℕ;  hk : k < clsN z c
      --> ⊢ dot (clsN z c) (fun i => clG s c i k) x * dot (clsN z c) (fun j => clMG s c j k) x = Lc c k * dot (clsN z c) (clM z c k) (Lc c)
      rw [e k hk]; congr 1
      --> ⊢ dot (clsN z c) (fun j => clMG s c j k) x = dot (clsN z c) (clM z c k) (Lc c)
      refine Eq.trans (b := dot (clsN z c) (fun j => ∑ l ∈ range (clsN z c), clM z c k l * clG s c j l) x) (sumc fun j hj => by simp [clMG, ← ez, hj, hk]) ?_
      --> ⊢ dot (clsN z c) (fun j => ∑ l ∈ range (clsN z c), clM z c k l * clG s c j l) x = dot (clsN z c) (clM z c k) (Lc c)
      rw [dot_sum]; /-> ⊢ ∑ a ∈ range (clsN z c), dot (clsN z c) (fun j => clM z c k a * clG s c j a) x = dot (clsN z c) (clM z c k) (Lc c) -/ exact sumc fun l hl => by rw [dot_mul, e l hl]
  choose! X hX using Y
  --> X : ℕ → ℕ → ℝ
  --> hX : ∀ c < 4, quad (clsN z c) (clM z c) (Lc c) ≤ 2 * dot (clsN z c) (X c) (Lc c) - quad (clsN z c) (G c) (X c)
  rw [K (fun a b c d => sosM z a b c d + sosM z b a d c) fun a ha b hb c hc d hd e => ((O a ha b hb c hc d hd).resolve_left e).2]
  --> ⊢ (∑ c ∈ range 4, quad (clsN z c) (fun i j => sosM z (clsA z c i) (clsB z c i) (clsA z c j) (clsB z c j) + sosM z (clsB z c i) (clsA z c i) (clsB z c j) (clsA z c j)) fun i => L (clsA z c i) (clsB z c i)) ≤ q
  exact (suml hX).trans (H' X)

include h0
lemma pair_aux {U : Config 2 → ℝ} (u1 : Continuous U) (u2 : HasCompactSupport U) :
    S4 (orbN (slCert s)) (fun a b c d => (∫ y, (orb s a).v (y 0) * (orb s b).v (y 1) * U y) * (sosM (slCert s) a b c d + sosM (slCert s) b a d c) * ∫ y, (orb s c).v (y 0) * (orb s d).v (y 1) * U y) ≤ ∫ y, Wk (y 0) (y 1) * U y * U y := by
  refine cls_aux h hs (L := fun a b => ∫ y, (orb s a).v (y 0) * (orb s b).v (y 1) * U y) fun x => ?_
  --> x : ℕ → ℕ → ℝ
  --> ⊢ ((2 * S2 (orbN (slCert s)) fun a b => x a b * ∫ (y : Config 2), …) - S4 (orbN (slCert s)) fun a b c d => x a b * eri s a b c d * x c d) ≤ …
  let F (a b) (y : Config 2) := (orb s a).v (y 0) * (orb s b).v (y 1)
  have i0 {f : Config 2 → ℝ} (c : Continuous f) : Integrable fun y => f y * U y := (c.mul u1).integrable_of_hasCompactSupport u2.mul_left
  have i1 (a b) : Integrable fun y => F a b y * U y := i0 (by have := (orb s a).diff.continuous; have := (orb s b).diff.continuous; /-> a b : ℕ;  this✝ : Continuous (orb s a).v;  this : Continuous (orb s b).v  ⊢ Continuous (F a b) -/ fun_prop)
  have mp := volume_preserving_finTwoArrow Space
  --> mp : MeasurePreserving (⇑MeasurableEquiv.finTwoArrow) volume volume
  have i2 (a b c d) : Integrable fun y : Config 2 => PhK (y 0 - y 1) * (F a b y * F c d y) := by
    refine (mp.integrable_comp_of_integrable (integrable_pair (weight_PhK h0) (rapid_mul (orb s a) (orb s c)) (rapid_mul (orb s b) (orb s d)))).congr (.of_forall fun y => ?_)
    --> y : Fin 2 → Space
    --> ⊢ ((fun z => PhK (z.1 - z.2) * ((orb s a).v z.1 * (orb s c).v z.1 * ((orb s b).v z.2 * (orb s d).v z.2))) ∘ ⇑MeasurableEquiv.finTwoArrow) y = … y
    simp [F]; left; /-> ⊢ (orb s a).v (y 0) * (orb s c).v (y 0) * ((orb s b).v (y 1) * (orb s d).v (y 1)) = (orb s a).v (y 0) * (orb s b).v (y 1) * ((orb s c).v (y 0) * (orb s d).v (y 1)) -/ ring
  have e2 (a b c d) : EI PhK (orb s a) (orb s c) (orb s b) (orb s d) = ∫ y : Config 2, PhK (y 0 - y 1) * (F a b y * F c d y) := by
    rw [EI_prod (weight_PhK h0)]; refine (mp.integral_comp' _).symm.trans ?_
    --> ⊢ ∫ (x : Fin 2 → Space), PhK ((MeasurableEquiv.finTwoArrow x).1 - (MeasurableEquiv.finTwoArrow x).2) * ((orb s a).v (MeasurableEquiv.finTwoArrow x).1 * (orb s c).v (MeasurableEquiv.finTwoArrow x).1 * ((orb s b).v (MeasurableEquiv.finTwoArrow x).2 * (orb s d).v (MeasurableEquiv.finTwoArrow x).2)) = …
    congr 1; ext y; simp [F]; left; /-> y : Fin 2 → Space  ⊢ (orb s a).v (y 0) * (orb s c).v (y 0) * ((orb s b).v (y 1) * (orb s d).v (y 1)) = (orb s a).v (y 0) * (orb s b).v (y 1) * ((orb s c).v (y 0) * (orb s d).v (y 1)) -/ ring
  rw [c4_aux (g := fun a b c d => ∫ y : Config 2, x a b * x c d * (PhK (y 0 - y 1) * (F a b y * F c d y))) fun a ha b hb c hc d hd => by rw [eri_eq h h0 hs ha hb hc hd, e2, integral_const_mul]; /-> a : ℕ;  ha : a < orbN (slCert s);  b : ℕ;  hb : b < orbN (slCert s);  c : ℕ;  hc : c < orbN (slCert s);  d : ℕ;  hd : d < orbN (slCert s)  ⊢ (x a b * ∫ (y : Config 2), PhK (y 0 - y 1) * (F a b y * F c d y)) * x c d = x a b * x c d * ∫ (a_1 : Config 2), PhK (a_1 0 - a_1 1) * (F a b a_1 * F c d a_1) -/ ring]
  --> ⊢ (… - S4 (orbN (slCert s)) fun a b c d => ∫ (y : Config 2), x a b * x c d * (PhK (y 0 - y 1) * (F a b y * F c d y))) ≤ …
  generalize orbN (slCert s) = n
  --> n : ℕ  ⊢ ((2 * S2 n …) - S4 n …) ≤ …
  have S {f : ℕ → ℕ → Config 2 → ℝ} (H : ∀ a b, Integrable (f a b)) : Integrable (fun y => S2 n fun a b => f a b y) ∧ S2 n (fun a b => ∫ y, f a b y) = ∫ y, S2 n fun a b => f a b y := by
    simp only [S2, ← sum_product']
    --> ⊢ Integrable (fun y => ∑ x ∈ range n ×ˢ range n, f x.1 x.2 y) volume ∧ ∑ x ∈ range n ×ˢ range n, ∫ (y : Config 2), f x.1 x.2 y = ∫ (y : Config 2), ∑ x ∈ range n ×ˢ range n, f x.1 x.2 y
    exact ⟨integrable_finset_sum _ fun _ _ => H _ _, (integral_finset_sum _ fun _ _ => H _ _).symm⟩
  have a := S fun a b => (i1 a b).const_mul (x a b)
  --> a : Integrable (fun y => S2 n fun a b => x a b * (F a b y * U y)) volume ∧ (S2 n fun a b => ∫ (y : Config 2), x a b * (F a b y * U y)) = ∫ (y : Config 2), S2 n fun a b => x a b * (F a b y * U y)
  have b (a b) := S fun c d => (i2 a b c d).const_mul (x a b * x c d)
  --> b : ∀ (a b : ℕ), Integrable (fun y => S2 n fun a_1 b_1 => x a b * x a_1 b_1 * (PhK (y 0 - y 1) * (F a b y * F a_1 b_1 y))) volume ∧ (S2 n fun a_1 b_1 => ∫ (y : Config 2), x a b * x a_1 b_1 * (PhK (y 0 - y 1) * (F a b y * F a_1 b_1 y))) = ∫ (y : Config 2), S2 n fun a_1 b_1 => x a b * x a_1 b_1 * (PhK (y 0 - y 1) * (F a b y * F a_1 b_1 y))
  have c := S fun a' b' => (b a' b').1
  --> c : Integrable (fun y => S2 n fun a b => S2 n fun a_1 b_1 => x a b * x a_1 b_1 * (PhK (y 0 - y 1) * (F a b y * F a_1 b_1 y))) volume ∧ (S2 n fun a b => ∫ (y : Config 2), S2 n fun a_1 b_1 => x a b * x a_1 b_1 * (PhK (y 0 - y 1) * (F a b y * F a_1 b_1 y))) = ∫ (y : Config 2), S2 n fun a b => S2 n fun a_1 b_1 => x a b * x a_1 b_1 * (PhK (y 0 - y 1) * (F a b y * F a_1 b_1 y))
  simp only [S4, (b _ _).2]
  --> ⊢ (… - S2 n fun a b => ∫ (y : Config 2), S2 n fun a_1 b_1 => x a b * x a_1 b_1 * (PhK (y 0 - y 1) * (F a b y * F a_1 b_1 y))) ≤ …
  simp only [integral_const_mul] at a
  --> a : … ∧ (S2 n fun a b => x a b * ∫ (a_1 : Config 2), F a b a_1 * U a_1) = …
  rw [c.2, a.2, ← integral_const_mul, ← integral_sub (a.1.const_mul 2) c.1]
  --> ⊢ (∫ (a : Config 2), (2 * S2 n fun a_1 b => x a_1 b * (F a_1 b a * U a)) - S2 n fun a_1 b => S2 n fun a_2 b_1 => x a_1 b * x a_2 b_1 * (PhK (a 0 - a 1) * (F a_1 b a * F a_2 b_1 a))) ≤ …
  refine integral_mono ((a.1.const_mul 2).sub c.1) (i0 ((Wk_cont h.R (by fun_prop) (by fun_prop)).mul u1)) fun y => ?_
  --> y : Config 2
  --> ⊢ ((2 * S2 n fun a b => x a b * (F a b y * U y)) - S2 n fun a b => S2 n fun a_1 b_1 => x a b * x a_1 b_1 * (PhK (y 0 - y 1) * (F a b y * F a_1 b_1 y))) ≤ Wk (y 0) (y 1) * U y * U y
  have p : 0 < PhK (y 0 - y 1) := Phi_pos h.R (by positivity)
  have k (t : ℝ) : 2 * (t * U y) - PhK (y 0 - y 1) * (t * t) ≤ Wk (y 0) (y 1) * U y * U y := by
    rw [Wk, ← PhK, mul_assoc, one_div_mul_eq_div, le_div_iff₀ p]; /-> ⊢ (2 * (t * U y) - PhK (y 0 - y 1) * (t * t)) * PhK (y 0 - y 1) ≤ U y * U y -/ nlinarith [sq_nonneg (U y - PhK (y 0 - y 1) * t)]
  refine Eq.trans_le ?_ (k (S2 n fun a b => x a b * F a b y))
  --> ⊢ … = 2 * ((S2 n fun a b => x a b * F a b y) * U y) - PhK (y 0 - y 1) * ((S2 n fun a b => x a b * F a b y) * S2 n fun a b => x a b * F a b y)
  simp only [S2, ← sum_product']
  rw [sum_mul_sum, sum_mul]; simp only [mul_sum]
  congr 1
  --> ⊢ ∑ i ∈ range n ×ˢ range n, 2 * (x i.1 i.2 * (F i.1 i.2 y * U y)) = ∑ i ∈ range n ×ˢ range n, 2 * (x i.1 i.2 * F i.1 i.2 y * U y)
  · exact sum_congr rfl fun _ _ => by ring
  --> ⊢ ∑ x_1 ∈ range n ×ˢ range n ×ˢ range n ×ˢ range n, x x_1.1 x_1.2.1 * x x_1.2.2.1 x_1.2.2.2 * (PhK (y 0 - y 1) * (F x_1.1 x_1.2.1 y * F x_1.2.2.1 x_1.2.2.2 y)) = ∑ x_1 ∈ range n ×ˢ range n, ∑ i ∈ range n ×ˢ range n, PhK (y 0 - y 1) * (x x_1.1 x_1.2 * F x_1.1 x_1.2 y * (x i.1 i.2 * F i.1 i.2 y))
  · simp only [sum_product]
    --> ⊢ ∑ x_1 ∈ range n, ∑ x_2 ∈ range n, ∑ x_3 ∈ range n, ∑ x_4 ∈ range n, x x_1 x_2 * x x_3 x_4 * (PhK (y 0 - y 1) * (F x_1 x_2 y * F x_3 x_4 y)) = ∑ x_1 ∈ range n, ∑ x_2 ∈ range n, ∑ x_3 ∈ range n, ∑ x_4 ∈ range n, PhK (y 0 - y 1) * (x x_1 x_2 * F x_1 x_2 y * (x x_3 x_4 * F x_3 x_4 y))
    exact sumc fun _ _ => sumc fun _ _ => sumc fun _ _ => sumc fun _ _ => by ring

lemma sos : PQ (fun u => -quad (orbN (slCert s)) (sosN (slCert s)) fun a => ip (orb s a) u) (sosC (slCert s)) := by
  intro ψ st χ c1 c2
  --> ψ : Config 10 → ℝ;  st : St ψ;  χ : Space → ℝ;  c1 : Test χ;  c2 : ∀ (x : Space), χ x ^ 2 ≤ 1
  --> ⊢ Lo ψ (fun u => … (tf fun x => χ x * u x)) (sosC (slCert s) - Pair ψ χ)
  let f (a) (x) := χ x * (orb s a).v x
  have r (a) : Rapid (f a) := cut_rapid c1 _
  have t := st.test
  --> t : Test ψ
  have cc := c1.smooth.continuous
  --> cc : Continuous χ
  have dbl (n) (g : ℕ → ℝ) : ∑ p ∈ range (2 * n), g p = ∑ a ∈ range n, (g (2 * a) + g (2 * a + 1)) := by
    induction n with
    --> ⊢ ∑ p ∈ range (2 * 0), g p = ∑ a ∈ range 0, (g (2 * a) + g (2 * a + 1))
    | zero => rfl
    --> ih : ∑ p ∈ range (2 * n), g p = ∑ a ∈ range n, (g (2 * a) + g (2 * a + 1))
    --> ⊢ ∑ p ∈ range (2 * (n + 1)), g p = ∑ a ∈ range (n + 1), (g (2 * a) + g (2 * a + 1))
    | succ n ih => rw [mul_add, sum_range_succ, sum_range_succ, ih, sum_range_succ]; /-> ⊢ ∑ a ∈ range n, (g (2 * a) + g (2 * a + 1)) + g (2 * n) + g (2 * n + 1) = ∑ x ∈ range n, (g (2 * x) + g (2 * x + 1)) + (g (2 * n) + g (2 * n + 1)) -/ simp only [add_assoc]
  have dv (a s) (h : s < 2) : (2 * a + s) / 2 = a ∧ (2 * a + s) % 2 = s := by omega
  obtain ⟨m, m1, m2⟩ := exists_spinOrbitals (n := 2 * orbN (slCert s)) (· % 2) (f := fun p => f (p / 2)) (by norm_num) st.pauli (by fun_prop) st.normal (fun _ _ => r _) (fun x => by
    --> x : ℕ → ℝ
    have K (x) : 0 ≤ quad (orbN (slCert s)) (fun a b => kron a b - ∫ y, f a y * f b y) x := by
      have w : Weight fun y => χ y * χ y := by fun_prop
      rw [quad_sub, quad_kron, sub_nonneg]
      --> ⊢ quad (orbN (slCert s)) (fun a b => ∫ (y : Space), f a y * f b y) x ≤ ∑ a ∈ range (orbN (slCert s)), x a ^ 2
      refine le_trans ?_ (orb_psd h hs x)
      --> ⊢ … ≤ quad (orbN (slCert s)) (fun a b => (ip (orb s a)) (orb s b)) x
      rw [lc_lc ip fun _ _ _ _ => rfl, lc_lc (wI fun y => χ y * χ y) (g := orb s) (h := orb s) fun _ _ _ _ => by rw [wI_eq w]; congr 1; ext; simp only [f]; /-> x✝³ : x✝⁴ < orbN (slCert s);  x✝¹ : x✝² < orbN (slCert s);  x✝ : Space  ⊢ χ x✝ * (orb s x✝⁴).v x✝ * (χ x✝ * (orb s x✝²).v x✝) = χ x✝ * χ x✝ * ((orb s x✝⁴).v x✝ * (orb s x✝²).v x✝) -/ ring]
      --> ⊢ ((wI fun y => χ y * χ y) (lc (orbN (slCert s)) x (orb s))) (lc (orbN (slCert s)) x (orb s)) ≤ (ip (lc (orbN (slCert s)) x (orb s))) (lc (orbN (slCert s)) x (orb s))
      refine Eq.trans_le ?_ (cut_le c2 _)
      --> ⊢ … = ∫ (x_1 : Space), (χ x_1 * (lc (orbN (slCert s)) x (orb s)).v x_1) ^ 2
      rw [wI_eq w]; congr 1; ext; /-> x✝ : Space  ⊢ χ x✝ * χ x✝ * ((lc (orbN (slCert s)) x (orb s)).v x✝ * (lc (orbN (slCert s)) x (orb s)).v x✝) = (χ x✝ * (lc (orbN (slCert s)) x (orb s)).v x✝) ^ 2 -/ ring
    refine (add_nonneg (K fun a => x (2 * a)) (K fun a => x (2 * a + 1))).trans_eq ?_
    --> ⊢ ((quad (orbN (slCert s)) (fun a b => kron a b - ∫ (y : Space), f a y * f b y) fun a => x (2 * a)) + quad (orbN (slCert s)) (fun a b => kron a b - ∫ (y : Space), f a y * f b y) fun a => x (2 * a + 1)) = …
    simp only [dbl, quad, ← sum_add_distrib]
    refine sumc fun a _ => sumc fun b _ => ?_
    --> a : ℕ;  x✝¹ : a < orbN (slCert s);  b : ℕ;  x✝ : b < orbN (slCert s)  ⊢ (long)
    simp [SpinOrbitals.δ, kron, dv _ 1, show 2 * a ≠ 2 * b + 1 by omega, show 2 * a + 1 ≠ 2 * b by omega])
  --> m : SpinOrbitals (fun x => x % 2) (spinCount 10 5)
  --> m1 : ∀ p < 2 * orbN (slCert s), ∀ q < 2 * orbN (slCert s), p % 2 = q % 2 → m.γ p q = spinRdm₁ 5 ψ (p % 2) (f (p / 2)) (f (q / 2))
  --> m2 : ∀ p < 2 * orbN (slCert s), ∀ q < 2 * orbN (slCert s), ∀ r < 2 * orbN (slCert s), ∀ s_1 < 2 * orbN (slCert s), p % 2 = r % 2 → q % 2 = s_1 % 2 → m.Γ p q r s_1 = spinRdm₂ 5 ψ (p % 2) (q % 2) (f (p / 2)) (f (q / 2)) (f (r / 2)) (f (s_1 / 2))
  have A := alg_aux m (slCert s) fun a ha b hb => (h.Q.1 _ (h.Q.2.2.1 s hs).1 a ha b hb).1
  --> A : 2 * (sosC (slCert s) + S2 (orbN (slCert s)) fun a b => sosN (slCert s) a b * g1_aux m a b) ≤ S4 (orbN (slCert s)) fun a b c d => (sosM (slCert s) a b c d + sosM (slCert s) b a d c) * g2_aux m a b c d
  have PA := @pair_aux h h0 s hs
  --> PA : ∀ {U : Config 2 → ℝ}, Continuous U → HasCompactSupport U → (S4 (orbN (slCert s)) fun a b c d => (∫ (y : Config 2), (orb s a).v (y 0) * (orb s b).v (y 1) * U y) * (sosM (slCert s) a b c d + sosM (slCert s) b a d c) * ∫ (y : Config 2), (orb s c).v (y 0) * (orb s d).v (y 1) * U y) ≤ ∫ (y : Config 2), Wk (y 0) (y 1) * U y * U y
  generalize slCert s = z at *
  --> z : ℕ
  --> m1 : ∀ p < 2 * orbN z, ∀ q < 2 * orbN z, p % 2 = q % 2 → m.γ p q = spinRdm₁ 5 ψ (p % 2) (f (p / 2)) (f (q / 2))
  --> m2 : ∀ p < 2 * orbN z, ∀ q < 2 * orbN z, ∀ r < 2 * orbN z, ∀ s < 2 * orbN z, p % 2 = r % 2 → q % 2 = s % 2 → m.Γ p q r s = spinRdm₂ 5 ψ (p % 2) (q % 2) (f (p / 2)) (f (q / 2)) (f (r / 2)) (f (s / 2))
  --> A : 2 * (sosC z + S2 (orbN z) fun a b => sosN z a b * g1_aux m a b) ≤ S4 (orbN z) fun a b c d => (sosM z a b c d + sosM z b a d c) * g2_aux m a b c d
  --> PA : ∀ {U : Config 2 → ℝ}, Continuous U → HasCompactSupport U → (S4 (orbN z) fun a b c d => … * (sosM z a b c d + sosM z b a d c) * …) ≤ …
  --> ⊢ Lo ψ (fun u => (fun u => -quad (orbN z) (sosN z) fun a => (ip (orb s a)) u) (tf fun x => χ x * u x)) (sosC z - Pair ψ χ)
  refine (Lo.sum (range (orbN z)) fun a _ => Lo.sum (range (orbN z)) fun b _ => Lo.rdm st (r a) (r b) (-sosN z a b)).mono (fun u hu => le_of_eq ?_) ?_
  --> u : Space → ℝ;  hu : Test u
  --> ⊢ ∑ i ∈ range (orbN z), ∑ i_1 ∈ range (orbN z), -sosN z i i_1 * ((∫ (y : Space), f i y * u y) * ∫ (y : Space), f i_1 y * u y) = …
  · simp only [quad, cut_ip c1 hu, ← sum_neg_distrib]; /-> ⊢ … = ∑ x ∈ range (orbN z), ∑ x_1 ∈ range (orbN z), -((∫ (x_2 : Space), χ x_2 * (orb s x).v x_2 * u x_2) * sosN z x x_1 * ∫ (x : Space), χ x * (orb s x_1).v x * u x) -/ exact sumc fun _ _ => sumc fun _ _ => by simp only [f]; /-> x✝² : x✝³ < orbN z;  x✝ : x✝¹ < orbN z  ⊢ -sosN z x✝³ x✝¹ * ((∫ (y : Space), χ y * (orb s x✝³).v y * u y) * ∫ (y : Space), χ y * (orb s x✝¹).v y * u y) = -((∫ (y : Space), χ y * (orb s x✝³).v y * u y) * sosN z x✝³ x✝¹ * ∫ (y : Space), χ y * (orb s x✝¹).v y * u y) -/ ring
  --> ⊢ sosC z - Pair ψ χ ≤ ∑ i ∈ range (orbN z), ∑ i_1 ∈ range (orbN z), -sosN z i i_1 * ∑ s ∈ range 2, spinRdm₁ 5 ψ s (f i) (f i_1)
  have w : Weight fun y : Config 2 => Wk (y 0) (y 1) * (χ (y 0) * χ (y 1)) ^ 2 := by
    refine ⟨0, ?_⟩
    --> ⊢ Integrable (fun x => (fun y => Wk (y 0) (y 1) * (χ (y 0) * χ (y 1)) ^ 2) x / (1 + ‖x‖) ^ 0) volume
    simp only [pow_zero, div_one]
    --> ⊢ Integrable (fun x => Wk (x 0) (x 1) * (χ (x 0) * χ (x 1)) ^ 2) volume
    refine Continuous.integrable_of_hasCompactSupport ((Wk_cont h.R (by fun_prop) (by fun_prop)).mul (by fun_prop)) (.intro (isCompact_univ_pi fun _ => c1.compact) fun y hy => ?_)
    --> y : Config 2;  hy : y ∉ Set.univ.pi fun x => tsupport χ
    --> ⊢ Wk (y 0) (y 1) * (χ (y 0) * χ (y 1)) ^ 2 = 0
    simp only [Set.mem_univ_pi, Fin.forall_fin_two, not_and_or] at hy
    --> hy : y 0 ∉ tsupport χ ∨ y 1 ∉ tsupport χ
    rcases hy with e | e <;> simp [image_eq_zero_of_notMem_tsupport e]
  have L (σ) (hσ : σ < 2) (τ) (hτ : τ < 2) : S4 (orbN z) (fun a b c d => (sosM z a b c d + sosM z b a d c) * m.Γ (2 * a + σ) (2 * b + τ) (2 * c + σ) (2 * d + τ)) ≤ ∑ i with spin 5 i = σ, ∑ j with spin 5 j = τ, if j ≠ i then ∫ x, Wk (x i) (x j) * (χ (x i) * χ (x j)) ^ 2 * ψ x ^ 2 else 0 := by
    have := lift_pairs (I := range (orbN z) ×ˢ range (orbN z)) (M := fun p q => sosM z p.1 p.2 q.1 q.2 + sosM z p.2 p.1 q.2 q.1) (f := fun p => f p.1) (g := fun p => f p.2) σ τ st.pauli t w (fun _ _ => ⟨r _, r _⟩) (fun u hu _ => by
      --> u : (Fin 2 → Space) → ℝ;  hu : Test u;  x✝ : σ = τ → Pauli 2 u
      --> ⊢ ∑ a ∈ range (orbN z) ×ˢ range (orbN z), ∑ b ∈ range (orbN z) ×ˢ range (orbN z), (sosM z a.1 a.2 b.1 b.2 + sosM z a.2 a.1 b.2 b.1) * ((∫ (y : Fin 2 → Space), f a.1 (y 0) * f a.2 (y 1) * u y) * ∫ (y : Fin 2 → Space), f b.1 (y 0) * f b.2 (y 1) * u y) ≤ ∫ (y : Config 2), Wk (y 0) (y 1) * (χ (y 0) * χ (y 1)) ^ 2 * u y ^ 2
      have uc := hu.smooth.continuous
      --> uc : Continuous u
      refine Eq.trans_le ?_ ((PA (U := fun y => χ (y 0) * χ (y 1) * u y) (by fun_prop) hu.compact.mul_left).trans_eq (by congr 1; ext; /-> x✝ : Config 2  ⊢ Wk (x✝ 0) (x✝ 1) * (χ (x✝ 0) * χ (x✝ 1) * u x✝) * (χ (x✝ 0) * χ (x✝ 1) * u x✝) = Wk (x✝ 0) (x✝ 1) * (χ (x✝ 0) * χ (x✝ 1)) ^ 2 * u x✝ ^ 2 -/ ring))
      --> ⊢ … = S4 (orbN z) fun a b c d => (∫ (y : Config 2), (orb s a).v (y 0) * (orb s b).v (y 1) * (χ (y 0) * χ (y 1) * u y)) * (sosM z a b c d + sosM z b a d c) * ∫ (y : Config 2), (orb s c).v (y 0) * (orb s d).v (y 1) * (χ (y 0) * χ (y 1) * u y)
      have e (a b) : ∫ y : Config 2, f a (y 0) * f b (y 1) * u y = ∫ y : Config 2, (orb s a).v (y 0) * (orb s b).v (y 1) * (χ (y 0) * χ (y 1) * u y) := by
        congr 1; ext; simp only [f]; /-> x✝ : Config 2  ⊢ χ (x✝ 0) * (orb s a).v (x✝ 0) * (χ (x✝ 1) * (orb s b).v (x✝ 1)) * u x✝ = (orb s a).v (x✝ 0) * (orb s b).v (x✝ 1) * (χ (x✝ 0) * χ (x✝ 1) * u x✝) -/ ring
      simp only [sum_product, e]
      --> ⊢ ∑ x ∈ range (orbN z), ∑ x_1 ∈ range (orbN z), ∑ x_2 ∈ range (orbN z), ∑ x_3 ∈ range (orbN z), (sosM z x x_1 x_2 x_3 + sosM z x_1 x x_3 x_2) * ((∫ (y : Config 2), (orb s x).v (y 0) * (orb s x_1).v (y 1) * (χ (y 0) * χ (y 1) * u y)) * ∫ (y : Config 2), (orb s x_2).v (y 0) * (orb s x_3).v (y 1) * (χ (y 0) * χ (y 1) * u y)) = …
      exact sumc fun _ _ => sumc fun _ _ => sumc fun _ _ => sumc fun _ _ => by ring)
    --> this : ∑ a ∈ range (orbN z) ×ˢ range (orbN z), ∑ b ∈ range (orbN z) ×ˢ range (orbN z), (sosM z a.1 a.2 b.1 b.2 + sosM z a.2 a.1 b.2 b.1) * spinRdm₂ 5 ψ σ τ (f a.1) (f a.2) (f b.1) (f b.2) ≤ ∑ i with spin 5 i = σ, ∑ j with spin 5 j = τ ∧ j ≠ i, ∫ (x : Config 10), Wk (![x i, x j] 0) (![x i, x j] 1) * (χ (![x i, x j] 0) * χ (![x i, x j] 1)) ^ 2 * ψ x ^ 2
    refine Eq.trans_le ?_ (this.trans_eq ?_)
    --> ⊢ … = ∑ a ∈ range (orbN z) ×ˢ range (orbN z), ∑ b ∈ range (orbN z) ×ˢ range (orbN z), (sosM z a.1 a.2 b.1 b.2 + sosM z a.2 a.1 b.2 b.1) * spinRdm₂ 5 ψ σ τ (f a.1) (f a.2) (f b.1) (f b.2)
    · simp only [sum_product]
      --> ⊢ … = ∑ x ∈ range (orbN z), ∑ x_1 ∈ range (orbN z), ∑ x_2 ∈ range (orbN z), ∑ x_3 ∈ range (orbN z), (sosM z x x_1 x_2 x_3 + sosM z x_1 x x_3 x_2) * spinRdm₂ 5 ψ σ τ (f x) (f x_1) (f x_2) (f x_3)
      refine sumc fun a ha => sumc fun b hb => sumc fun c hc => sumc fun d hd => congrArg _ ?_
      --> a : ℕ;  ha : a < orbN z;  b : ℕ;  hb : b < orbN z;  c : ℕ;  hc : c < orbN z;  d : ℕ;  hd : d < orbN z
      --> ⊢ m.Γ (2 * a + σ) (2 * b + τ) (2 * c + σ) (2 * d + τ) = spinRdm₂ 5 ψ σ τ (f a) (f b) (f c) (f d)
      rw [m2 _ (by omega) _ (by omega) _ (by omega) _ (by omega) (by omega) (by omega)]
      --> ⊢ spinRdm₂ 5 ψ ((2 * a + σ) % 2) ((2 * b + τ) % 2) (f ((2 * a + σ) / 2)) (f ((2 * b + τ) / 2)) (f ((2 * c + σ) / 2)) (f ((2 * d + τ) / 2)) = …
      simp only [dv _ _ hσ, dv _ _ hτ]
    --> ⊢ ∑ i with spin 5 i = σ, ∑ j with spin 5 j = τ ∧ j ≠ i, ∫ (x : Config 10), Wk (![x i, x j] 0) (![x i, x j] 1) * (χ (![x i, x j] 0) * χ (![x i, x j] 1)) ^ 2 * ψ x ^ 2 = …
    · simp only [← sum_filter, filter_filter]; /-> ⊢ … = ∑ x with spin 5 x = σ, ∑ x_1 with spin 5 x_1 = τ ∧ x_1 ≠ x, ∫ (x_2 : Config 10), Wk (x_2 x) (x_2 x_1) * (χ (x_2 x) * χ (x_2 x_1)) ^ 2 * ψ x_2 ^ 2 -/ rfl
  have B := suml fun σ hσ => suml (L σ hσ)
  --> B : (∑ i ∈ range 2, ∑ i_1 ∈ range 2, S4 (orbN z) fun a b c d => (sosM z a b c d + sosM z b a d c) * m.Γ (2 * a + i) (2 * b + i_1) (2 * c + i) (2 * d + i_1)) ≤ ∑ i ∈ range 2, ∑ i_1 ∈ range 2, ∑ i with spin 5 i = i, ∑ j with spin 5 j = i_1, if j ≠ i then ∫ (x : Config 10), Wk (x i) (x j) * (χ (x i) * χ (x j)) ^ 2 * ψ x ^ 2 else 0
  conv_rhs at B => rw [sumc fun _ _ => sum_comm]; simp only [spin_sum]; simp only [← sum_filter]
  --> B : … ≤ ∑ x, ∑ a with a ≠ x, ∫ (x_1 : Config 10), Wk (x_1 x) (x_1 a) * (χ (x_1 x) * χ (x_1 a)) ^ 2 * ψ x_1 ^ 2
  rw [c2_aux (n := orbN z) (f := fun a b => sosN z a b * g1_aux m a b) (g := fun a b => sosN z a b * ∑ σ ∈ range 2, spinRdm₁ 5 ψ σ (f a) (f b)) fun a ha b hb => congrArg _ (sumc fun σ hσ => by
    --> a : ℕ;  ha : a < orbN z;  b : ℕ;  hb : b < orbN z;  σ : ℕ;  hσ : σ < 2
    --> ⊢ m.γ (2 * a + σ) (2 * b + σ) = spinRdm₁ 5 ψ σ (f a) (f b)
    rw [m1 _ (by omega) _ (by omega) (by omega)]; simp only [dv _ _ hσ])] at A
  --> A : 2 * (sosC z + S2 (orbN z) fun a b => sosN z a b * ∑ σ ∈ range 2, spinRdm₁ 5 ψ σ (f a) (f b)) ≤ …
  simp only [g2_aux, sum_range_succ _ 1, sum_range_one, mul_add (_ + _), add_aux] at A B
  simp only [neg_mul, sum_neg_distrib, Pair, sum_range_succ _ 1, sum_range_one]
  --> ⊢ sosC z - (∑ i, ∑ j with j ≠ i, ∫ (x : Config 10), Wk (x i) (x j) * (χ (x i) * χ (x j)) ^ 2 * ψ x ^ 2) / 2 ≤ -∑ x ∈ range (orbN z), ∑ x_1 ∈ range (orbN z), sosN z x x_1 * (spinRdm₁ 5 ψ 0 (f x) (f x_1) + spinRdm₁ 5 ψ 1 (f x) (f x_1))
  rw [S2] at A
  linarith

end LB
end
end

-- Module Two
def Two.Facts : Prop :=
  (∀ «v» : ℕ, «v» < (Numerics.«nVx») → (((Numerics.«vxS» «v») < (Numerics.«nSl»)) ∧ (((Numerics.«vxT» «v») < (Numerics.«nTy»)) ∧ ((((Numerics.«lowN» (Numerics.«vxS» «v»)) + (Numerics.«famN» (Numerics.«vxT» «v»))) ≤ (82 : ℕ)) ∧ (((((Numerics.«slC» (Numerics.«vxS» «v»)) + (Numerics.«tTh» (Numerics.«slT» (Numerics.«vxS» «v») (0 : ℕ)))) + (Numerics.«tTh» (Numerics.«slT» (Numerics.«vxS» «v») (1 : ℕ)))) + (Numerics.«tTh» (Numerics.«vxT» «v»))) ≤ (1 : ℝ)))))) ∧
  (∀ «v» : ℕ, «v» < (Numerics.«nVx») → ((0 : ℝ) < (Numerics.«vertex» «v» (Numerics.«vxS» «v») (Numerics.«vxT» «v») (Numerics.«vxY» «v») (Numerics.«vxZ» «v») (Numerics.«lowE» (Numerics.«vxS» «v»)) (Numerics.«lowN» (Numerics.«vxS» «v»)) (Numerics.«famN» (Numerics.«vxT» «v»)) (Numerics.«gNum» (Numerics.«vxT» «v»))))) ∧
  True
section

end

-- Module VT
section
noncomputable section
namespace LB
open QM Real Finset Numerics
def PDL (n : ℕ) (M : ℕ → ℕ → ℝ) : Prop := ∀ x, 0 ≤ quad n (fun i j => if j ≤ i then M i j else M j i) x
lemma elim0_aux (M : ℕ → ℕ → ℝ) (r : ℝ) (H : 0 < min (M 0 0) r) : PDL 1 M ∧ 0 < r := by
  rw [lt_min_iff] at H
  --> H : 0 < M 0 0 ∧ 0 < r
  refine ⟨fun x => ?_, H.2⟩
  --> x : ℕ → ℝ  ⊢ 0 ≤ quad 1 (fun i j => if j ≤ i then M i j else M j i) x
  simp [quad]; /-> ⊢ 0 ≤ x 0 * M 0 0 * x 0 -/ nlinarith [mul_self_nonneg (x 0), H.1]
lemma elim_aux (k n : ℕ) (hn : n = k + 1) (M N : ℕ → ℕ → ℝ) (e : ∀ i j, N i j = if j ≤ i then M i j - M k i * M k j / M k k else 0) {r : ℝ} {T : Prop}
    (p : 0 < r → PDL k N ∧ T) (H : 0 < min (M k k) r) : PDL n M ∧ T := by
  rw [lt_min_iff] at H; subst hn
  --> H : 0 < M k k ∧ 0 < r  ⊢ PDL (k + 1) M ∧ T
  refine ⟨fun x => ?_, (p H.2).2⟩
  --> x : ℕ → ℝ  ⊢ 0 ≤ quad (k + 1) (fun i j => if j ≤ i then M i j else M j i) x
  have a := (p H.2).1 x
  --> a : 0 ≤ quad k (fun i j => if j ≤ i then N i j else N j i) x
  have m := H.1
  --> m : 0 < M k k
  rw [quad_congr (B := fun i j => (if j ≤ i then M i j else M j i) - M k i * M k j / M k k) (fun i _ j _ => by
    --> i : ℕ;  x✝¹ : i < k;  j : ℕ;  x✝ : j < k
    --> ⊢ (if j ≤ i then N i j else N j i) = (if j ≤ i then M i j else M j i) - M k i * M k j / M k k
    rw [e, e]; split_ifs <;> first | omega | ring), quad_sub] at a
  --> a : 0 ≤ quad k (fun i j => if j ≤ i then M i j else M j i) x - quad k (fun i j => M k i * M k j / M k k) x
  have b : quad k (fun i j => M k i * M k j / M k k) x = (∑ i ∈ range k, M k i * x i) ^ 2 / M k k := by
    simp only [quad, sq, sum_mul_sum, sum_div]; /-> ⊢ ∑ x_1 ∈ range k, ∑ x_2 ∈ range k, x x_1 * (M k x_1 * M k x_2 / M k k) * x x_2 = ∑ x_1 ∈ range k, ∑ i ∈ range k, M k x_1 * x x_1 * (M k i * x i) / M k k -/ exact sumc fun i _ => sumc fun j _ => by ring
  have c : quad (k + 1) (fun i j => if j ≤ i then M i j else M j i) x = quad k (fun i j => if j ≤ i then M i j else M j i) x + x k * (∑ i ∈ range k, M k i * x i) + (x k * (∑ i ∈ range k, M k i * x i) + x k * M k k * x k) := by
    unfold quad; rw [sum_range_succ]; simp only [sum_range_succ, sum_add_distrib, mul_sum]
    congr 2
    --> ⊢ ∑ x_1 ∈ range k, (x x_1 * if k ≤ x_1 then M x_1 k else M k x_1) * x k = ∑ i ∈ range k, x k * (M k i * x i)
    · exact sumc fun i hi => by rw [if_neg (by omega)]; /-> i : ℕ;  hi : i < k  ⊢ x i * M k i * x k = x k * (M k i * x i) -/ ring
    --> ⊢ ∑ x_1 ∈ range k, (x k * if x_1 ≤ k then M k x_1 else M x_1 k) * x x_1 = ∑ i ∈ range k, x k * (M k i * x i)
    · exact sumc fun i hi => by rw [if_pos (by omega)]; /-> i : ℕ;  hi : i < k  ⊢ x k * M k i * x i = x k * (M k i * x i) -/ ring
    --> ⊢ (x k * if k ≤ k then M k k else M k k) * x k = x k * M k k * x k
    · simp
  rw [c]; rw [b] at a
  --> a : 0 ≤ quad k (fun i j => if j ≤ i then M i j else M j i) x - (∑ i ∈ range k, M k i * x i) ^ 2 / M k k
  --> ⊢ 0 ≤ quad k … x + x k * ∑ i ∈ range k, M k i * x i + (x k * ∑ i ∈ range k, M k i * x i + x k * M k k * x k)
  generalize ∑ i ∈ range k, M k i * x i = S at *
  --> S : ℝ;  a : 0 ≤ quad k (fun i j => if j ≤ i then M i j else M j i) x - S ^ 2 / M k k
  --> b : quad k (fun i j => M k i * M k j / M k k) x = S ^ 2 / M k k
  --> c : … = … + x k * S + (x k * S + x k * M k k * x k)
  --> ⊢ 0 ≤ quad k (fun i j => if j ≤ i then M i j else M j i) x + x k * S + (x k * S + x k * M k k * x k)
  have : 0 ≤ (S + M k k * x k) ^ 2 / M k k := by positivity
  have : (S + M k k * x k) ^ 2 / M k k = S ^ 2 / M k k + 2 * x k * S + x k * M k k * x k := by field_simp; /-> ⊢ (S + M k k * x k) ^ 2 = S * (S + M k k * x k * 2) + M k k ^ 2 * x k ^ 2 -/ ring
  linarith
set_option maxRecDepth 100000
set_option maxHeartbeats 2000000
set_option genInjectivity false
set_option genSizeOfSpec false
structure VT (v s t : ℕ) (y z : ℝ) (ne nl nh ng : ℕ) where
  L0 : ℕ
  q0 : ℝ
  CY0 (n : ℕ) (j : ℕ) : ℝ
  CZ0 (n : ℕ) (j : ℕ) : ℝ
  NA0 (a : ℕ) (b : ℕ) (c : ℕ) (j : ℕ) : ℝ
  NB0 (a : ℕ) (b : ℕ) (c : ℕ) (j : ℕ) : ℝ
  NC0 (o : ℕ) (a : ℕ) (b : ℕ) (c : ℕ) (j : ℕ) : ℝ
  AN0 (o : ℕ) (A : ℕ) (B : ℕ) (j : ℕ) : ℝ
  EE0 (e : ℕ) (f : ℕ) : ℝ
  PM0 (f : ℕ) (j : ℕ) (e : ℕ) : ℝ
  HF0 (r : ℕ) (j : ℕ) (f : ℕ) : ℝ
  RD0 (r : ℕ) (p : ℕ) (j : ℕ) : ℝ
  IN0 (o : ℕ) (A : ℕ) (r : ℕ) (B : ℕ) (p : ℕ) : ℝ
  L1 : ℕ
  q1 : ℝ
  CY1 (n : ℕ) (j : ℕ) : ℝ
  CZ1 (n : ℕ) (j : ℕ) : ℝ
  NA1 (a : ℕ) (b : ℕ) (c : ℕ) (j : ℕ) : ℝ
  NB1 (a : ℕ) (b : ℕ) (c : ℕ) (j : ℕ) : ℝ
  NC1 (o : ℕ) (a : ℕ) (b : ℕ) (c : ℕ) (j : ℕ) : ℝ
  AN1 (o : ℕ) (A : ℕ) (B : ℕ) (j : ℕ) : ℝ
  EE1 (e : ℕ) (f : ℕ) : ℝ
  PM1 (f : ℕ) (j : ℕ) (e : ℕ) : ℝ
  HF1 (r : ℕ) (j : ℕ) (f : ℕ) : ℝ
  RD1 (r : ℕ) (p : ℕ) (j : ℕ) : ℝ
  IN1 (o : ℕ) (A : ℕ) (r : ℕ) (B : ℕ) (p : ℕ) : ℝ
  IN (o : ℕ) (j : ℕ) (h : ℕ) : ℝ
  BB (h : ℕ) (j : ℕ) : ℝ
  GB (h : ℕ) (J : ℕ) : ℝ
  G0 (i : ℕ) (j : ℕ) : ℝ
  GG (i : ℕ) (j : ℕ) : ℝ
  WW (p : ℕ) (q : ℕ) : ℝ
  WC (j : ℕ) (p : ℕ) : ℝ
  PB (i : ℕ) (a : ℕ) : ℝ
  PA (i : ℕ) (j : ℕ) : ℝ
  PZ (p : ℕ) (j : ℕ) : ℝ
  PY (p : ℕ) (j : ℕ) : ℝ
  PW (p : ℕ) (j : ℕ) : ℝ
  LV (i : ℕ) (r : ℕ) : ℝ
  LM (i : ℕ) (j : ℕ) : ℝ
  LI (h : ℕ) (p : ℕ) : ℝ
  LL (i : ℕ) (j : ℕ) : ℝ
  S0 (i : ℕ) (j : ℕ) : ℝ
  SS (i : ℕ) (j : ℕ) : ℝ
  SG (j : ℕ) (i : ℕ) : ℝ
  tr : ℝ
  M82 (i : ℕ) (j : ℕ) : ℝ
  eL0 : L0  = ((Numerics.famL (Numerics.slT s (0 : ℕ))) + (Numerics.famL t))
  eq0 : q0  = ((((0 : ℝ) - y) ^ (2 : ℕ)) + (((Numerics.slZ s (0 : ℕ)) - z) ^ (2 : ℕ)))
  eCY0 (n : ℕ) (j : ℕ) : CY0 n j = ((Numerics.qm_gauss_coefficient n j ((0 : ℝ) - y)))
  eCZ0 (n : ℕ) (j : ℕ) : CZ0 n j = ((Numerics.qm_gauss_coefficient n j ((Numerics.slZ s (0 : ℕ)) - z)))
  eNA0 (a : ℕ) (b : ℕ) (c : ℕ) (j : ℕ) : NA0 a b c j = ((if (((a + b) + c) ≤ (L0 + (2 : ℕ))) then ((Numerics.cf0 a (a / (2 : ℕ))) * (∑ i ∈ Finset.range ((j + (1 : ℕ)) - (a / (2 : ℕ))), ((CY0 b i) * (CZ0 c ((j - (a / (2 : ℕ))) - i))))) else (0 : ℝ)))
  eNB0 (a : ℕ) (b : ℕ) (c : ℕ) (j : ℕ) : NB0 a b c j = ((if (((a + b) + c) ≤ L0) then (((Numerics.kap) * (NA0 a b c j)) - ((((NA0 (a + (2 : ℕ)) b c j) + (NA0 a (b + (2 : ℕ)) c j)) + (NA0 a b (c + (2 : ℕ)) j)) / (2 : ℝ))) else (0 : ℝ)))
  eNC0 (o : ℕ) (a : ℕ) (b : ℕ) (c : ℕ) (j : ℕ) : NC0 o a b c j = ((if (o = (0 : ℕ)) then (NA0 a b c j) else (NB0 a b c j)))
  eAN0 (o : ℕ) (A : ℕ) (B : ℕ) (j : ℕ) : AN0 o A B j = ((if (j ≤ (((Numerics.angL A) + (Numerics.angL B)) + ((2 : ℕ) * o))) then (((-(1 : ℝ)) ^ (Numerics.angL A)) * (∑ k ∈ Finset.range (Numerics.angN A), (∑ l ∈ Finset.range (Numerics.angN B), (((Numerics.angC A k) * (Numerics.angC B l)) * (NC0 o ((Numerics.angX A k (0 : ℕ)) + (Numerics.angX B l (0 : ℕ))) ((Numerics.angX A k (1 : ℕ)) + (Numerics.angX B l (1 : ℕ))) ((Numerics.angX A k (2 : ℕ)) + (Numerics.angX B l (2 : ℕ))) j))))) else (0 : ℝ)))
  eEE0 (e : ℕ) (f : ℕ) : EE0 e f = ((Real.exp ((Numerics.muE e f) * q0)))
  ePM0 (f : ℕ) (j : ℕ) (e : ℕ) : PM0 f j e = (((EE0 e f) * (Numerics.muP e f j)))
  eHF0 (r : ℕ) (j : ℕ) (f : ℕ) : HF0 r j f = ((if (j ≤ (((Numerics.radL (Numerics.slT s (0 : ℕ)) r) + (Numerics.famL t)) + (2 : ℕ))) then (∑ k ∈ Finset.range (Numerics.radN (Numerics.slT s (0 : ℕ)) r), ((Numerics.radC (Numerics.slT s (0 : ℕ)) r k) * (PM0 f j ((Numerics.radS (Numerics.slT s (0 : ℕ)) r) + k)))) else (0 : ℝ)))
  eRD0 (r : ℕ) (p : ℕ) (j : ℕ) : RD0 r p j = ((if (j ≤ (((Numerics.radL (Numerics.slT s (0 : ℕ)) r) + (Numerics.radL t p)) + (2 : ℕ))) then (∑ k ∈ Finset.range (Numerics.radN t p), ((Numerics.radC t p k) * (HF0 r j ((Numerics.radS t p) + k)))) else (0 : ℝ)))
  eIN0 (o : ℕ) (A : ℕ) (r : ℕ) (B : ℕ) (p : ℕ) : IN0 o A r B p = ((∑ j ∈ Finset.range ((((Numerics.angL A) + (Numerics.angL B)) + ((2 : ℕ) * o)) + (1 : ℕ)), ((AN0 o A B j) * (RD0 r p j))))
  eL1 : L1  = ((Numerics.famL (Numerics.slT s (1 : ℕ))) + (Numerics.famL t))
  eq1 : q1  = ((((0 : ℝ) - y) ^ (2 : ℕ)) + (((Numerics.slZ s (1 : ℕ)) - z) ^ (2 : ℕ)))
  eCY1 (n : ℕ) (j : ℕ) : CY1 n j = ((Numerics.qm_gauss_coefficient n j ((0 : ℝ) - y)))
  eCZ1 (n : ℕ) (j : ℕ) : CZ1 n j = ((Numerics.qm_gauss_coefficient n j ((Numerics.slZ s (1 : ℕ)) - z)))
  eNA1 (a : ℕ) (b : ℕ) (c : ℕ) (j : ℕ) : NA1 a b c j = ((if (((a + b) + c) ≤ (L1 + (2 : ℕ))) then ((Numerics.cf0 a (a / (2 : ℕ))) * (∑ i ∈ Finset.range ((j + (1 : ℕ)) - (a / (2 : ℕ))), ((CY1 b i) * (CZ1 c ((j - (a / (2 : ℕ))) - i))))) else (0 : ℝ)))
  eNB1 (a : ℕ) (b : ℕ) (c : ℕ) (j : ℕ) : NB1 a b c j = ((if (((a + b) + c) ≤ L1) then (((Numerics.kap) * (NA1 a b c j)) - ((((NA1 (a + (2 : ℕ)) b c j) + (NA1 a (b + (2 : ℕ)) c j)) + (NA1 a b (c + (2 : ℕ)) j)) / (2 : ℝ))) else (0 : ℝ)))
  eNC1 (o : ℕ) (a : ℕ) (b : ℕ) (c : ℕ) (j : ℕ) : NC1 o a b c j = ((if (o = (0 : ℕ)) then (NA1 a b c j) else (NB1 a b c j)))
  eAN1 (o : ℕ) (A : ℕ) (B : ℕ) (j : ℕ) : AN1 o A B j = ((if (j ≤ (((Numerics.angL A) + (Numerics.angL B)) + ((2 : ℕ) * o))) then (((-(1 : ℝ)) ^ (Numerics.angL A)) * (∑ k ∈ Finset.range (Numerics.angN A), (∑ l ∈ Finset.range (Numerics.angN B), (((Numerics.angC A k) * (Numerics.angC B l)) * (NC1 o ((Numerics.angX A k (0 : ℕ)) + (Numerics.angX B l (0 : ℕ))) ((Numerics.angX A k (1 : ℕ)) + (Numerics.angX B l (1 : ℕ))) ((Numerics.angX A k (2 : ℕ)) + (Numerics.angX B l (2 : ℕ))) j))))) else (0 : ℝ)))
  eEE1 (e : ℕ) (f : ℕ) : EE1 e f = ((Real.exp ((Numerics.muE e f) * q1)))
  ePM1 (f : ℕ) (j : ℕ) (e : ℕ) : PM1 f j e = (((EE1 e f) * (Numerics.muP e f j)))
  eHF1 (r : ℕ) (j : ℕ) (f : ℕ) : HF1 r j f = ((if (j ≤ (((Numerics.radL (Numerics.slT s (1 : ℕ)) r) + (Numerics.famL t)) + (2 : ℕ))) then (∑ k ∈ Finset.range (Numerics.radN (Numerics.slT s (1 : ℕ)) r), ((Numerics.radC (Numerics.slT s (1 : ℕ)) r k) * (PM1 f j ((Numerics.radS (Numerics.slT s (1 : ℕ)) r) + k)))) else (0 : ℝ)))
  eRD1 (r : ℕ) (p : ℕ) (j : ℕ) : RD1 r p j = ((if (j ≤ (((Numerics.radL (Numerics.slT s (1 : ℕ)) r) + (Numerics.radL t p)) + (2 : ℕ))) then (∑ k ∈ Finset.range (Numerics.radN t p), ((Numerics.radC t p k) * (HF1 r j ((Numerics.radS t p) + k)))) else (0 : ℝ)))
  eIN1 (o : ℕ) (A : ℕ) (r : ℕ) (B : ℕ) (p : ℕ) : IN1 o A r B p = ((∑ j ∈ Finset.range ((((Numerics.angL A) + (Numerics.angL B)) + ((2 : ℕ) * o)) + (1 : ℕ)), ((AN1 o A B j) * (RD1 r p j))))
  eIN (o : ℕ) (j : ℕ) (h : ℕ) : IN o j h = ((if ((Numerics.fnS s j) = (0 : ℕ)) then (IN0 o (Numerics.fnA s j) (Numerics.fnR s j (0 : ℕ)) (Numerics.memA t h) (Numerics.memR t h)) else (IN1 o (Numerics.fnA s j) (Numerics.fnR s j (0 : ℕ)) (Numerics.memA t h) (Numerics.memR t h))))
  eBB (h : ℕ) (j : ℕ) : BB h j = ((IN (Numerics.fnO s j) j h))
  eGB (h : ℕ) (J : ℕ) : GB h J = ((∑ k ∈ Finset.range (Numerics.gamN s J), ((Numerics.gam s J k) * (BB h ((Numerics.gamS s J) + k)))))
  eG0 (i : ℕ) (j : ℕ) : G0 i j = ((if (i < nl) then (if (j < nl) then (Numerics.gam2 s i j) else ((2 : ℝ) * (GB (j - nl) ((Numerics.slN s) + i)))) else (if (j < nl) then (0 : ℝ) else ((((1 : ℝ) / (Numerics.slC s)) * (Numerics.gInt t (1 : ℕ) (Numerics.memA t (i - nl)) (Numerics.memR t (i - nl)) (Numerics.memA t (j - nl)) (Numerics.memR t (j - nl)))) + (∑ J ∈ Finset.range (Numerics.slN s), ((BB (i - nl) J) * (GB (j - nl) J)))))))
  eGG (i : ℕ) (j : ℕ) : GG i j = (((((G0 i j) + (G0 j i)) / (2 : ℝ)) + ((0.000000001 : ℝ) * (Numerics.kron i j))))
  eWW (p : ℕ) (q : ℕ) : WW p q = ((if (q ≤ p) then (Numerics.epW s t y z p q) else (0 : ℝ)))
  eWC (j : ℕ) (p : ℕ) : WC j p = ((∑ q ∈ Finset.range (Numerics.prN s (1 : ℕ)), ((Numerics.lowC s j q) * (if (q ≤ p) then (WW p q) else (WW q p)))))
  ePB (i : ℕ) (a : ℕ) : PB i a = ((∑ p ∈ Finset.range (Numerics.prN s (1 : ℕ)), ((Numerics.lowC s i p) * (BB ((Numerics.gOff t) + a) (Numerics.prJ s (1 : ℕ) p)))))
  ePA (i : ℕ) (j : ℕ) : PA i j = (((∑ p ∈ Finset.range (Numerics.prN s (1 : ℕ)), ((Numerics.lowC s i p) * (WC j p))) - (∑ a ∈ Finset.range ng, ((((Numerics.tC1 t) + (Numerics.tNu t a)) * (PB i a)) * (PB j a)))))
  ePZ (p : ℕ) (j : ℕ) : PZ p j = (((if (p = j) then (Numerics.tTh t) else (0 : ℝ)) - (∑ a ∈ Finset.range ng, (if ((nl + ((Numerics.gOff t) + a)) = j) then ((Numerics.tNu t a) * (PB p a)) else (0 : ℝ)))))
  ePW (p : ℕ) (j : ℕ) : PW p j = (((∑ q ∈ Finset.range ne, ((PA p q) * (PY q j))) - ((2 : ℝ) * (PZ p j))))
  eLV (i : ℕ) (r : ℕ) : LV i r = ((if ((ne ≤ i) ∧ (i < (Numerics.lamN v))) then ((Numerics.lam r (i - ne) v) / (4096 : ℝ)) else (0 : ℝ)))
  eLM (i : ℕ) (j : ℕ) : LM i j = ((∑ r ∈ Finset.range (Numerics.lamR v), ((LV i r) * (LV j r))))
  eLI (h : ℕ) (p : ℕ) : LI h p = ((IN (1 : ℕ) (Numerics.prJ s (0 : ℕ) p) h))
  eLL (i : ℕ) (j : ℕ) : LL i j = ((if (i < nl) then (if (j < nl) then (Numerics.lowS s i j) else (∑ p ∈ Finset.range (Numerics.prN s (0 : ℕ)), ((Numerics.lowC s i p) * (LI (j - nl) p)))) else (if (j < nl) then (∑ p ∈ Finset.range (Numerics.prN s (0 : ℕ)), ((Numerics.lowC s j p) * (LI (i - nl) p))) else (Numerics.gInt t (2 : ℕ) (Numerics.memA t (i - nl)) (Numerics.memR t (i - nl)) (Numerics.memA t (j - nl)) (Numerics.memR t (j - nl))))))
  eS0 (i : ℕ) (j : ℕ) : S0 i j = (((((if (i = j) then (∑ a ∈ Finset.range ng, (if ((nl + ((Numerics.gOff t) + a)) = i) then ((1 : ℝ) - (Numerics.tNu t a)) else (0 : ℝ))) else (0 : ℝ)) + (∑ p ∈ Finset.range ne, ((PY p i) * (PW p j)))) + (if (i = j) then (if (i < nl) then (Numerics.lowP s i) else (0 : ℝ)) else (0 : ℝ))) - (LM i j)))
  eSS (i : ℕ) (j : ℕ) : SS i j = ((((S0 i j) + (S0 j i)) / (2 : ℝ)))
  eSG (j : ℕ) (i : ℕ) : SG j i = ((∑ k ∈ Finset.range (nl + nh), ((SS i k) * (GG j k))))
  etr : tr  = (((Numerics.sosC (Numerics.slCert s)) - ((2 : ℝ) * (∑ i ∈ Finset.range (nl + nh), (∑ j ∈ Finset.range (nl + nh), (if ((ne ≤ i) ∧ ((i < (Numerics.lamN v)) ∧ ((ne ≤ j) ∧ (j < (Numerics.lamN v))))) then ((LM i j) * (LL i j)) else (0 : ℝ)))))) - (Numerics.vxE v))
  eM82 (i : ℕ) (j : ℕ) : M82 i j = ((if (j ≤ i) then (if (i < (nl + nh)) then ((GG j i) - (∑ k ∈ Finset.range (nl + nh), ((GG i k) * (SG j k)))) else (Numerics.kron i j)) else (0 : ℝ)))
  pd : PDL 82 M82 ∧ 0 < tr
lemma vt_aux (v s t : ℕ) (y z : ℝ) (ne nl nh ng : ℕ) : (by_elab do
    let c ← Lean.getLCtx
    let xs := c.getFVars.filter fun x => !(c.getFVar! x).isImplementationDetail
    let mut e := (((← Lean.getConstInfo ``Numerics.vertex).value!).beta xs).consumeMData
    let p ← Lean.Elab.Term.elabTermAndSynthesize (← `(LT.lt (0 : ℝ) 0)) none
    let mut L : Array Lean.Expr := #[]
    for _ in List.range 1000 do
      if e.isLet then
        L := L.push e
        e := e.letBody!.consumeMData
    e := Lean.Expr.forallE `H (Lean.mkApp p.consumeMData.appFn! e) (Lean.mkApp (Lean.mkConst ``Nonempty [Lean.Level.succ Lean.Level.zero]) (Lean.mkAppN (Lean.mkConst ``VT) xs)) .default
    for l in L.reverse do
      e := Lean.Expr.letE l.letName! l.letType! l.letValue! e false
    return e) := by
  intro L0 q0 CY0 CZ0 NA0 NB0 NC0 AN0 EE0 PM0 HF0 RD0 IN0 L1 q1 CY1 CZ1 NA1 NB1 NC1 AN1 EE1 PM1 HF1 RD1 IN1 IN BB GB G0 GG WW WC PB PA PZ Y0 U0 Y1 U1 Y2 U2 Y3 U3 Y4 U4 Y5 U5 Y6 U6 Y7 U7 Y8 U8 Y9 U9 Y10 U10 Y11 U11 Y12 U12 Y13 U13 Y14 U14 Y15 U15 Y16 U16 Y17 U17 Y18 U18 Y19 U19 Y20 U20 Y21 U21 Y22 U22 Y23 U23 Y24 PY PW LV LM LI LL S0 SS SG tr M82 M81 M80 M79 M78 M77 M76 M75 M74 M73 M72 M71 M70 M69 M68 M67 M66 M65 M64 M63 M62 M61 M60 M59 M58 M57 M56 M55 M54 M53 M52 M51 M50 M49 M48 M47 M46 M45 M44 M43 M42 M41 M40 M39 M38 M37 M36 M35 M34 M33 M32 M31 M30 M29 M28 M27 M26 M25 M24 M23 M22 M21 M20 M19 M18 M17 M16 M15 M14 M13 M12 M11 M10 M9 M8 M7 M6 M5 M4 M3 M2 M1 H
  have p1 := elim0_aux M1 tr
  have p2 := elim_aux 1 2 rfl M2 M1 (fun _ _ => rfl) p1
  have p3 := elim_aux 2 3 rfl M3 M2 (fun _ _ => rfl) p2
  have p4 := elim_aux 3 4 rfl M4 M3 (fun _ _ => rfl) p3
  have p5 := elim_aux 4 5 rfl M5 M4 (fun _ _ => rfl) p4
  have p6 := elim_aux 5 6 rfl M6 M5 (fun _ _ => rfl) p5
  have p7 := elim_aux 6 7 rfl M7 M6 (fun _ _ => rfl) p6
  … (74 more lines like those above)
  have p82 := elim_aux 81 82 rfl M82 M81 (fun _ _ => rfl) p81
  exact ⟨⟨L0, q0, CY0, CZ0, NA0, NB0, NC0, AN0, EE0, PM0, HF0, RD0, IN0, L1, q1, CY1, CZ1, NA1, NB1, NC1, AN1, EE1, PM1, HF1, RD1, IN1, IN, BB, GB, G0, GG, WW, WC, PB, PA, PZ, PY, PW, LV, LM, LI, LL, S0, SS, SG, tr, M82, rfl, rfl, fun _ _ => rfl, fun _ _ => rfl, fun _ _ _ _ => rfl, fun _ _ _ _ => rfl, fun _ _ _ _ _ => rfl, fun _ _ _ _ => rfl, fun _ _ => rfl, fun _ _ _ => rfl, fun _ _ _ => rfl, fun _ _ _ => rfl, fun _ _ _ _ _ => rfl, rfl, rfl, fun _ _ => rfl, fun _ _ => rfl, fun _ _ _ _ => rfl, fun _ _ _ _ => rfl, fun _ _ _ _ _ => rfl, fun _ _ _ _ => rfl, fun _ _ => rfl, fun _ _ _ => rfl, fun _ _ _ => rfl, fun _ _ _ => rfl, fun _ _ _ _ _ => rfl, fun _ _ _ => rfl, fun _ _ => rfl, fun _ _ => rfl, fun _ _ => rfl, fun _ _ => rfl, fun _ _ => rfl, fun _ _ => rfl, fun _ _ => rfl, fun _ _ => rfl, fun _ _ => rfl, fun _ _ => rfl, fun _ _ => rfl, fun _ _ => rfl, fun _ _ => rfl, fun _ _ => rfl, fun _ _ => rfl, fun _ _ => rfl, fun _ _ => rfl, rfl, fun _ _ => rfl, p82 H⟩⟩
lemma vt2_aux (v s t : ℕ) (y z : ℝ) (ne nl nh ng : ℕ) (H : 0 < vertex v s t y z ne nl nh ng) : Nonempty (VT v s t y z ne nl nh ng) := by
  run_tac Lean.Elab.Tactic.withMainContext do
    let c ← Lean.getLCtx
    let xs := c.getFVars.filter fun x => !(c.getFVar! x).isImplementationDetail
    (← Lean.Elab.Tactic.getMainGoal).assign (Lean.mkAppN (Lean.mkConst ``vt_aux) xs)
end LB
end
end

-- Module POne
section
noncomputable section
namespace LB
open QM Real Finset Numerics

def fl (s : ℕ) (u : Fn) (j : ℕ) : ℝ := Ko (fnO s j) (fn s j 0) u
def lowF (s i : ℕ) : Fn := lc (prN s (lowO s i)) (lowC s i) (pr s (lowO s i))
def low (s : ℕ) (u : Fn) (i : ℕ) : ℝ := Ko (lowO s i) (lowF s i) u
def Dq (s : ℕ) (u : Fn) : ℝ := slC s * Ko 1 u u - quad (slN s) (slS s) (fl s u)

lemma Ko_add (a b f g) : Ko (a + b) f g = ip ((Kop ^ a) f) ((Kop ^ b) g) := by
  rw [ps_ip.symm, ← Ko_eq, Ko_symm a, Ko_eq, Ko_eq, pow_add]; /-> ⊢ (ip f) ((Kop ^ a * Kop ^ b) g) = (ip f) ((Kop ^ a) ((Kop ^ b) g)) -/ rfl

lemma goer_aux (h : Rad.Facts) (F P u : Fn) : 2 * ip F u - (ip F P + ip P F - ip P (Kop P) + (ip F F - ip F (Kop P) - ip (Kop P) F + ip (Kop P) (Kop P)) / kap) ≤ Ko 1 u u := by
  have a := ps_ip.two (kap_pos h) (F - Kop P) (u - P)
  --> a : 2 * (ip (F - Kop P)) (u - P) ≤ (ip (F - Kop P)) (F - Kop P) / kap + kap * (ip (u - P)) (u - P)
  have b : kap * ip (u - P) (u - P) ≤ Ko 1 (u - P) (u - P) := by
    rw [K1_eq]; /-> ⊢ kap * (ip (u - P)) (u - P) ≤ kap * (ip (u - P)) (u - P) + ((gr ip) (u - P)) (u - P) / 2 -/ linarith [ps_ip.gr.pos (u - P)]
  have c : ip (F - Kop P) (F - Kop P) = ip F F - ip F (Kop P) - ip (Kop P) F + ip (Kop P) (Kop P) := by
    simp only [map_sub, LinearMap.sub_apply]; /-> ⊢ (ip F) F - (ip (Kop P)) F - ((ip F) (Kop P) - (ip (Kop P)) (Kop P)) = … -/ ring
  rw [c] at a
  --> a : 2 * (ip (F - Kop P)) (u - P) ≤ ((ip F) F - (ip F) (Kop P) - (ip (Kop P)) F + (ip (Kop P)) (Kop P)) / kap + kap * (ip (u - P)) (u - P)
  have d := Ko_symm 1 u P
  --> d : ((Ko 1) u) P = ((Ko 1) P) u
  simp only [map_sub, LinearMap.sub_apply, Ko_eq, pow_one] at a b d ⊢
  --> a : 2 * ((ip F) u - (ip (Kop P)) u - ((ip F) P - (ip (Kop P)) P)) ≤ … + kap * ((ip u) u - (ip P) u - ((ip u) P - (ip P) P))
  --> b : kap * ((ip u) u - (ip P) u - ((ip u) P - (ip P) P)) ≤ (ip u) (Kop u) - (ip P) (Kop u) - ((ip u) (Kop P) - (ip P) (Kop P))
  --> d : (ip u) (Kop P) = (ip P) (Kop u)  ⊢ … ≤ (ip u) (Kop u)
  linarith [ip_Kop P u, ip_Kop P P, ps_ip.symm F P]

variable (h : FS) {s : ℕ} (hs : s < nSl)
include h hs

lemma slC_pos : 0 < slC s := (h.O.1 s hs).1
lemma lowE_le : lowE s ≤ lowN s := (h.O.2.1 s hs).1

lemma gram_aux (u) : ∃ x, (∀ i < slN s, dot (slN s) (fun j => slG s j i) x = fl s u i) ∧ quad (slN s) (fun i j => slG s j i) x ≤ Ko 1 u u := by
  refine green_kron (G := fun i j => slG s j i) (fun i j => by simp only [slG]; rfl) (by norm_num) fun x => ?_
  --> x : ℕ → ℝ
  --> ⊢ 2 * dot (slN s) x (fl s u) - quad (slN s) (fun i j => slI s (fnO s i) i 0 j 1 + slI s (fnO s j) i 1 j 0 - slI s 1 i 1 j 1 + (slI s (fnO s i + fnO s j) i 0 j 0 - slI s (fnO s i + 1) i 0 j 1 - slI s (1 + fnO s j) i 1 j 0 + slI s 2 i 1 j 1) / kap) x ≤ ((Ko 1) u) u
  let F (j) := (Kop ^ fnO s j) (fn s j 0)
  let P (j) := fn s j 1
  let Q (j) := Kop (fn s j 1)
  have a := goer_aux h.R (lc (slN s) x F) (lc (slN s) x P) u
  --> a : 2 * (ip (lc (slN s) x F)) u - ((ip (lc (slN s) x F)) (lc (slN s) x P) + (ip (lc (slN s) x P)) (lc (slN s) x F) - (ip (lc (slN s) x P)) (Kop (lc (slN s) x P)) + ((ip (lc (slN s) x F)) (lc (slN s) x F) - (ip (lc (slN s) x F)) (Kop (lc (slN s) x P)) - (ip (Kop (lc (slN s) x P))) (lc (slN s) x F) + (ip (Kop (lc (slN s) x P))) (Kop (lc (slN s) x P))) / kap) ≤ ((Ko 1) u) u
  have b : Kop (lc (slN s) x P) = lc (slN s) x Q := by simp [lc, P, Q]
  have c : dot (slN s) x (fl s u) = ip (lc (slN s) x F) u := by
    rw [lc_left]; /-> ⊢ dot (slN s) x (fl s u) = ∑ a ∈ range (slN s), x a * (ip (F a)) u -/ exact sumc fun j _ => by rw [fl, Ko_symm, Ko_eq, ps_ip.symm]
  rw [quad_congr (B := fun i j => ip (F i) (P j) + ip (P i) (F j) - ip (P i) (Q j) + kap⁻¹ * (ip (F i) (F j) - ip (F i) (Q j) - ip (Q i) (F j) + ip (Q i) (Q j)))]
  --> ⊢ 2 * dot (slN s) x (fl s u) - quad (slN s) (fun i j => (ip (F i)) (P j) + (ip (P i)) (F j) - (ip (P i)) (Q j) + kap⁻¹ * ((ip (F i)) (F j) - (ip (F i)) (Q j) - (ip (Q i)) (F j) + (ip (Q i)) (Q j))) x ≤ ((Ko 1) u) u
  · have e (f g : ℕ → Fn) := lc_lc ip (n := slN s) (g := f) (h := g) (fun _ _ _ _ => rfl) x
    --> e : ∀ (f g : ℕ → Fn), quad (slN s) (fun x x_1 => (ip (f x)) (g x_1)) x = (ip (lc (slN s) x f)) (lc (slN s) x g)
    simp only [quad_add, quad_sub, quad_mul, e, c]
    --> ⊢ 2 * (ip (lc (slN s) x F)) u - ((ip (lc (slN s) x F)) (lc (slN s) x P) + (ip (lc (slN s) x P)) (lc (slN s) x F) - (ip (lc (slN s) x P)) (lc (slN s) x Q) + kap⁻¹ * ((ip (lc (slN s) x F)) (lc (slN s) x F) - (ip (lc (slN s) x F)) (lc (slN s) x Q) - (ip (lc (slN s) x Q)) (lc (slN s) x F) + (ip (lc (slN s) x Q)) (lc (slN s) x Q))) ≤ ((Ko 1) u) u
    rw [b] at a; /-> a : 2 * (ip (lc (slN s) x F)) u - (… - (ip (lc (slN s) x P)) (lc (slN s) x Q) + (… - (ip (lc (slN s) x F)) (lc (slN s) x Q) - (ip (lc (slN s) x Q)) (lc (slN s) x F) + (ip (lc (slN s) x Q)) (lc (slN s) x Q)) / kap) ≤ ((Ko 1) u) u -/ rwa [inv_mul_eq_div]
  --> ⊢ ∀ i < slN s, ∀ j < slN s, … = (ip (F i)) (P j) + (ip (P i)) (F j) - (ip (P i)) (Q j) + kap⁻¹ * ((ip (F i)) (F j) - (ip (F i)) (Q j) - (ip (Q i)) (F j) + (ip (Q i)) (Q j))
  · intro i hi j hj
    --> i : ℕ;  hi : i < slN s;  j : ℕ;  hj : j < slN s
    have a := (fn_ok h hs hi).2.2.1
    --> a : fnO s i ≤ 1
    have b := (fn_ok h hs hj).2.2.1
    --> b : fnO s j ≤ 1
    simp (disch := omega) only [slI_eq h hs hi hj]
    --> ⊢ ((Ko (fnO s i)) (fn s i 0)) (fn s j 1) + ((Ko (fnO s j)) (fn s i 1)) (fn s j 0) - ((Ko 1) (fn s i 1)) (fn s j 1) + (((Ko (fnO s i + fnO s j)) (fn s i 0)) (fn s j 0) - ((Ko (fnO s i + 1)) (fn s i 0)) (fn s j 1) - ((Ko (1 + fnO s j)) (fn s i 1)) (fn s j 0) + ((Ko 2) (fn s i 1)) (fn s j 1)) / kap = …
    have k2 := Ko_add 1 1 (fn s i 1) (fn s j 1)
    --> k2 : ((Ko (1 + 1)) (fn s i 1)) (fn s j 1) = (ip ((Kop ^ 1) (fn s i 1))) ((Kop ^ 1) (fn s j 1))
    have k0 := Ko_add (fnO s i) 0 (fn s i 0) (fn s j 1)
    --> k0 : ((Ko (fnO s i + 0)) (fn s i 0)) (fn s j 1) = (ip ((Kop ^ fnO s i) (fn s i 0))) ((Kop ^ 0) (fn s j 1))
    rw [add_zero] at k0
    --> k0 : ((Ko (fnO s i)) (fn s i 0)) (fn s j 1) = (ip ((Kop ^ fnO s i) (fn s i 0))) ((Kop ^ 0) (fn s j 1))
    rw [Ko_add (fnO s i) (fnO s j), Ko_add (fnO s i) 1, Ko_add 1 (fnO s j), k2, k0, inv_mul_eq_div]
    --> ⊢ (ip ((Kop ^ fnO s i) (fn s i 0))) ((Kop ^ 0) (fn s j 1)) + … - ((Ko 1) (fn s i 1)) (fn s j 1) + ((ip ((Kop ^ fnO s i) (fn s i 0))) ((Kop ^ fnO s j) (fn s j 0)) - (ip ((Kop ^ fnO s i) (fn s i 0))) ((Kop ^ 1) (fn s j 1)) - (ip ((Kop ^ 1) (fn s i 1))) ((Kop ^ fnO s j) (fn s j 0)) + (ip ((Kop ^ 1) (fn s i 1))) ((Kop ^ 1) (fn s j 1))) / kap = … + … / kap
    simp [Ko_eq, F, P, Q]

lemma lowM_aux (u i) : dot (slN s) (lowM s i) (fl s u) = low s u i := by
  have o : lowO s i < 2 := by unfold lowO; /-> ⊢ (if i < lowE s then 1 else 0) < 2 -/ split_ifs <;> omega
  unfold lowM
  --> ⊢ dot (slN s) (fun j => ∑ p ∈ range (prN s (lowO s i)), if prJ s (lowO s i) p = j then lowC s i p else 0) (fl s u) = low s u i
  rw [dot_sum, low, lowF, lc_left]
  --> ⊢ ∑ a ∈ range (prN s (lowO s i)), dot (slN s) (fun j => if prJ s (lowO s i) a = j then lowC s i a else 0) (fl s u) = ∑ a ∈ range (prN s (lowO s i)), lowC s i a * ((Ko (lowO s i)) (pr s (lowO s i) a)) u
  refine sumc fun p hp => ?_
  --> p : ℕ;  hp : p < prN s (lowO s i)
  --> ⊢ dot (slN s) (fun j => if prJ s (lowO s i) p = j then lowC s i p else 0) (fl s u) = lowC s i p * ((Ko (lowO s i)) (pr s (lowO s i) p)) u
  have := prJ_ok h hs o hp
  --> this : prJ s (lowO s i) p < slN s ∧ fnO s (prJ s (lowO s i) p) = lowO s i
  rw [dot_ite this.1, fl, this.2, pr]

lemma stage1 (f u : Fn) (z : ℕ → ℝ) : 2 * Ko 1 f u + 2 * dot (lowN s) z (low s u) - Dq s u ≤ Ko 1 f f / slC s
    + ∑ J ∈ range (slN s), fl s f J * ∑ k ∈ range (gamN s J), gam s J k * fl s f (gamS s J + k)
    + 2 * ∑ i ∈ range (lowN s), z i * ∑ k ∈ range (gamN s (slN s + i)), gam s (slN s + i) k * fl s f (gamS s (slN s + i) + k)
    + quad (lowN s) (gam2 s) z := by
  have c0 := slC_pos h hs
  --> c0 : 0 < slC s
  obtain ⟨w, rfl⟩ : ∃ w, u = w + (1 / slC s) • f := ⟨u - (1 / slC s) • f, by abel⟩
  --> ⊢ 2 * ((Ko 1) f) (w + (1 / slC s) • f) + 2 * dot (lowN s) z (low s (w + (1 / slC s) • f)) - Dq s (w + (1 / slC s) • f) ≤ …
  obtain ⟨x, e, q⟩ := gram_aux h hs w
  --> x : ℕ → ℝ;  e : ∀ i < slN s, dot (slN s) (fun j => slG s j i) x = fl s w i
  --> q : quad (slN s) (fun i j => slG s j i) x ≤ ((Ko 1) w) w
  have P := psd_quad (h.O.2.2.1 s hs) (cat (slN s) x (cat (slN s) (fl s f) z))
  --> P : 0 ≤ quad (slN s + (slN s + lowN s)) (fun i j => oneM s i j) (cat (slN s) x (cat (slN s) (fl s f) z))
  have G (J) (hJ : J < slN s + lowN s) : dot (slN s) (gamM s J) (fl s f) = ∑ k ∈ range (gamN s J), gam s J k * fl s f (gamS s J + k) := by
    unfold gamM; rw [dot_sum]
    --> ⊢ ∑ a ∈ range (gamN s J), dot (slN s) (fun j => if gamS s J + a = j then gam s J a else 0) (fl s f) = …
    exact sumc fun k hk => dot_ite (by have := (h.O.2.1 s hs).2 J hJ; omega) _ _
  have SG (i) : dot (slN s) (fun j => slSG s j i) x = dot (slN s) (slS s i) (fl s w) := by
    unfold slSG; rw [dot_sum]; /-> ⊢ ∑ a ∈ range (slN s), dot (slN s) (fun j => slS s i a * slG s j a) x = dot (slN s) (slS s i) (fl s w) -/ exact sumc fun k hk => by rw [dot_mul, e k hk]
  have sp (R : ℕ → ℝ) : dot (slN s + (slN s + lowN s)) R (cat (slN s) x (cat (slN s) (fl s f) z)) = dot (slN s) R x + (dot (slN s) (fun j => R (slN s + j)) (fl s f) + dot (lowN s) (fun j => R (slN s + (slN s + j))) z) := by
    simp only [dot, sum_range_add, cat_r]
    --> ⊢ ∑ a ∈ range (slN s), R a * cat (slN s) x (cat (slN s) (fl s f) z) a + (∑ x ∈ range (slN s), R (slN s + x) * cat (slN s) (fl s f) z x + ∑ x ∈ range (lowN s), R (slN s + (slN s + x)) * z x) = ∑ a ∈ range (slN s), R a * x a + (∑ x ∈ range (slN s), R (slN s + x) * fl s f x + ∑ x ∈ range (lowN s), R (slN s + (slN s + x)) * z x)
    congr 1; /-> ⊢ ∑ a ∈ range (slN s), R a * cat (slN s) x (cat (slN s) (fl s f) z) a = ∑ a ∈ range (slN s), R a * x a -/ exact sumc fun i hi => by rw [cat_l hi]
    --> ⊢ ∑ x ∈ range (slN s), R (slN s + x) * cat (slN s) (fl s f) z x + ∑ x ∈ range (lowN s), R (slN s + (slN s + x)) * z x = ∑ x ∈ range (slN s), R (slN s + x) * fl s f x + ∑ x ∈ range (lowN s), R (slN s + (slN s + x)) * z x
    congr 1; /-> ⊢ ∑ x ∈ range (slN s), R (slN s + x) * cat (slN s) (fl s f) z x = ∑ x ∈ range (slN s), R (slN s + x) * fl s f x -/ exact sumc fun i hi => by rw [cat_l hi]
  have dc {n} {A : ℕ → ℝ} (B y : ℕ → ℝ) (H : ∀ i < n, A i = B i) : dot n A y = dot n B y := sumc fun i hi => by rw [H i hi]
  have d0 (n y) : dot n (fun _ => 0) y = 0 := by simp [dot]
  --> d0 : ∀ (n : ℕ) (y : ℕ → ℝ), dot n (fun x => 0) y = 0
  rw [quad_dot, ← dot, dot_comm, sp] at P
  --> P : 0 ≤ dot (slN s) (fun i => dot (slN s + (slN s + lowN s)) (fun j => oneM s i j) …) x + (dot (slN s) (fun j => dot (slN s + (slN s + lowN s)) (fun j_1 => oneM s (slN s + j) j_1) (cat (slN s) x (cat (slN s) (fl s f) z))) (fl s f) + dot (lowN s) (fun j => dot (slN s + (slN s + lowN s)) (fun j_1 => oneM s (slN s + (slN s + j)) j_1) (cat (slN s) x (cat (slN s) (fl s f) z))) z)
  rw [dc (fun i => slC s * dot (slN s) (fun j => slG s j i) x - ∑ k ∈ range (slN s), dot (slN s) (slS s k) (fl s w) * slG s i k) x ?ca,
    dc (fun i => -2 / slC s * dot (slN s) (slS s i) (fl s w) + (∑ k ∈ range (gamN s i), gam s i k * fl s f (gamS s i + k) - 1 / slC s ^ 2 * dot (slN s) (slS s i) (fl s f))) (fl s f) ?cb,
    dc (fun i => -2 * low s w i + (2 * ∑ k ∈ range (gamN s (slN s + i)), gam s (slN s + i) k * fl s f (gamS s (slN s + i) + k) - 2 / slC s * low s f i + dot (lowN s) (gam2 s i) z)) z ?cc] at P
  case ca =>
    --> ⊢ ∀ i < slN s, dot (slN s + (slN s + lowN s)) (fun j => oneM s i j) (cat (slN s) x (cat (slN s) (fl s f) z)) = slC s * dot (slN s) (fun j => slG s j i) x - ∑ k ∈ range (slN s), dot (slN s) (slS s k) (fl s w) * slG s i k
    intro i hi
    --> i : ℕ;  hi : i < slN s
    rw [sp, dc (fun j => slC s * slG s j i - ∑ k ∈ range (slN s), slG s i k * slSG s j k) x (fun j hj => by simp [oneM, hi, hj]), dot_sub, dot_sum]
    --> ⊢ dot (slN s) (fun j => slC s * slG s j i) x - ∑ a ∈ range (slN s), dot (slN s) (fun j => slG s i a * slSG s j a) x + (dot (slN s) (fun j => oneM s i (slN s + j)) (fl s f) + dot (lowN s) (fun j => oneM s i (slN s + (slN s + j))) z) = …
    simp only [dot_mul, SG]
    --> ⊢ … - ∑ x ∈ range (slN s), slG s i x * dot (slN s) (slS s x) (fl s w) + (dot (slN s) (fun j => oneM s i (slN s + j)) (fl s f) + dot (lowN s) (fun j => oneM s i (slN s + (slN s + j))) z) = slC s * dot (slN s) (fun j => slG s j i) x - …
    simp [oneM, hi, d0, mul_comm]
  case cb =>
    --> P : 0 ≤ dot (slN s) (fun i => slC s * dot (slN s) (fun j => slG s j i) x - ∑ k ∈ range (slN s), dot (slN s) (slS s k) (fl s w) * slG s i k) x + …
    --> ⊢ ∀ i < slN s, dot (slN s + (slN s + lowN s)) (fun j => oneM s (slN s + i) j) (cat (slN s) x (cat (slN s) (fl s f) z)) = -2 / slC s * dot (slN s) (slS s i) (fl s w) + (∑ k ∈ range (gamN s i), gam s i k * fl s f (gamS s i + k) - 1 / slC s ^ 2 * dot (slN s) (slS s i) (fl s f))
    intro i hi
    --> i : ℕ;  hi : i < slN s
    rw [sp, dc (fun j => -2 / slC s * slSG s j i) x (fun j hj => by simp [oneM, hi, hj]),
      dc (fun j => gamM s i j - 1 / slC s ^ 2 * slS s i j) (fl s f) (fun j hj => by simp [oneM, hi, hj]), dot_sub, dot_mul, dot_mul, SG, G i (by omega)]
    --> ⊢ … + (… - … + dot (lowN s) (fun j => oneM s (slN s + i) (slN s + (slN s + j))) z) = -2 / slC s * dot (slN s) (slS s i) (fl s w) + (∑ k ∈ range (gamN s i), gam s i k * fl s f (gamS s i + k) - 1 / slC s ^ 2 * dot (slN s) (slS s i) (fl s f))
    simp [oneM, hi, d0]
  case cc =>
    --> P : 0 ≤ dot (slN s) (fun i => slC s * dot (slN s) (fun j => slG s j i) x - ∑ k ∈ range (slN s), dot (slN s) (slS s k) (fl s w) * slG s i k) x + (dot (slN s) (fun i => -2 / slC s * dot (slN s) (slS s i) (fl s w) + (∑ k ∈ range (gamN s i), gam s i k * fl s f (gamS s i + k) - 1 / slC s ^ 2 * dot (slN s) (slS s i) (fl s f))) (fl s f) + …)
    --> ⊢ ∀ i < lowN s, dot (slN s + (slN s + lowN s)) (fun j => oneM s (slN s + (slN s + i)) j) (cat (slN s) x (cat (slN s) (fl s f) z)) = -2 * low s w i + (2 * … - 2 / slC s * low s f i + dot (lowN s) (gam2 s i) z)
    intro i hi
    --> i : ℕ;  hi : i < lowN s
    rw [sp, dc (fun j => -2 * ∑ k ∈ range (slN s), lowM s i k * slG s j k) x (fun j hj => by simp [oneM, hj]),
      dc (fun j => 2 * gamM s (slN s + i) j - 2 / slC s * lowM s i j) (fl s f) (fun j hj => by simp [oneM, hj]), dot_sub, dot_mul, dot_mul, dot_mul, G _ (by omega), lowM_aux h hs, ← lowM_aux h hs w, dot_sum]
    --> ⊢ -2 * ∑ a ∈ range (slN s), dot (slN s) (fun j => lowM s i a * slG s j a) x + (… + dot (lowN s) (fun j => oneM s (slN s + (slN s + i)) (slN s + (slN s + j))) z) = -2 * dot (slN s) (lowM s i) (fl s w) + (2 * ∑ k ∈ range (gamN s (slN s + i)), gam s (slN s + i) k * fl s f (gamS s (slN s + i) + k) - 2 / slC s * low s f i + dot (lowN s) (gam2 s i) z)
    congr 2
    --> ⊢ ∑ a ∈ range (slN s), dot (slN s) (fun j => lowM s i a * slG s j a) x = dot (slN s) (lowM s i) (fl s w)
    · exact sumc fun k hk => by rw [dot_mul, e k hk]
    --> ⊢ dot (lowN s) (fun j => oneM s (slN s + (slN s + i)) (slN s + (slN s + j))) z = dot (lowN s) (gam2 s i) z
    · simp [oneM]
  rw [dot_sub, dot_sum] at P
  simp only [dot_sub, dot_add, dot_mul] at P
  rw [sumc (g := fun k => fl s w k * dot (slN s) (slS s k) (fl s w)) (fun k hk => by rw [e k hk, mul_comm])] at P
  have B (n) (M : ℕ → ℕ → ℝ) (a b) : dot n (fun i => dot n (M i) a) b = bil n n M b a := by rw [dot_comm, bil_dot]; /-> ⊢ (dot n b fun i => dot n (M i) a) = ∑ i ∈ range n, b i * dot n (M i) a -/ rfl
  have Q (n M a) : bil n n M a a = quad n M a := rfl
  simp only [B, Q, ← quad_dot] at P
  have l1 : dot (lowN s) z (low s (w + (1 / slC s) • f)) = dot (lowN s) (low s w) z + 1 / slC s * dot (lowN s) (low s f) z := by
    rw [← dot_mul, ← dot_add, dot_comm]; congr 1; ext; /-> ⊢ low s (w + (1 / slC s) • f) x✝ = low s w x✝ + 1 / slC s * low s f x✝ -/ simp [low]
  have sy : bil (slN s) (slN s) (slS s) (fl s w) (fl s f) = bil (slN s) (slN s) (slS s) (fl s f) (fl s w) := by
    unfold bil; rw [sum_comm]; /-> ⊢ ∑ y ∈ range (slN s), ∑ x ∈ range (slN s), fl s w x * slS s x y * fl s f y = ∑ i ∈ range (slN s), ∑ j ∈ range (slN s), fl s f i * slS s i j * fl s w j -/ exact sumc fun _ _ => sumc fun _ _ => by unfold slS; /-> x✝² : x✝³ < slN s;  x✝ : x✝¹ < slN s  ⊢ fl s w x✝¹ * ((slS0 s x✝¹ x✝³ + slS0 s x✝³ x✝¹) / 2) * fl s f x✝³ = fl s f x✝³ * ((slS0 s x✝³ x✝¹ + slS0 s x✝¹ x✝³) / 2) * fl s w x✝¹ -/ ring
  have l2 : quad (slN s) (slS s) (fl s (w + (1 / slC s) • f)) = quad (slN s) (slS s) (fl s w) + 1 / slC s * (bil (slN s) (slN s) (slS s) (fl s w) (fl s f) + bil (slN s) (slN s) (slS s) (fl s f) (fl s w)) + 1 / slC s ^ 2 * quad (slN s) (slS s) (fl s f) := by
    simp only [quad, bil, mul_sum, ← sum_add_distrib]
    --> ⊢ ∑ i ∈ range (slN s), ∑ j ∈ range (slN s), fl s (w + (1 / slC s) • f) i * slS s i j * fl s (w + (1 / slC s) • f) j = ∑ x ∈ range (slN s), ∑ x_1 ∈ range (slN s), (fl s w x * slS s x x_1 * fl s w x_1 + 1 / slC s * (fl s w x * slS s x x_1 * fl s f x_1 + fl s f x * slS s x x_1 * fl s w x_1) + 1 / slC s ^ 2 * (fl s f x * slS s x x_1 * fl s f x_1))
    exact sumc fun _ _ => sumc fun _ _ => by simp only [fl, map_add, map_smul, smul_eq_mul]; /-> x✝² : x✝³ < slN s;  x✝ : x✝¹ < slN s  ⊢ (long) -/ ring
  have l3 : slC s * Ko 1 (w + (1 / slC s) • f) (w + (1 / slC s) • f) = slC s * Ko 1 w w + 2 * Ko 1 f (w + (1 / slC s) • f) - Ko 1 f f / slC s := by
    simp only [map_add, map_smul, LinearMap.add_apply, LinearMap.smul_apply, smul_eq_mul, Ko_symm 1 w f]; field_simp; /-> ⊢ slC s * (slC s * ((Ko 1) w) w + ((Ko 1) f) w) + (slC s * ((Ko 1) f) w + ((Ko 1) f) f) = slC s ^ 2 * ((Ko 1) w) w + (slC s * ((Ko 1) f) w + ((Ko 1) f) f) * 2 - ((Ko 1) f) f -/ ring
  rw [Dq, l1, l2, l3, sy]
  --> ⊢ … + 2 * (dot (lowN s) (low s w) z + 1 / slC s * dot (lowN s) (low s f) z) - (slC s * ((Ko 1) w) w + 2 * ((Ko 1) f) (w + (1 / slC s) • f) - ((Ko 1) f) f / slC s - (quad (slN s) (slS s) (fl s w) + 1 / slC s * (bil (slN s) (slN s) (slS s) (fl s f) (fl s w) + bil (slN s) (slN s) (slS s) (fl s f) (fl s w)) + 1 / slC s ^ 2 * quad (slN s) (slS s) (fl s f))) ≤ …
  have m (n) (a b : ℕ → ℝ) : ∑ i ∈ range n, a i * b i = dot n b a := dot_comm ..
  rw [m (slN s), m (lowN s)]
  --> ⊢ … ≤ ((Ko 1) f) f / slC s + dot (slN s) (fun J => …) (fl s f) + 2 * dot (lowN s) (fun i => …) z + quad (lowN s) (gam2 s) z
  linear_combination P + slC s * q

lemma pc_aux {d} (hd : d < 2) (u) : At (slT s d) (slP s d) u ≤ tTh (slT s d) * Ko 1 u u + quad (slN s) (pcS s d) (fl s u) := by
  have ht := slT_lt h hs hd
  --> ht : slT s d < nTy
  have g := (h.O.1 s hs).2 d hd
  --> g : ∀ a < gNum (slT s d), gFn s d a < slN s ∧ fnS s (gFn s d a) = d ∧ fnM s (gFn s d a) = gOff (slT s d) + a ∧ fnO s (gFn s d a) = 1
  have g1 (a) (ha : a < gNum (slT s d)) : fn s (gFn s d a) 0 = gF (slT s d) (slP s d) a := by
    simp [fn, gF, fnT, fnA, fnR, gAn, gRa, g a ha]
  have g2 (a) (ha : a < gNum (slT s d)) : fl s u (gFn s d a) = Ko 1 (gF (slT s d) (slP s d) a) u := by
    rw [fl, g1 a ha, (g a ha).2.2.2]
  have J {p} (hp : p < prN s 1) := prJ_ok h hs (by omega) hp
  --> J : ∀ {p : ℕ}, p < prN s 1 → prJ s 1 p < slN s ∧ fnO s (prJ s 1 p) = 1
  have B (p) (hp : p < prN s 1) (a) (ha : a < gNum (slT s d)) : pcB s d p a = Ko 1 (pr s 1 p) (gF (slT s d) (slP s d) a) := by
    rw [pcB, slI_eq h hs (J hp).1 (g a ha).1 (by omega), g1 a ha, pr]
  refine (piece h.toFA ht (slP s d) u (prN s 1) (pr s 1) (fun p => dot (slN s) (pcY s d p) (fl s u)) (fun p => dot (slN s) (pcZ s d p) (fl s u)) (pcA s d) ?_ ?_).trans_eq ?_
  --> ⊢ ∀ p < prN s 1, ∀ q < prN s 1, pcA s d p q = ((Wf (slT s d) (slP s d)) (pr s 1 p)) (pr s 1 q) - ∑ a ∈ range (gNum (slT s d)), (tC1 (slT s d) + tNu (slT s d) a) * ((Ko 1) (pr s 1 p)) (gF (slT s d) (slP s d) a) * ((Ko 1) (pr s 1 q)) (gF (slT s d) (slP s d) a)
  · intro p hp q hq
    --> p : ℕ;  hp : p < prN s 1;  q : ℕ;  hq : q < prN s 1
    rw [pcA, epW_eq h hs ht hp hq]; congr 1
    --> ⊢ ∑ a ∈ range (gNum (slT s d)), (tC1 (slT s d) + tNu (slT s d) a) * pcB s d p a * pcB s d q a = …
    exact sumc fun a ha => by rw [B p hp a ha, B q hq a ha]
  --> ⊢ ∀ p < prN s 1, dot (slN s) (pcZ s d p) (fl s u) = tTh (slT s d) * ((Ko 1) (pr s 1 p)) u - ∑ a ∈ range (gNum (slT s d)), tNu (slT s d) a * ((Ko 1) (pr s 1 p)) (gF (slT s d) (slP s d) a) * ((Ko 1) (gF (slT s d) (slP s d) a)) u
  · intro p hp
    --> p : ℕ;  hp : p < prN s 1
    unfold pcZ
    --> ⊢ dot (slN s) (fun j => (if prJ s 1 p = j then tTh (slT s d) else 0) - ∑ a ∈ range (gNum (slT s d)), if gFn s d a = j then tNu (slT s d) a * pcB s d p a else 0) (fl s u) = …
    rw [dot_sub, dot_sum, dot_ite (J hp).1, fl, (J hp).2]; congr 1
    --> ⊢ ∑ a ∈ range (gNum (slT s d)), dot (slN s) (fun j => …) (fl s u) = …
    exact sumc fun a ha => by rw [dot_ite (g a ha).1, g2 a ha, B p hp a ha]
  --> ⊢ tTh (slT s d) * ((Ko 1) u) u + (∑ a ∈ range (gNum (slT s d)), (1 - tNu (slT s d) a) * ((Ko 1) (gF (slT s d) (slP s d) a)) u ^ 2 + ∑ p ∈ range (prN s 1), dot (slN s) (pcY s d p) (fl s u) * ((dot (prN s 1) (pcA s d p) fun p => dot (slN s) (pcY s d p) (fl s u)) - 2 * dot (slN s) (pcZ s d p) (fl s u))) = …
  · unfold pcS
    --> ⊢ … = tTh (slT s d) * ((Ko 1) u) u + quad (slN s) (fun i j => (if i = j then ∑ a ∈ range (gNum (slT s d)), if gFn s d a = i then 1 - tNu (slT s d) a else 0 else 0) + ∑ p ∈ range (prN s 1), pcY s d p i * pcW s d p j) (fl s u)
    rw [quad_add, quad_diagonal, quad_AB]
    --> ⊢ … = tTh (slT s d) * ((Ko 1) u) u + (∑ i ∈ range (slN s), (∑ a ∈ range (gNum (slT s d)), …) * fl s u i ^ 2 + ∑ p ∈ range (prN s 1), dot (slN s) (pcY s d p) (fl s u) * dot (slN s) (pcW s d p) (fl s u))
    congr 2
    --> ⊢ ∑ a ∈ range (gNum (slT s d)), (1 - tNu (slT s d) a) * ((Ko 1) (gF (slT s d) (slP s d) a)) u ^ 2 = ∑ i ∈ range (slN s), (∑ a ∈ range (gNum (slT s d)), if gFn s d a = i then 1 - tNu (slT s d) a else 0) * fl s u i ^ 2
    · rw [← dot.eq_1 (slN s), dot_sum]
      --> ⊢ … = ∑ a ∈ range (gNum (slT s d)), dot (slN s) (fun i => …) fun i => fl s u i ^ 2
      exact sumc fun a ha => by rw [dot_ite (g a ha).1, g2 a ha]
    --> ⊢ ∑ p ∈ range (prN s 1), dot (slN s) (pcY s d p) (fl s u) * ((dot (prN s 1) (pcA s d p) fun p => dot (slN s) (pcY s d p) (fl s u)) - 2 * dot (slN s) (pcZ s d p) (fl s u)) = ∑ p ∈ range (prN s 1), dot (slN s) (pcY s d p) (fl s u) * dot (slN s) (pcW s d p) (fl s u)
    · unfold pcW
      --> ⊢ … = ∑ p ∈ range (prN s 1), dot (slN s) (pcY s d p) (fl s u) * dot (slN s) (fun j => ∑ q ∈ range (prN s 1), pcA s d p q * pcY s d q j - 2 * pcZ s d p j) (fl s u)
      simp only [dot_sub, dot_sum, dot_mul]; /-> ⊢ … = ∑ x ∈ range (prN s 1), dot (slN s) (pcY s d x) (fl s u) * (∑ x_1 ∈ range (prN s 1), pcA s d x x_1 * dot (slN s) (pcY s d x_1) (fl s u) - 2 * dot (slN s) (pcZ s d x) (fl s u)) -/ rfl

lemma one_le (u) : At (slT s 0) (slP s 0) u + At (slT s 1) (slP s 1) u + Dq s u ≤ (slC s + tTh (slT s 0) + tTh (slT s 1)) * Ko 1 u u
    + quad (orbN (slCert s)) (sosN (slCert s)) (fun a => ip (orb s a) u) + ∑ a ∈ range (lowN s), lowP s a * low s u a ^ 2 := by
  have a : quad (slN s) (slS s) (fl s u) = quad (slN s) (slS0 s) (fl s u) := by
    unfold slS
    --> ⊢ quad (slN s) (fun i j => (slS0 s i j + slS0 s j i) / 2) (fl s u) = quad (slN s) (slS0 s) (fl s u)
    simp only [div_eq_inv_mul]; rw [quad_mul, quad_add, quad_tr _ (slS0 s)]; /-> ⊢ 2⁻¹ * (quad (slN s) (slS0 s) (fl s u) + quad (slN s) (slS0 s) (fl s u)) = quad (slN s) (slS0 s) (fl s u) -/ ring
  have O (a) (ha : a < orbN (slCert s)) : dot (slN s) (orbM s a) (fl s u) = ip (orb s a) u := by
    unfold orbM
    --> ⊢ dot (slN s) (fun j => ∑ i ∈ range (orbK s a), if prJ s 0 (orbP s a i) = j then orbC s a i else 0) (fl s u) = (ip (orb s a)) u
    rw [dot_sum, orb, lc_left]
    --> ⊢ ∑ a_1 ∈ range (orbK s a), dot (slN s) (fun j => if prJ s 0 (orbP s a a_1) = j then orbC s a a_1 else 0) (fl s u) = ∑ a_1 ∈ range (orbK s a), orbC s a a_1 * (ip (pr s 0 (orbP s a a_1))) u
    refine sumc fun i hi => ?_
    --> i : ℕ;  hi : i < orbK s a
    --> ⊢ dot (slN s) (fun j => if prJ s 0 (orbP s a i) = j then orbC s a i else 0) (fl s u) = orbC s a i * (ip (pr s 0 (orbP s a i))) u
    have := prJ_ok h hs (by omega) (orbP_lt h hs ha hi)
    --> this : prJ s 0 (orbP s a i) < slN s ∧ fnO s (prJ s 0 (orbP s a i)) = 0
    rw [dot_ite this.1, fl, this.2, pr, Ko_zero]
  have b : quad (slN s) (slS0 s) (fl s u) = quad (slN s) (pcS s 0) (fl s u) + quad (slN s) (pcS s 1) (fl s u) - quad (orbN (slCert s)) (sosN (slCert s)) (fun a => ip (orb s a) u) - ∑ a ∈ range (lowN s), lowP s a * low s u a ^ 2 := by
    unfold slS0
    --> ⊢ quad (slN s) (fun i j => pcS s 0 i j + pcS s 1 i j - ∑ a ∈ range (orbN (slCert s)), orbM s a i * orbNM s a j - ∑ a ∈ range (lowN s), lowM s a i * (lowP s a * lowM s a j)) (fl s u) = …
    rw [quad_sub, quad_sub, quad_add, quad_AB, quad_AB]
    --> ⊢ … - ∑ p ∈ range (orbN (slCert s)), dot (slN s) (orbM s p) (fl s u) * dot (slN s) (orbNM s p) (fl s u) - ∑ p ∈ range (lowN s), dot (slN s) (lowM s p) (fl s u) * dot (slN s) (fun j => lowP s p * lowM s p j) (fl s u) = (quad (slN s) (pcS s 0) (fl s u) + quad (slN s) (pcS s 1) (fl s u) - …) - …
    congr 1
    --> ⊢ quad (slN s) (pcS s 0) (fl s u) + quad (slN s) (pcS s 1) (fl s u) - ∑ p ∈ range (orbN (slCert s)), dot (slN s) (orbM s p) (fl s u) * dot (slN s) (orbNM s p) (fl s u) = quad (slN s) (pcS s 0) (fl s u) + quad (slN s) (pcS s 1) (fl s u) - quad (orbN (slCert s)) (sosN (slCert s)) fun a => (ip (orb s a)) u
    · congr 1
      --> ⊢ ∑ p ∈ range (orbN (slCert s)), dot (slN s) (orbM s p) (fl s u) * dot (slN s) (orbNM s p) (fl s u) = quad (orbN (slCert s)) (sosN (slCert s)) fun a => (ip (orb s a)) u
      rw [quad_dot]; refine sumc fun a ha => ?_
      --> a : ℕ;  ha : a < orbN (slCert s)
      --> ⊢ dot (slN s) (orbM s a) (fl s u) * dot (slN s) (orbNM s a) (fl s u) = (ip (orb s a)) u * dot (orbN (slCert s)) (sosN (slCert s) a) fun a => (ip (orb s a)) u
      unfold orbNM
      --> ⊢ dot (slN s) (orbM s a) (fl s u) * dot (slN s) (fun j => ∑ b ∈ range (orbN (slCert s)), sosN (slCert s) a b * orbM s b j) (fl s u) = …
      rw [O a ha, dot_sum]; congr 1
      --> ⊢ ∑ a_1 ∈ range (orbN (slCert s)), dot (slN s) (fun j => sosN (slCert s) a a_1 * orbM s a_1 j) (fl s u) = …
      exact sumc fun b hb => by rw [dot_mul, O b hb]
    --> ⊢ ∑ p ∈ range (lowN s), dot (slN s) (lowM s p) (fl s u) * dot (slN s) (fun j => lowP s p * lowM s p j) (fl s u) = ∑ a ∈ range (lowN s), lowP s a * low s u a ^ 2
    · exact sumc fun a _ => by rw [dot_mul, lowM_aux h hs]; /-> a : ℕ;  x✝ : a < lowN s  ⊢ low s u a * (lowP s a * low s u a) = lowP s a * low s u a ^ 2 -/ ring
  rw [Dq, a, b]
  --> ⊢ … + (slC s * ((Ko 1) u) u - ((quad (slN s) (pcS s 0) (fl s u) + quad (slN s) (pcS s 1) (fl s u) - …) - …)) ≤ ((slC s + tTh (slT s 0) + tTh (slT s 1)) * ((Ko 1) u) u + quad (orbN (slCert s)) (sosN (slCert s)) fun a => (ip (orb s a)) u) + ∑ a ∈ range (lowN s), lowP s a * low s u a ^ 2
  linarith [pc_aux h hs (d := 0) (by omega) u, pc_aux h hs (d := 1) (by omega) u]

end LB
end
end

-- Module PTwo
section
noncomputable section
namespace LB
open QM Real Finset Numerics
def hF (t : ℕ) (c : Space) (a : ℕ) : Fn := mem t (memA t a) (memR t a) c
lemma in0_aux (h : Fam.Facts) {u t L : ℕ} {y z Z q : ℝ} {CY CZ EE : ℕ → ℕ → ℝ} {NA NB AN : ℕ → ℕ → ℕ → ℕ → ℝ} {NC IN : ℕ → ℕ → ℕ → ℕ → ℕ → ℝ} {PM HF RD : ℕ → ℕ → ℕ → ℝ}
    (eL : L = famL u + famL t) (eq : q = (0 - y) ^ 2 + (Z - z) ^ 2)
    (eY : ∀ n j, CY n j = qm_gauss_coefficient n j (0 - y)) (eZ : ∀ n j, CZ n j = qm_gauss_coefficient n j (Z - z))
    (eA : ∀ a b c j, NA a b c j = if a + b + c ≤ L + 2 then cf0 a (a / 2) * ∑ i ∈ range (j + 1 - a / 2), CY b i * CZ c (j - a / 2 - i) else 0)
    (eB : ∀ a b c j, NB a b c j = if a + b + c ≤ L then kap * NA a b c j - (NA (a + 2) b c j + NA a (b + 2) c j + NA a b (c + 2) j) / 2 else 0)
    (eC : ∀ o a b c j, NC o a b c j = if o = 0 then NA a b c j else NB a b c j)
    (eN : ∀ o A B j, AN o A B j = if j ≤ angL A + angL B + 2 * o then (-1) ^ angL A * ∑ k ∈ range (angN A), ∑ l ∈ range (angN B), angC A k * angC B l * NC o (angX A k 0 + angX B l 0) (angX A k 1 + angX B l 1) (angX A k 2 + angX B l 2) j else 0)
    (eE : ∀ e f, EE e f = exp (muE e f * q)) (eP : ∀ f j e, PM f j e = EE e f * muP e f j)
    (eH : ∀ r j f, HF r j f = if j ≤ radL u r + famL t + 2 then ∑ k ∈ range (radN u r), radC u r k * PM f j (radS u r + k) else 0)
    (eR : ∀ r p j, RD r p j = if j ≤ radL u r + radL t p + 2 then ∑ k ∈ range (radN t p), radC t p k * HF r j (radS t p + k) else 0)
    (eI : ∀ o A r B p, IN o A r B p = ∑ j ∈ range (angL A + angL B + 2 * o + 1), AN o A B j * RD r p j)
    (hu : u < nTy) (ht : t < nTy) {o i a} (ho : o ≤ 1) (hi : i < famN u) (ha : a < famN t) :
    IN o (memA u i) (memR u i) (memA t a) (memR t a) = Ko o (hF u (pt 0 Z) i) (hF t (pt y z) a) := by
  obtain ⟨a1, -, a2, a3⟩ := mem_ok h hu hi
  --> a1 : memA u i < nAng;  a2 : angL (memA u i) ≤ famL u;  a3 : radL u (memR u i) = angL (memA u i)
  obtain ⟨b1, -, b2, b3⟩ := mem_ok h ht ha
  --> b1 : memA t a < nAng;  b2 : angL (memA t a) ≤ famL t;  b3 : radL t (memR t a) = angL (memA t a)
  rw [hF, hF, two_mem h (y := 0 - y) (z := Z - z) (by ext k; fin_cases k <;> simp [pt]) a1 b1, eI]
  --> ⊢ ∑ j ∈ range (angL (memA u i) + angL (memA t a) + 2 * o + 1), AN o (memA u i) (memA t a) j * RD (memR u i) (memR t a) j = ∑ j ∈ range (angL (memA u i) + angL (memA t a) + 2 * o + 1), cA (0 - y) (Z - z) o (memA u i) (memA t a) j * cR ((0 - y) ^ 2 + (Z - z) ^ 2) u (memR u i) t (memR t a) j
  refine sumc fun j hj => ?_
  --> j : ℕ;  hj : j < angL (memA u i) + angL (memA t a) + 2 * o + 1
  --> ⊢ AN o (memA u i) (memA t a) j * RD (memR u i) (memR t a) j = cA (0 - y) (Z - z) o (memA u i) (memA t a) j * cR ((0 - y) ^ 2 + (Z - z) ^ 2) u (memR u i) t (memR t a) j
  congr 1
  --> ⊢ AN o (memA u i) (memA t a) j = cA (0 - y) (Z - z) o (memA u i) (memA t a) j
  · rw [eN, if_pos (by omega), cA]; congr 1
    refine sumc fun k hk => sumc fun l hl => ?_
    --> k : ℕ;  hk : k < angN (memA u i);  l : ℕ;  hl : l < angN (memA t a)
    --> ⊢ angC (memA u i) k * angC (memA t a) l * NC o (angX (memA u i) k 0 + angX (memA t a) l 0) (angX (memA u i) k 1 + angX (memA t a) l 1) (angX (memA u i) k 2 + angX (memA t a) l 2) j = angC (memA u i) k * angC (memA t a) l * cN (0 - y) (Z - z) o (angX (memA u i) k 0 + angX (memA t a) l 0) (angX (memA u i) k 1 + angX (memA t a) l 1) (angX (memA u i) k 2 + angX (memA t a) l 2) j
    have := h.1 _ a1 k hk; have := h.1 _ b1 l hl
    --> this✝ : angX (memA u i) k 0 + angX (memA u i) k 1 + angX (memA u i) k 2 = angL (memA u i)
    --> this : angX (memA t a) l 0 + angX (memA t a) l 1 + angX (memA t a) l 2 = angL (memA t a)
    congr 1
    --> ⊢ NC o (angX (memA u i) k 0 + angX (memA t a) l 0) (angX (memA u i) k 1 + angX (memA t a) l 1) (angX (memA u i) k 2 + angX (memA t a) l 2) j = cN (0 - y) (Z - z) o (angX (memA u i) k 0 + angX (memA t a) l 0) (angX (memA u i) k 1 + angX (memA t a) l 1) (angX (memA u i) k 2 + angX (memA t a) l 2) j
    interval_cases o
    --> ho : 0 ≤ 1;  hj : j < angL (memA u i) + angL (memA t a) + 2 * 0 + 1
    --> ⊢ NC 0 … … … j = cN (0 - y) (Z - z) 0 … … … j
    · rw [eC, if_pos rfl, eA, if_pos (by omega)]; /-> ⊢ cf0 … (… / 2) * ∑ i_1 ∈ range (j + 1 - (angX (memA u i) k 0 + angX (memA t a) l 0) / 2), CY … i_1 * CZ … (j - (angX (memA u i) k 0 + angX (memA t a) l 0) / 2 - i_1) = cN (0 - y) (Z - z) 0 (angX (memA u i) k 0 + angX (memA t a) l 0) (angX (memA u i) k 1 + angX (memA t a) l 1) (angX (memA u i) k 2 + angX (memA t a) l 2) j -/ simp only [cN, eY, eZ]
    --> ho : 1 ≤ 1;  hj : j < angL (memA u i) + angL (memA t a) + 2 * 1 + 1
    --> ⊢ NC 1 … … … j = cN (0 - y) (Z - z) 1 … … … j
    · rw [eC, if_neg (by omega), eB, eA, eA, eA, eA]
      iterate 5 rw [if_pos (by omega)]
      simp only [cN, eY, eZ]
  --> ⊢ RD (memR u i) (memR t a) j = cR ((0 - y) ^ 2 + (Z - z) ^ 2) u (memR u i) t (memR t a) j
  · rw [eR, if_pos (by omega), cR]
    --> ⊢ ∑ k ∈ range (radN t (memR t a)), radC t (memR t a) k * HF (memR u i) j (radS t (memR t a) + k) = ∑ k ∈ range (radN t (memR t a)), radC t (memR t a) k * ∑ i_1 ∈ range (radN u (memR u i)), radC u (memR u i) i_1 * (rexp (muE (radS u (memR u i) + i_1) (radS t (memR t a) + k) * ((0 - y) ^ 2 + (Z - z) ^ 2)) * muP (radS u (memR u i) + i_1) (radS t (memR t a) + k) j)
    refine sumc fun k hk => ?_
    --> k : ℕ;  hk : k < radN t (memR t a)
    --> ⊢ radC t (memR t a) k * HF (memR u i) j (radS t (memR t a) + k) = radC t (memR t a) k * ∑ i_1 ∈ range (radN u (memR u i)), radC u (memR u i) i_1 * (rexp (muE (radS u (memR u i) + i_1) (radS t (memR t a) + k) * ((0 - y) ^ 2 + (Z - z) ^ 2)) * muP (radS u (memR u i) + i_1) (radS t (memR t a) + k) j)
    rw [eH, if_pos (by omega)]; /-> ⊢ radC t (memR t a) k * ∑ k_1 ∈ range (radN u (memR u i)), radC u (memR u i) k_1 * PM (radS t (memR t a) + k) j (radS u (memR u i) + k_1) = … -/ simp only [eP, eE, eq]
def LL (s t : ℕ) (c : Space) (u : Fn) : ℕ → ℝ := cat (lowN s) (low s u) fun a => Ko 1 (hF t c a) u
section
variable (h : FS) {v s t : ℕ} {y z : ℝ} (hs : s < nSl) (ht : t < nTy) (V : VT v s t y z (lowE s) (lowN s) (famN t) (gNum t))
include h hs ht
lemma in_aux {o j a} (ho : o ≤ 1) (hj : j < slN s) (ha : a < famN t) : V.IN o j a = Ko o (fn s j 0) (hF t (pt y z) a) := by
  obtain ⟨a1, -, -, a2, a3⟩ := fn_ok h hs hj
  --> a1 : fnT s j < nTy;  a2 : fnS s j < 2;  a3 : fnM s j < famN (fnT s j)
  simp only [V.eIN, fn, fnA, fnR, fnT, if_true] at *
  --> a1 : slT s (fnS s j) < nTy;  a3 : fnM s j < famN (slT s (fnS s j))
  --> ⊢ (if fnS s j = 0 then V.IN0 o (memA (slT s (fnS s j)) (fnM s j)) (memR (slT s (fnS s j)) (fnM s j)) (memA t a) (memR t a) else V.IN1 o (memA (slT s (fnS s j)) (fnM s j)) (memR (slT s (fnS s j)) (fnM s j)) (memA t a) (memR t a)) = ((Ko o) (mem (slT s (fnS s j)) (memA (slT s (fnS s j)) (fnM s j)) (memR (slT s (fnS s j)) (fnM s j)) (slP s (fnS s j)))) (hF t (pt y z) a)
  generalize fnS s j = d at *
  --> d : ℕ;  a1 : slT s d < nTy;  a2 : d < 2;  a3 : fnM s j < famN (slT s d)
  --> ⊢ (if d = 0 then V.IN0 o (memA (slT s d) (fnM s j)) (memR (slT s d) (fnM s j)) (memA t a) (memR t a) else V.IN1 o (memA (slT s d) (fnM s j)) (memR (slT s d) (fnM s j)) (memA t a) (memR t a)) = ((Ko o) (mem (slT s d) (memA (slT s d) (fnM s j)) (memR (slT s d) (fnM s j)) (slP s d))) (hF t (pt y z) a)
  interval_cases d
  --> a1 : slT s 0 < nTy;  a2 : 0 < 2;  a3 : fnM s j < famN (slT s 0)
  --> ⊢ (if 0 = 0 then V.IN0 o (memA (slT s 0) (fnM s j)) (memR (slT s 0) (fnM s j)) (memA t a) (memR t a) else V.IN1 o (memA (slT s 0) (fnM s j)) (memR (slT s 0) (fnM s j)) (memA t a) (memR t a)) = ((Ko o) (mem (slT s 0) (memA (slT s 0) (fnM s j)) (memR (slT s 0) (fnM s j)) (slP s 0))) (hF t (pt y z) a)
  · exact in0_aux h.F V.eL0 V.eq0 V.eCY0 V.eCZ0 V.eNA0 V.eNB0 V.eNC0 V.eAN0 V.eEE0 V.ePM0 V.eHF0 V.eRD0 V.eIN0 a1 ht ho a3 ha
  --> a1 : slT s 1 < nTy;  a2 : 1 < 2;  a3 : fnM s j < famN (slT s 1)
  --> ⊢ (if 1 = 0 then V.IN0 o (memA (slT s 1) (fnM s j)) (memR (slT s 1) (fnM s j)) (memA t a) (memR t a) else V.IN1 o (memA (slT s 1) (fnM s j)) (memR (slT s 1) (fnM s j)) (memA t a) (memR t a)) = ((Ko o) (mem (slT s 1) (memA (slT s 1) (fnM s j)) (memR (slT s 1) (fnM s j)) (slP s 1))) (hF t (pt y z) a)
  · exact in0_aux h.F V.eL1 V.eq1 V.eCY1 V.eCZ1 V.eNA1 V.eNB1 V.eNC1 V.eAN1 V.eEE1 V.ePM1 V.eHF1 V.eRD1 V.eIN1 a1 ht ho a3 ha
lemma bb_aux {j a} (hj : j < slN s) (ha : a < famN t) : V.BB a j = fl s (hF t (pt y z) a) j := by
  rw [V.eBB, in_aux h hs ht V (fn_ok h hs hj).2.2.1 hj ha]; /-> ⊢ ((Ko (fnO s j)) (fn s j 0)) (hF t (pt y z) a) = fl s (hF t (pt y z) a) j -/ rfl
lemma g0_aux (u x) : 2 * dot (lowN s + famN t) x (LL s t (pt y z) u) - quad (lowN s + famN t) V.G0 x ≤ Dq s u := by
  obtain ⟨a, b, rfl⟩ : ∃ a b, x = cat (lowN s) a b := ⟨x, fun i => x (lowN s + i), by
    --> ⊢ x = cat (lowN s) x fun i => x (lowN s + i)
    ext i; unfold cat; split_ifs; rfl; /-> i : ℕ;  h✝ : ¬i < lowN s  ⊢ x i = (fun i => x (lowN s + i)) (i - lowN s) -/ exact congrArg x (by omega)⟩
  --> ⊢ 2 * dot (lowN s + famN t) (cat (lowN s) a b) (LL s t (pt y z) u) - quad (lowN s + famN t) V.G0 (cat (lowN s) a b) ≤ Dq s u
  set f := lc (famN t) b (hF t (pt y z))
  have S := stage1 h hs f u a
  --> S : 2 * ((Ko 1) f) u + 2 * dot (lowN s) a (low s u) - Dq s u ≤ ((Ko 1) f) f / slC s + ∑ J ∈ range (slN s), fl s f J * ∑ k ∈ range (gamN s J), gam s J k * fl s f (gamS s J + k) + 2 * ∑ i ∈ range (lowN s), a i * ∑ k ∈ range (gamN s (slN s + i)), gam s (slN s + i) k * fl s f (gamS s (slN s + i) + k) + quad (lowN s) (gam2 s) a
  have B (j) (hj : j < slN s) : dot (famN t) (fun a => V.BB a j) b = fl s f j := by
    rw [fl, lc_right]; /-> ⊢ dot (famN t) (fun a => V.BB a j) b = ∑ a ∈ range (famN t), b a * ((Ko (fnO s j)) (fn s j 0)) (hF t (pt y z) a) -/ exact sumc fun a ha => by beta_reduce; rw [bb_aux h hs ht V hj ha, mul_comm]; /-> S : 2 * ((Ko 1) f) u + 2 * dot (lowN s) a✝ (low s u) - Dq s u ≤ … + 2 * ∑ i ∈ range (lowN s), a✝ i * … + quad (lowN s) (gam2 s) a✝;  a : ℕ;  ha : a < famN t  ⊢ b a * fl s (hF t (pt y z) a) j = b a * ((Ko (fnO s j)) (fn s j 0)) (hF t (pt y z) a) -/ rfl
  have G (J) (hJ : J < slN s + lowN s) : dot (famN t) (fun a => V.GB a J) b = ∑ k ∈ range (gamN s J), gam s J k * fl s f (gamS s J + k) := by
    simp only [V.eGB]; rw [dot_sum]
    --> ⊢ ∑ a ∈ range (gamN s J), dot (famN t) (fun a_1 => gam s J a * V.BB a_1 (gamS s J + a)) b = …
    exact sumc fun k hk => by rw [dot_mul, B _ (by have := (h.O.2.1 s hs).2 J hJ; /-> k : ℕ;  hk : k < gamN s J;  this : gamS s J + gamN s J ≤ slN s  ⊢ gamS s J + k < slN s -/ omega)]
  rw [quad_cat (gam2 s) (fun i j => 2 * V.GB j (slN s + i)) (fun _ _ => 0) (fun i j => 1 / slC s * Ko 1 (hF t (pt y z) i) (hF t (pt y z) j) + ∑ J ∈ range (slN s), V.BB i J * V.GB j J)
    (fun i hi j hj => by simp [V.eG0, hi, hj]) (fun i hi j hj => by simp [V.eG0, hi]) (fun i hi j hj => by simp [V.eG0, hj])
    (fun i hi j hj => by simp [V.eG0, hF, gInt_one h.F ht (pt y z) (mem_ok h.F ht hi).1 (mem_ok h.F ht hj).1 one_le_two]),
    quad_add, quad_mul, quad_AB _ _ (fun J i => V.BB i J) (fun J j => V.GB j J), lc_lc (Ko 1) (g := hF t (pt y z)) (h := hF t (pt y z)) (fun _ _ _ _ => rfl),
    sumc (n := slN s) (fun J hJ => by rw [B J hJ, G J (by omega)]), bil_dot,
    sumc (n := lowN s) (fun i hi => by rw [dot_mul, G _ (by omega), mul_left_comm]), ← mul_sum]
  --> ⊢ … - (quad (lowN s) (gam2 s) a + 2 * ∑ i ∈ range (lowN s), a i * ∑ k ∈ range (gamN s (slN s + i)), gam s (slN s + i) k * fl s f (gamS s (slN s + i) + k) + (bil (famN t) (lowN s) (fun x x_1 => 0) b a + (1 / slC s * ((Ko 1) (lc (famN t) b (hF t (pt y z)))) (lc (famN t) b (hF t (pt y z))) + ∑ i ∈ range (slN s), fl s f i * ∑ k ∈ range (gamN s i), gam s i k * fl s f (gamS s i + k)))) ≤ Dq s u
  have z0 : bil (famN t) (lowN s) (fun _ _ => 0) b a = 0 := by simp [bil]
  --> z0 : bil (famN t) (lowN s) (fun x x_1 => 0) b a = 0
  have d : dot (lowN s + famN t) (cat (lowN s) a b) (LL s t (pt y z) u) = dot (lowN s) a (low s u) + Ko 1 f u := by
    simp only [dot, LL, sum_range_add, cat_r, f, lc_left]; congr 1; /-> ⊢ ∑ a_1 ∈ range (lowN s), cat (lowN s) a b a_1 * cat (lowN s) (low s u) (fun a => ((Ko 1) (hF t (pt y z) a)) u) a_1 = ∑ a_1 ∈ range (lowN s), a a_1 * low s u a_1 -/ exact sumc fun i hi => by rw [cat_l hi, cat_l hi]
  rw [z0, d]
  --> ⊢ 2 * (dot (lowN s) a (low s u) + ((Ko 1) f) u) - (… + (0 + …)) ≤ Dq s u
  linear_combination S
lemma s0_aux (u) : quad (lowN s + famN t) V.S0 (LL s t (pt y z) u) ≤ Dq s u ∨ 82 < lowN s + famN t := by
  refine or_iff_not_imp_right.2 fun hn => ?_
  --> hn : ¬82 < lowN s + famN t  ⊢ quad (lowN s + famN t) V.S0 (LL s t (pt y z) u) ≤ Dq s u
  have sy (n) (M : ℕ → ℕ → ℝ) (x) : quad n (fun i j => (M i j + M j i) / 2) x = quad n M x := by
    simp only [div_eq_inv_mul]; rw [quad_mul, quad_add, quad_tr n M]; /-> ⊢ 2⁻¹ * (quad n M x + quad n M x) = quad n M x -/ ring
  obtain ⟨x, e, q⟩ := green_kron (n := lowN s + famN t) (L := LL s t (pt y z) u) (q := Dq s u) V.eGG (by norm_num) (fun x => by rw [sy]; /-> x : ℕ → ℝ  ⊢ 2 * dot (lowN s + famN t) x (LL s t (pt y z) u) - quad (lowN s + famN t) V.G0 x ≤ Dq s u -/ exact g0_aux h hs ht V u x)
  --> x : ℕ → ℝ;  e : ∀ i < lowN s + famN t, dot (lowN s + famN t) (V.GG i) x = LL s t (pt y z) u i
  --> q : quad (lowN s + famN t) V.GG x ≤ Dq s u
  have gs (i j) : V.GG i j = V.GG j i := by simp only [V.eGG, kron, eq_comm (a := i), add_comm (V.G0 i j)]
  have ss (i j) : V.SS i j = V.SS j i := by simp only [V.eSS, add_comm (V.S0 i j)]
  have eM := V.eM82; have eS := V.eSG
  --> eM : ∀ (i j : ℕ), V.M82 i j = if j ≤ i then if i < lowN s + famN t then V.GG j i - ∑ k ∈ range (lowN s + famN t), V.GG i k * V.SG j k else kron i j else 0
  --> eS : ∀ (j i : ℕ), V.SG j i = ∑ k ∈ range (lowN s + famN t), V.SS i k * V.GG j k
  generalize lowN s + famN t = n at *
  --> n : ℕ;  hn : ¬82 < n;  e : ∀ i < n, dot n (V.GG i) x = LL s t (pt y z) u i
  --> q : quad n V.GG x ≤ Dq s u
  --> eM : ∀ (i j : ℕ), V.M82 i j = if j ≤ i then if i < n then V.GG j i - ∑ k ∈ range n, V.GG i k * V.SG j k else kron i j else 0
  --> eS : ∀ (j i : ℕ), V.SG j i = ∑ k ∈ range n, V.SS i k * V.GG j k
  --> ⊢ quad n V.S0 (LL s t (pt y z) u) ≤ Dq s u
  have P : 0 ≤ quad n (fun i j => V.GG i j - ∑ k ∈ range n, V.GG k i * V.SG j k) x := by
    obtain ⟨m, hm⟩ := Nat.exists_eq_add_of_le (not_lt.1 hn)
    --> m : ℕ;  hm : 82 = n + m
    have := V.pd.1 (cat n x fun _ => 0)
    --> this : 0 ≤ quad 82 (fun i j => if j ≤ i then V.M82 i j else V.M82 j i) (cat n x fun x => 0)
    rw [hm] at this
    --> this : 0 ≤ quad (n + m) (fun i j => if j ≤ i then V.M82 i j else V.M82 j i) (cat n x fun x => 0)
    simp only [quad, sum_range_add, cat_r, mul_zero, zero_mul, sum_const_zero, add_zero] at this
    --> this : 0 ≤ ∑ x_1 ∈ range n, ∑ x_2 ∈ range n, (cat n x (fun x => 0) x_1 * if x_2 ≤ x_1 then V.M82 x_1 x_2 else V.M82 x_2 x_1) * cat n x (fun x => 0) x_2
    refine this.trans_eq (sumc fun i hi => sumc fun j hj => ?_)
    --> i : ℕ;  hi : i < n;  j : ℕ;  hj : j < n
    --> ⊢ (cat n x (fun x => 0) i * if j ≤ i then V.M82 i j else V.M82 j i) * cat n x (fun x => 0) j = x i * … i j * x j
    rw [cat_l hi, cat_l hj]; congr 2
    --> ⊢ (if j ≤ i then V.M82 i j else V.M82 j i) = (fun i j => V.GG i j - ∑ k ∈ range n, V.GG k i * V.SG j k) i j
    split_ifs with c
    --> c : j ≤ i  ⊢ V.M82 i j = (fun i j => V.GG i j - ∑ k ∈ range n, V.GG k i * V.SG j k) i j
    · simp only [eM, c, hi, if_true, gs i]
    --> c : ¬j ≤ i  ⊢ V.M82 j i = (fun i j => V.GG i j - ∑ k ∈ range n, V.GG k i * V.SG j k) i j
    · simp only [eM, (not_le.1 c).le, hj, if_true, eS, mul_sum]; rw [sum_comm]; congr 1
      --> ⊢ ∑ y_1 ∈ range n, ∑ x ∈ range n, V.GG j x * (V.SS x y_1 * V.GG i y_1) = ∑ x ∈ range n, ∑ i_1 ∈ range n, V.GG x i * (V.SS x i_1 * V.GG j i_1)
      exact sumc fun a _ => sumc fun b _ => by rw [ss b a, gs a i]; /-> a : ℕ;  x✝¹ : a < n;  b : ℕ;  x✝ : b < n  ⊢ V.GG j b * (V.SS a b * V.GG i a) = V.GG i a * (V.SS a b * V.GG j b) -/ ring
  rw [quad_sub, quad_AB n n V.GG (fun k j => V.SG j k)] at P
  --> P : 0 ≤ quad n V.GG x - ∑ p ∈ range n, dot n (V.GG p) x * dot n (fun j => V.SG j p) x
  rw [← sy, quad_dot]; simp only [← V.eSS]
  --> ⊢ ∑ x ∈ range n, LL s t (pt y z) u x * dot n (fun j => V.SS x j) (LL s t (pt y z) u) ≤ Dq s u
  refine le_trans (le_of_eq (sumc fun k hk => ?_)) ((sub_nonneg.1 P).trans q)
  --> k : ℕ;  hk : k < n
  --> ⊢ LL s t (pt y z) u k * dot n (fun j => V.SS k j) (LL s t (pt y z) u) = dot n (V.GG k) x * dot n (fun j => V.SG j k) x
  rw [e k hk]; congr 1; simp only [eS]; rw [dot_sum]
  --> ⊢ dot n (fun j => V.SS k j) (LL s t (pt y z) u) = ∑ a ∈ range n, dot n (fun j => V.SS k a * V.GG j a) x
  exact sumc fun l hl => by rw [dot_mul, ← e l hl]; /-> l : ℕ;  hl : l < n  ⊢ (fun j => V.SS k j) l * dot n (V.GG l) x = V.SS k l * dot n (fun j => V.GG j l) x -/ simp only [gs _ l]
lemma pc2_aux (u) : At t (pt y z) u + ∑ a ∈ range (lowN s), lowP s a * low s u a ^ 2 ≤ tTh t * Ko 1 u u + quad (lowN s + famN t) V.S0 (LL s t (pt y z) u) + quad (lowN s + famN t) V.LM (LL s t (pt y z) u) := by
  have gl := g_le h.toFA ht; have le := lowE_le h hs
  --> gl : gOff t + gNum t ≤ famN t;  le : lowE s ≤ lowN s
  set L := LL s t (pt y z) u; set n := lowN s + famN t with hn
  --> ⊢ … ≤ tTh t * ((Ko 1) u) u + quad n V.S0 L + quad n V.LM L
  let E (i) := lc (prN s 1) (lowC s i) (pr s 1)
  have pb (i a) (ha : a < gNum t) : V.PB i a = Ko 1 (E i) (gF t (pt y z) a) := by
    rw [V.ePB, lc_left]; refine sumc fun p hp => ?_
    --> p : ℕ;  hp : p < prN s 1
    --> ⊢ lowC s i p * V.BB (gOff t + a) (prJ s 1 p) = lowC s i p * ((Ko 1) (pr s 1 p)) (gF t (pt y z) a)
    have := prJ_ok h hs one_lt_two hp
    --> this : prJ s 1 p < slN s ∧ fnO s (prJ s 1 p) = 1
    rw [bb_aux h hs ht V this.1 (by omega), fl, this.2]; /-> ⊢ lowC s i p * ((Ko 1) (fn s (prJ s 1 p) 0)) (hF t (pt y z) (gOff t + a)) = … -/ rfl
  have Lg (a) : L (lowN s + (gOff t + a)) = Ko 1 (gF t (pt y z) a) u := cat_r ..
  have P := piece h.toFA ht (pt y z) u (lowE s) E (fun p => dot n (V.PY p) L) (fun p => dot n (V.PZ p) L) V.PA (fun i _ j _ => by
    --> i : ℕ;  x✝¹ : i < lowE s;  j : ℕ;  x✝ : j < lowE s
    --> ⊢ V.PA i j = ((Wf t (pt y z)) (E i)) (E j) - ∑ a ∈ range (gNum t), (tC1 t + tNu t a) * ((Ko 1) (E i)) (gF t (pt y z) a) * ((Ko 1) (E j)) (gF t (pt y z) a)
    rw [V.ePA]; congr 1
    --> ⊢ ∑ p ∈ range (prN s 1), lowC s i p * V.WC j p = ((Wf t (pt y z)) (E i)) (E j)
    · rw [lc_left]; refine sumc fun p hp => ?_
      --> p : ℕ;  hp : p < prN s 1  ⊢ lowC s i p * V.WC j p = lowC s i p * ((Wf t (pt y z)) (pr s 1 p)) (E j)
      rw [V.eWC, lc_right]; congr 1; refine sumc fun q hq => ?_
      --> q : ℕ;  hq : q < prN s 1
      --> ⊢ (lowC s j q * if q ≤ p then V.WW p q else V.WW q p) = lowC s j q * ((Wf t (pt y z)) (pr s 1 p)) (pr s 1 q)
      congr 1; split_ifs with c
      --> c : q ≤ p  ⊢ V.WW p q = ((Wf t (pt y z)) (pr s 1 p)) (pr s 1 q)
      · rw [V.eWW, if_pos c, epW_eq h hs ht hp hq]
      --> c : ¬q ≤ p  ⊢ V.WW q p = ((Wf t (pt y z)) (pr s 1 p)) (pr s 1 q)
      · rw [V.eWW, if_pos (by omega), epW_eq h hs ht hq hp]
        --> ⊢ ((Wf t (pt y z)) (pr s 1 q)) (pr s 1 p) = ((Wf t (pt y z)) (pr s 1 p)) (pr s 1 q)
        simp only [Wf, LinearMap.add_apply, LinearMap.smul_apply]
        --> ⊢ tC1 t • ((Uf t (pt y z)) (pr s 1 q)) (pr s 1 p) + tC2 t • ((Om t (pt y z)) (pr s 1 q)) (pr s 1 p) + tTh t • ((Ko 1) (pr s 1 q)) (pr s 1 p) = tC1 t • ((Uf t (pt y z)) (pr s 1 p)) (pr s 1 q) + tC2 t • ((Om t (pt y z)) (pr s 1 p)) (pr s 1 q) + tTh t • ((Ko 1) (pr s 1 p)) (pr s 1 q)
        rw [Ko_symm, (ps_Uf h.toFA ht _).symm, (ps_Om h.toFA ht _).symm]
    --> ⊢ ∑ a ∈ range (gNum t), (tC1 t + tNu t a) * V.PB i a * V.PB j a = …
    · exact sumc fun a ha => by rw [pb _ _ ha, pb _ _ ha]) (fun p hp => by
    --> p : ℕ;  hp : p < lowE s
    --> ⊢ dot n (V.PZ p) L = tTh t * ((Ko 1) (E p)) u - ∑ a ∈ range (gNum t), tNu t a * ((Ko 1) (E p)) (gF t (pt y z) a) * ((Ko 1) (gF t (pt y z) a)) u
    rw [funext (V.ePZ p), dot_sub, dot_sum, dot_ite (by omega)]; congr 1
    --> ⊢ tTh t * L p = tTh t * ((Ko 1) (E p)) u
    · simp only [L, LL]; rw [cat_l (by omega)]; /-> ⊢ tTh t * low s u p = tTh t * ((Ko 1) (E p)) u -/ simp [low, lowF, lowO, hp, E]
    --> ⊢ ∑ a ∈ range (gNum t), dot n (fun x => if lowN s + (gOff t + a) = x then tNu t a * V.PB p a else 0) L = …
    · exact sumc fun a ha => by rw [dot_ite (by omega), pb _ _ ha, Lg])
  --> P : At t (pt y z) u ≤ tTh t * ((Ko 1) u) u + (∑ a ∈ range (gNum t), (1 - tNu t a) * ((Ko 1) (gF t (pt y z) a)) u ^ 2 + ∑ p ∈ range (lowE s), dot n (V.PY p) L * ((dot (lowE s) (V.PA p) fun p => dot n (V.PY p) L) - 2 * dot n (V.PZ p) L))
  have dg (d : ℕ → ℝ) : quad n (fun i j => if i = j then d i else 0) L = dot n d fun i => L i ^ 2 := by
    rw [quad_dot]; /-> ⊢ ∑ i ∈ range n, L i * dot n (fun j => if i = j then d i else 0) L = dot n d fun i => L i ^ 2 -/ exact sumc fun i hi => by rw [dot_ite hi]; /-> i : ℕ;  hi : i < n  ⊢ L i * (d i * L i) = d i * (fun i => L i ^ 2) i -/ ring
  have e1 : dot n (fun i => ∑ a ∈ range (gNum t), if lowN s + (gOff t + a) = i then 1 - tNu t a else 0) (fun i => L i ^ 2) = ∑ a ∈ range (gNum t), (1 - tNu t a) * Ko 1 (gF t (pt y z) a) u ^ 2 := by
    rw [dot_sum]; /-> ⊢ (∑ a ∈ range (gNum t), dot n (fun i => …) fun i => L i ^ 2) = … -/ exact sumc fun a ha => by rw [dot_ite (by omega), Lg]
  have e2 : dot n (fun i => if i < lowN s then lowP s i else 0) (fun i => L i ^ 2) = ∑ a ∈ range (lowN s), lowP s a * low s u a ^ 2 := by
    rw [dot, sum_range_add, sum_eq_zero (s := range (famN t)) (by simp), add_zero]
    --> ⊢ ∑ x ∈ range (lowN s), (if x < lowN s then lowP s x else 0) * L x ^ 2 = …
    exact sumc fun a ha => by simp [ha, L, LL, cat]
  have e3 (p) : dot n (V.PW p) L = dot (lowE s) (V.PA p) (fun p => dot n (V.PY p) L) - 2 * dot n (V.PZ p) L := by
    rw [funext (V.ePW p), dot_sub, dot_sum]; simp only [dot_mul]; /-> ⊢ ∑ x ∈ range (lowE s), V.PA p x * dot n (V.PY x) L - 2 * dot n (V.PZ p) L = … -/ rfl
  rw [funext₂ V.eS0, quad_sub, quad_add, quad_add, dg, dg, quad_AB, e1, e2]; simp only [e3]
  --> ⊢ … ≤ tTh t * ((Ko 1) u) u + (∑ a ∈ range (gNum t), (1 - tNu t a) * ((Ko 1) (gF t (pt y z) a)) u ^ 2 + ∑ x ∈ range (lowE s), dot n (V.PY x) L * ((dot (lowE s) (V.PA x) fun p => dot n (V.PY p) L) - 2 * dot n (V.PZ x) L) + ∑ a ∈ range (lowN s), lowP s a * low s u a ^ 2 - quad n V.LM L) + quad n V.LM L
  linarith
lemma lam_aux : ∃ F : ℕ → Fn, (∀ u, quad (lowN s + famN t) V.LM (LL s t (pt y z) u) = ∑ r ∈ range (lamR v), ip (F r) u ^ 2) ∧ vxE v ≤ sosC (slCert s) - 2 * ∑ r ∈ range (lamR v), ip (F r) (F r) := by
  let Φ := cat (lowN s) (fun i => lc (prN s 0) (lowC s i) (pr s 0)) fun a => Kop (hF t (pt y z) a)
  have k1 (f g) : Ko 1 f g = ip f (Kop g) := by simp [Ko_eq]
  refine ⟨fun r => lc (lowN s + famN t) (V.LV · r) Φ, fun u => ?_, ?_⟩
  --> u : Fn
  --> ⊢ … = ∑ r ∈ range (lamR v), (ip ((fun r => lc (lowN s + famN t) (fun x => V.LV x r) Φ) r)) u ^ 2
  · rw [funext₂ V.eLM, quad_AB _ _ (fun r i => V.LV i r) (fun r i => V.LV i r)]
    --> ⊢ ∑ p ∈ range (lamR v), dot (lowN s + famN t) (fun i => V.LV i p) (LL s t (pt y z) u) * dot (lowN s + famN t) (fun i => V.LV i p) (LL s t (pt y z) u) = …
    refine sumc fun r _ => ?_
    --> r : ℕ;  x✝ : r < lamR v
    --> ⊢ dot (lowN s + famN t) (fun i => V.LV i r) (LL s t (pt y z) u) * dot (lowN s + famN t) (fun i => V.LV i r) (LL s t (pt y z) u) = …
    rw [← sq, lc_left]; congr 1; refine sumc fun i _ => ?_
    --> i : ℕ;  x✝ : i < lowN s + famN t
    --> ⊢ (fun i => V.LV i r) i * LL s t (pt y z) u i = V.LV i r * (ip (Φ i)) u
    by_cases c : lowE s ≤ i
    --> c : lowE s ≤ i
    · congr 1; simp only [LL, Φ, cat]; split_ifs
      --> h✝ : i < lowN s  ⊢ low s u i = (ip (lc (prN s 0) (lowC s i) (pr s 0))) u
      · simp [low, lowF, lowO, not_lt.2 c, Ko_zero]
      --> h✝ : ¬i < lowN s
      --> ⊢ ((Ko 1) (hF t (pt y z) (i - lowN s))) u = (ip (Kop (hF t (pt y z) (i - lowN s)))) u
      · rw [Ko_symm, k1, ps_ip.symm]
    --> c : ¬lowE s ≤ i
    · simp [V.eLV, c]
  --> ⊢ vxE v ≤ sosC (slCert s) - 2 * ∑ r ∈ range (lamR v), (ip ((fun r => lc (lowN s + famN t) (fun x => V.LV x r) Φ) r)) ((fun r => lc (lowN s + famN t) (fun x => V.LV x r) Φ) r)
  have li (i a) (ha : a < famN t) : ∑ p ∈ range (prN s 0), lowC s i p * V.LI a p = ip (lc (prN s 0) (lowC s i) (pr s 0)) (Kop (hF t (pt y z) a)) := by
    rw [lc_left]; /-> ⊢ … = ∑ a_1 ∈ range (prN s 0), lowC s i a_1 * (ip (pr s 0 a_1)) (Kop (hF t (pt y z) a)) -/ exact sumc fun p hp => by rw [V.eLI, in_aux h hs ht V le_rfl (prJ_ok h hs two_pos hp).1 ha, k1]; /-> p : ℕ;  hp : p < prN s 0  ⊢ lowC s i p * (ip (fn s (prJ s 0 p) 0)) (Kop (hF t (pt y z) a)) = lowC s i p * (ip (pr s 0 p)) (Kop (hF t (pt y z) a)) -/ rfl
  have ll (i j) (hi : i < lowN s + famN t) (hj : j < lowN s + famN t) : V.LL i j = ip (Φ i) (Φ j) := by
    simp only [V.eLL, Φ, cat]; split_ifs
    --> h✝¹ : i < lowN s;  h✝ : j < lowN s
    --> ⊢ lowS s i j = (ip (lc (prN s 0) (lowC s i) (pr s 0))) (lc (prN s 0) (lowC s j) (pr s 0))
    · rw [lowS, lc_left]; refine sumc fun p hp => ?_
      --> p : ℕ;  hp : p < prN s 0
      --> ⊢ lowC s i p * ∑ q ∈ range (prN s 0), lowC s j q * slI s 0 (prJ s 0 p) 0 (prJ s 0 q) 0 = lowC s i p * (ip (pr s 0 p)) (lc (prN s 0) (lowC s j) (pr s 0))
      rw [lc_right]; congr 1; refine sumc fun q hq => ?_
      --> q : ℕ;  hq : q < prN s 0
      --> ⊢ lowC s j q * slI s 0 (prJ s 0 p) 0 (prJ s 0 q) 0 = lowC s j q * (ip (pr s 0 p)) (pr s 0 q)
      rw [slI_eq h hs (prJ_ok h hs two_pos hp).1 (prJ_ok h hs two_pos hq).1 (by omega), Ko_zero]; /-> ⊢ lowC s j q * (ip (fn s (prJ s 0 p) 0)) (fn s (prJ s 0 q) 0) = lowC s j q * (ip (pr s 0 p)) (pr s 0 q) -/ rfl
    --> h✝¹ : i < lowN s;  h✝ : ¬j < lowN s
    --> ⊢ ∑ p ∈ range (prN s 0), lowC s i p * V.LI (j - lowN s) p = (ip (lc (prN s 0) (lowC s i) (pr s 0))) (Kop (hF t (pt y z) (j - lowN s)))
    · exact li _ _ (by omega)
    --> h✝¹ : ¬i < lowN s;  h✝ : j < lowN s
    --> ⊢ ∑ p ∈ range (prN s 0), lowC s j p * V.LI (i - lowN s) p = (ip (Kop (hF t (pt y z) (i - lowN s)))) (lc (prN s 0) (lowC s j) (pr s 0))
    · rw [ps_ip.symm]; /-> ⊢ … = (ip (lc (prN s 0) (lowC s j) (pr s 0))) (Kop (hF t (pt y z) (i - lowN s))) -/ exact li _ _ (by omega)
    --> h✝¹ : ¬i < lowN s;  h✝ : ¬j < lowN s
    --> ⊢ gInt t 2 (memA t (i - lowN s)) (memR t (i - lowN s)) (memA t (j - lowN s)) (memR t (j - lowN s)) = (ip (Kop (hF t (pt y z) (i - lowN s)))) (Kop (hF t (pt y z) (j - lowN s)))
    · rw [gInt_one h.F ht (pt y z) (mem_ok h.F ht (by omega)).1 (mem_ok h.F ht (by omega)).1 le_rfl, Ko_add 1 1, pow_one]; /-> ⊢ (ip (Kop (mem t (memA t (i - lowN s)) (memR t (i - lowN s)) (pt y z)))) (Kop (mem t (memA t (j - lowN s)) (memR t (j - lowN s)) (pt y z))) = … -/ rfl
  have T := V.pd.2
  --> T : 0 < V.tr
  rw [V.etr, sumc (g := fun i => ∑ r ∈ range (lamR v), V.LV i r * ip (Φ i) (lc (lowN s + famN t) (V.LV · r) Φ)) (fun i hi => by
    --> T : 0 < (sosC (slCert s) - 2 * ∑ i ∈ range (lowN s + famN t), ∑ j ∈ range (lowN s + famN t), if lowE s ≤ i ∧ i < lamN v ∧ lowE s ≤ j ∧ j < lamN v then V.LM i j * V.LL i j else 0) - vxE v
    --> i : ℕ;  hi : i < lowN s + famN t
    --> ⊢ (∑ j ∈ range (lowN s + famN t), if lowE s ≤ i ∧ i < lamN v ∧ lowE s ≤ j ∧ j < lamN v then V.LM i j * V.LL i j else 0) = ∑ r ∈ range (lamR v), V.LV i r * (ip (Φ i)) (lc (lowN s + famN t) (fun x => V.LV x r) Φ)
    simp only [lc_right, mul_sum]; rw [sum_comm]; refine sumc fun j hj => ?_
    --> j : ℕ;  hj : j < lowN s + famN t
    --> ⊢ (if … then V.LM i j * V.LL i j else 0) = ∑ x ∈ range (lamR v), V.LV i x * (V.LV j x * (ip (Φ i)) (Φ j))
    split_ifs with c
    --> c : lowE s ≤ i ∧ i < lamN v ∧ lowE s ≤ j ∧ j < lamN v
    --> ⊢ V.LM i j * V.LL i j = ∑ x ∈ range (lamR v), V.LV i x * (V.LV j x * (ip (Φ i)) (Φ j))
    · rw [V.eLM, ll i j hi hj, sum_mul]; /-> ⊢ ∑ i_1 ∈ range (lamR v), V.LV i i_1 * V.LV j i_1 * (ip (Φ i)) (Φ j) = … -/ simp only [mul_assoc]
    --> c : ¬(lowE s ≤ i ∧ i < lamN v ∧ lowE s ≤ j ∧ j < lamN v)
    --> ⊢ 0 = ∑ x ∈ range (lamR v), V.LV i x * (V.LV j x * (ip (Φ i)) (Φ j))
    · refine (sum_eq_zero fun r _ => ?_).symm
      --> r : ℕ;  x✝ : r ∈ range (lamR v)  ⊢ V.LV i r * (V.LV j r * (ip (Φ i)) (Φ j)) = 0
      simp only [V.eLV]; split_ifs with a b <;> first | exact (c ⟨a.1, a.2, b⟩).elim | simp), sum_comm] at T
  --> T : 0 < sosC (slCert s) - 2 * ∑ y_1 ∈ range (lamR v), ∑ x ∈ range (lowN s + famN t), V.LV x y_1 * (ip (Φ x)) (lc (lowN s + famN t) (fun x => V.LV x y_1) Φ) - vxE v
  simp only [lc_left ip]; /-> ⊢ vxE v ≤ sosC (slCert s) - 2 * ∑ x ∈ range (lamR v), ∑ a ∈ range (lowN s + famN t), V.LV a x * (ip (Φ a)) (lc (lowN s + famN t) (fun x_1 => V.LV x_1 x) Φ) -/ linarith
end
lemma vertex_le (h : FS) (h2 : Two.Facts) {v} (hv : v < nVx) : ∃ (n : ℕ) (F : ℕ → Fn),
    (∀ u, At (slT (vxS v) 0) (slP (vxS v) 0) u + At (slT (vxS v) 1) (slP (vxS v) 1) u + At (vxT v) (pt (vxY v) (vxZ v)) u ≤ Ko 1 u u
      + quad (orbN (slCert (vxS v))) (sosN (slCert (vxS v))) (fun a => ip (orb (vxS v) a) u) + ∑ r ∈ range n, ip (F r) u ^ 2)
    ∧ vxE v ≤ sosC (slCert (vxS v)) - 2 * ∑ r ∈ range n, ip (F r) (F r) := by
  obtain ⟨hs, ht, hn, hc⟩ := h2.1 v hv
  --> hs : vxS v < nSl;  ht : vxT v < nTy;  hn : lowN (vxS v) + famN (vxT v) ≤ 82
  --> hc : slC (vxS v) + tTh (slT (vxS v) 0) + tTh (slT (vxS v) 1) + tTh (vxT v) ≤ 1
  obtain ⟨V⟩ := vt2_aux _ _ _ _ _ _ _ _ _ (h2.2.1 v hv)
  --> V : VT v (vxS v) (vxT v) (vxY v) (vxZ v) (lowE (vxS v)) (lowN (vxS v)) (famN (vxT v)) (gNum (vxT v))
  obtain ⟨F, a, b⟩ := lam_aux h hs ht V
  --> F : ℕ → Fn
  --> a : ∀ (u : Fn), quad (lowN (vxS v) + famN (vxT v)) V.LM (LL (vxS v) (vxT v) (pt (vxY v) (vxZ v)) u) = ∑ r ∈ range (lamR v), (ip (F r)) u ^ 2
  --> b : vxE v ≤ sosC (slCert (vxS v)) - 2 * ∑ r ∈ range (lamR v), (ip (F r)) (F r)
  refine ⟨_, F, fun u => ?_, b⟩
  --> u : Fn  ⊢ … ≤ … + ∑ r ∈ range (lamR v), (ip (F r)) u ^ 2
  have := (s0_aux h hs ht V u).resolve_right (by omega)
  --> this : quad (lowN (vxS v) + famN (vxT v)) V.S0 (LL (vxS v) (vxT v) (pt (vxY v) (vxZ v)) u) ≤ Dq (vxS v) u
  linarith [pc2_aux h hs ht V u, a u, one_le h hs u, mul_le_mul_of_nonneg_right hc ((ps_K h.R).pos u)]
end LB
end
end

-- Module Cells
def Cells.Facts : Prop :=
  (((0 : ℝ) < (Numerics.«side»)) ∧ (∀ «s» : ℕ, «s» < (Numerics.«nSl») → (((Numerics.«slLn» «s») < (Numerics.«nLn»)) ∧ ((∀ «d» : ℕ, «d» < (2 : ℕ) → ((Numerics.«lnK» (Numerics.«slLn» «s») «d») = (Numerics.«tKind» (Numerics.«slT» «s» «d»)))) ∧ (((Numerics.«slV0» «s») < … (the rest restates the numerics in Lean)
section

end

-- Module Far
def Far.Facts : Prop :=
  (((3 : ℕ) < (Numerics.«nSl»)) ∧ ((∀ «s» : ℕ, «s» < (3 : ℕ) → (((Numerics.«tKind» (Numerics.«slT» «s» (0 : ℕ))) = (if («s» < (2 : ℕ)) then «s» else (3 : ℕ))) ∧ (((Numerics.«tKind» (Numerics.«slT» «s» (1 : ℕ))) = (3 : ℕ)) ∧ (((Numerics.«slOff» «s») = (0 : ℝ)) ∧ … (the rest restates the numerics in Lean)
section

end

-- Module PMany
section
noncomputable section
namespace LB
open QM Real Finset Numerics MeasureTheory

def hq (V u : Space → ℝ) : ℝ := (∫ y, gradSq u y) / 2 + ∫ y, (kap - V y) * u y ^ 2
def Hi (V : Space → ℝ) (i : Fin 10) (φ : Config 10 → ℝ) : ℝ := (∫ x, gradSqOf i φ x) / 2 + ∫ x, (kap - V (x i)) * φ x ^ 2
def PV (V : Space → ℝ) (E : ℝ) : Prop := ∀ ψ, St ψ → ∀ χ : Space → ℝ, Test χ → (∀ x, χ x ^ 2 ≤ 1) → E ≤ ∑ i, Hi V i (fun x => χ (x i) * ψ x) + Pair ψ χ
lemma PV.mono {V V' E E'} (a : PV V E) (b : ∀ x, V' x = V x) (c : E' ≤ E) : PV V' E' := by
  rw [funext b]; /-> ⊢ PV V E' -/ exact fun ψ h χ h1 h2 => c.trans (a ψ h χ h1 h2)
lemma test_cut {ψ : Config 10 → ℝ} {χ : Space → ℝ} (hψ : Test ψ) (hχ : Test χ) (i : Fin 10) : Test fun x => χ (x i) * ψ x := by
  have h : ContDiff ℝ (⊤ : ℕ∞) fun x : Config 10 => χ (x i) := ContDiff.comp (g := χ) (f := fun x : Config 10 => x i) hχ.smooth (by fun_prop)
  exact hψ.smooth_mul h
lemma lifts_hq {V χ : Space → ℝ} {ψ : Config 10 → ℝ} (hV : Weight V) (hψ : Test ψ) (hχ : Test χ) (i : Fin 10) : (Slice.one i).Lifts ψ (fun u => hq V fun y => χ y * u y) (Hi V i fun x => χ (x i) * ψ x) := by
  have t := test_cut hψ hχ i
  --> t : Test fun x => χ (x i) * ψ x
  have a := ((lifts_gradSq (w := fun _ => 1) t i (by fun_prop)).div_const 2).add ((Slice.one i).lifts_mean (v := fun y => kap - V y) t.trial.rapid (by fun_prop))
  --> a : (Slice.one i).Lifts (fun x => χ (x i) * ψ x) (fun u => (∫ (y : Space), 1 * gradSq u y) / 2 + ∫ (y : Space), (kap - V y) * u y ^ 2) ((∫ (x : Config 10), 1 * gradSqOf i (fun x => χ (x i) * ψ x) x) / 2 + ∫ (x : Config 10), (kap - V ((Slice.one i).get x)) * (χ (x i) * ψ x) ^ 2)
  simpa only [Slice.Lifts, hq, Hi, Slice.one_put, Slice.one_get, Function.update_self, one_mul] using a
lemma hq_Fn {V} (hV : Weight V) (u : Fn) : hq V u.v = Ko 1 u u - ∫ x, V x * u.v x ^ 2 := by
  have w : Weight fun _ : Space => (1 : ℝ) := by fun_prop
  --> w : Weight fun x => 1
  have a := int_w hV u u
  --> a : Integrable (fun x => V x * (u.v x * u.v x)) volume
  have b := int_w w u u
  --> b : Integrable (fun x => 1 * (u.v x * u.v x)) volume
  have c := gr_wI w u
  --> c : ((gr (wI fun x => 1)) u) u = ∫ (x : Space), 1 * gradSq u.v x
  simp only [one_mul, ← sq] at a b c
  --> a : Integrable (fun x => V x * u.v x ^ 2) volume;  b : Integrable (fun x => u.v x ^ 2) volume
  --> c : ((gr (wI fun x => 1)) u) u = ∫ (x : Space), gradSq u.v x
  rw [K1_eq, ip_eq, ip, c, hq]
  --> ⊢ (∫ (y : Space), gradSq u.v y) / 2 + ∫ (y : Space), (kap - V y) * u.v y ^ 2 = (kap * ∫ (x : Space), u.v x * u.v x) + (∫ (x : Space), gradSq u.v x) / 2 - ∫ (x : Space), V x * u.v x ^ 2
  simp only [sub_mul, ← sq]
  --> ⊢ (∫ (y : Space), gradSq u.v y) / 2 + ∫ (y : Space), kap * u.v y ^ 2 - V y * u.v y ^ 2 = (kap * ∫ (x : Space), u.v x ^ 2) + (∫ (y : Space), gradSq u.v y) / 2 - ∫ (x : Space), V x * u.v x ^ 2
  rw [integral_sub (b.const_mul _) a, integral_const_mul]; /-> ⊢ (∫ (y : Space), gradSq u.v y) / 2 + ((kap * ∫ (a : Space), u.v a ^ 2) - ∫ (a : Space), V a * u.v a ^ 2) = … -/ ring
lemma PV.of {V E} (hV : Weight V) (a : PQ (fun u => Ko 1 u u - ∫ x, V x * u.v x ^ 2) E) : PV V E := by
  intro ψ h χ h1 h2
  --> ψ : Config 10 → ℝ;  h : St ψ;  χ : Space → ℝ;  h1 : Test χ;  h2 : ∀ (x : Space), χ x ^ 2 ≤ 1
  --> ⊢ E ≤ (∑ i, Hi V i fun x => χ (x i) * ψ x) + Pair ψ χ
  obtain ⟨r, Q, a1, a2, a3⟩ := a ψ h χ h1 h2
  --> r : (Space → ℝ) → ℝ;  Q : Fin 10 → ℝ;  a1 : ∀ (i : Fin 10), (Slice.one i).Lifts ψ r (Q i)
  --> a2 : ∀ (u : Space → ℝ), Test u → r u ≤ (fun u => (fun u => ((Ko 1) u) u - ∫ (x : Space), V x * u.v x ^ 2) (tf fun x => χ x * u x)) u
  --> a3 : E - Pair ψ χ ≤ ∑ i, Q i
  have : ∑ i, Q i ≤ ∑ i, Hi V i (fun x => χ (x i) * ψ x) := sum_le_sum fun i _ => (a1 i).le (lifts_hq hV h.test h1 i) fun x => by
    --> i : Fin 10;  x✝ : i ∈ univ;  x : Config 10
    --> ⊢ (r fun y => ψ ((Slice.one i).put x y)) ≤ hq V fun y => χ y * (fun y => ψ ((Slice.one i).put x y)) y
    have t := (Slice.one i).test h.test x
    --> t : Test fun y => ψ ((Slice.one i).put x y)
    refine (a2 _ t).trans ?_
    --> ⊢ ((fun u => (fun u => ((Ko 1) u) u - ∫ (x : Space), V x * u.v x ^ 2) (tf fun x => χ x * u x)) fun y => ψ ((Slice.one i).put x y)) ≤ …
    dsimp only
    --> ⊢ ((Ko 1) (tf fun x_1 => χ x_1 * ψ ((Slice.one i).put x x_1))) (tf fun x_1 => χ x_1 * ψ ((Slice.one i).put x x_1)) - ∫ (x_1 : Space), V x_1 * (tf fun x_2 => χ x_2 * ψ ((Slice.one i).put x x_2)).v x_1 ^ 2 ≤ hq V fun y => χ y * ψ ((Slice.one i).put x y)
    rw [← hq_Fn hV, tf_v (h1.mul_smooth t.smooth)]
  linarith

lemma PV.rigid {V : Space → ℝ} {E} (Q : Space ≃ₗᵢ[ℝ] Space) (a : Space) (H : PV (fun x => V (Q x + a)) E) : PV V E := by
  intro ψ h χ h1 h2
  --> ψ : Config 10 → ℝ;  h : St ψ;  χ : Space → ℝ;  h1 : Test χ;  h2 : ∀ (x : Space), χ x ^ 2 ≤ 1
  --> ⊢ E ≤ (∑ i, Hi V i fun x => χ (x i) * ψ x) + Pair ψ χ
  have S (f : Config 10 → ℝ) := similarity Q a one_pos f
  --> S : ∀ (f : Config 10 → ℝ), (∫ (x : Config 10), f fun i => 1 • Q (x i) + a) = (∫ (x : Config 10), f x) / 1 ^ (10 * 3) ∧ (Test f → Test fun x => f fun i => 1 • Q (x i) + a) ∧ ∀ (j : Fin 10) (x : Config 10), gradSqOf j (fun x => f fun i => 1 • Q (x i) + a) x = 1 ^ 2 * gradSqOf j f fun i => 1 • Q (x i) + a
  have S1 := (similarity₁ Q a one_pos χ).2.1 h1
  --> S1 : Test fun y => χ (1 • Q y + a)
  have S2 := (pauli_similarity Q a one_pos 5 ψ 1 one_pos).2 h.pauli
  --> S2 : Pauli 5 fun x => 1 * ψ fun i => 1 • Q (x i) + a
  simp only [one_smul, one_pow, div_one, one_mul] at S S1 S2
  --> S : ∀ (f : Config 10 → ℝ), (∫ (x : Config 10), f fun i => Q (x i) + a) = ∫ (x : Config 10), f x ∧ (Test f → Test fun x => f fun i => Q (x i) + a) ∧ ∀ (j : Fin 10) (x : Config 10), gradSqOf j (fun x => f fun i => Q (x i) + a) x = gradSqOf j f fun i => Q (x i) + a
  --> S1 : Test fun y => χ (Q y + a);  S2 : Pauli 5 fun x => ψ fun i => Q (x i) + a
  refine (H (fun x => ψ fun i => Q (x i) + a) ⟨(S ψ).2.1 h.test, S2, (S fun x => ψ x ^ 2).1.trans h.normal⟩ _ S1 fun _ => h2 _).trans (le_of_eq ?_)
  --> ⊢ ((∑ i, Hi (fun x => V (Q x + a)) i fun x => χ (Q (x i) + a) * ψ fun i => Q (x i) + a) + Pair (fun x => ψ fun i => Q (x i) + a) fun y => χ (Q y + a)) = …
  refine congrArg₂ _ (sum_congr rfl fun i _ => congrArg₂ _ (congrArg (· / 2) ?_) ?_) (congrArg (· / 2) (sum_congr rfl fun i _ => sum_congr rfl fun j _ => ?_))
  --> i : Fin 10;  x✝ : i ∈ univ
  --> ⊢ ∫ (x : Config 10), gradSqOf i (fun x => …) x = ∫ (x : Config 10), gradSqOf i (fun x => χ (x i) * ψ x) x
  · rw [← (S (gradSqOf i fun x => χ (x i) * ψ x)).1]
    --> ⊢ … = ∫ (x : Config 10), gradSqOf i (fun x => χ (x i) * ψ x) fun i => Q (x i) + a
    exact congrArg _ (funext fun x => (S fun x => χ (x i) * ψ x).2.2 i x)
  --> i : Fin 10;  x✝ : i ∈ univ
  --> ⊢ ∫ (x : Config 10), (kap - (fun x => V (Q x + a)) (x i)) * (fun x => …) x ^ 2 = ∫ (x : Config 10), (kap - V (x i)) * (fun x => χ (x i) * ψ x) x ^ 2
  · exact (S fun x => (kap - V (x i)) * (χ (x i) * ψ x) ^ 2).1
  --> i : Fin 10;  x✝¹ : i ∈ univ;  j : Fin 10;  x✝ : j ∈ {j | j ≠ i}
  --> ⊢ ∫ (x : Config 10), Wk (x i) (x j) * ((fun y => χ (Q y + a)) (x i) * (fun y => χ (Q y + a)) (x j)) ^ 2 * (fun x => ψ fun i => Q (x i) + a) x ^ 2 = ∫ (x : Config 10), Wk (x i) (x j) * (χ (x i) * χ (x j)) ^ 2 * ψ x ^ 2
  · exact (congrArg _ (funext fun x => by simp only [Wk, add_sub_add_right_eq_sub, ← map_sub, Q.norm_map])).trans (S fun x => Wk (x i) (x j) * (χ (x i) * χ (x j)) ^ 2 * ψ x ^ 2).1

lemma int_cont {ψ f : Config 10 → ℝ} (h : Test ψ) (hf : Continuous f) : Integrable fun x => f x * ψ x ^ 2 := by
  simpa only [sq] using (h.mul_smooth h.smooth).integrable_mul hf
lemma hq_int {V u : Space → ℝ} (hV : Weight V) (hu : Test u) : (Integrable fun y => gradSq u y / 2 + (kap - V y) * u y ^ 2) ∧ hq V u = ∫ y, (gradSq u y / 2 + (kap - V y) * u y ^ 2) := by
  have a : Integrable fun y => gradSq u y := integrable_finset_sum _ fun k _ => by
    --> k : Fin 3;  x✝ : k ∈ univ  ⊢ Integrable (fun y => pd (unit k) u y ^ 2) volume
    simpa only [one_mul, ← sq, dd_v, ofTest_v] using int_w (w := fun _ => 1) (by fun_prop) (dd k (ofTest hu)) (dd k (ofTest hu))
  have b : Integrable fun y => (kap - V y) * u y ^ 2 := by
    simpa only [← sq, ofTest_v] using int_w (w := fun y => kap - V y) (by fun_prop) (ofTest hu) (ofTest hu)
  exact ⟨(a.div_const 2).add b, by rw [integral_add (a.div_const 2) b, integral_div, hq]⟩

lemma PV.ims (R : Rad.Facts) {V W θ : Space → ℝ} {E F η : ℝ} (hV : Weight V) (hW : Weight W) (a : PV V E) (b : PV W F) (hθ : ContDiff ℝ (⊤ : ℕ∞) θ) (h0 : 0 ≤ η)
    (H : ∀ x, gradSq θ x / 2 + V x * sin (θ x) ^ 2 + W x * cos (θ x) ^ 2 ≤ η) : PV (fun x => V x + W x) (E + F - 10 * η) := by
  intro ψ h χ h1 h2
  --> ψ : Config 10 → ℝ;  h : St ψ;  χ : Space → ℝ;  h1 : Test χ;  h2 : ∀ (x : Space), χ x ^ 2 ≤ 1
  --> ⊢ E + F - 10 * η ≤ (∑ i, Hi (fun x => V x + W x) i fun x => χ (x i) * ψ x) + Pair ψ χ
  have hU : Weight fun x => V x + W x := by fun_prop
  have tc := h1.mul_smooth hθ.cos
  --> tc : Test fun x => χ x * cos (θ x)
  have ts := h1.mul_smooth hθ.sin
  --> ts : Test fun x => χ x * sin (θ x)
  have A := a ψ h _ tc fun x => by rw [mul_pow]; /-> x : Space  ⊢ χ x ^ 2 * cos (θ x) ^ 2 ≤ 1 -/ exact mul_le_one₀ (h2 x) (sq_nonneg _) (cos_sq_le_one _)
  --> A : E ≤ (∑ i, Hi V i fun x => χ (x i) * cos (θ (x i)) * ψ x) + Pair ψ fun x => χ x * cos (θ x)
  have B := b ψ h _ ts fun x => by rw [mul_pow]; /-> x : Space  ⊢ χ x ^ 2 * sin (θ x) ^ 2 ≤ 1 -/ exact mul_le_one₀ (h2 x) (sq_nonneg _) (sin_sq_le_one _)
  --> B : F ≤ (∑ i, Hi W i fun x => χ (x i) * sin (θ (x i)) * ψ x) + Pair ψ fun x => χ x * sin (θ x)
  have I {f : Space → ℝ} (hf : Test f) (i j : Fin 10) : Integrable fun x : Config 10 => Wk (x i) (x j) * (f (x i) * f (x j)) ^ 2 * ψ x ^ 2 := by
    have := hf.smooth.continuous
    --> this : Continuous f
    exact int_cont h.test ((Wk_cont R (continuous_apply i) (continuous_apply j)).mul (by fun_prop))
  have p : Pair ψ (fun x => χ x * cos (θ x)) + Pair ψ (fun x => χ x * sin (θ x)) ≤ Pair ψ χ := by
    simp only [Pair, ← add_div, ← sum_add_distrib]
    --> ⊢ (∑ x, ∑ x_1 with x_1 ≠ x, ((∫ (x_2 : Config 10), Wk (x_2 x) (x_2 x_1) * (χ (x_2 x) * cos (θ (x_2 x)) * (χ (x_2 x_1) * cos (θ (x_2 x_1)))) ^ 2 * ψ x_2 ^ 2) + ∫ (x_2 : Config 10), Wk (x_2 x) (x_2 x_1) * (χ (x_2 x) * sin (θ (x_2 x)) * (χ (x_2 x_1) * sin (θ (x_2 x_1)))) ^ 2 * ψ x_2 ^ 2)) / 2 ≤ (∑ i, ∑ j with j ≠ i, ∫ (x : Config 10), Wk (x i) (x j) * (χ (x i) * χ (x j)) ^ 2 * ψ x ^ 2) / 2
    refine div_le_div_of_nonneg_right (sum_le_sum fun i _ => sum_le_sum fun j _ => ?_) zero_le_two
    --> i : Fin 10;  x✝¹ : i ∈ univ;  j : Fin 10;  x✝ : j ∈ {j | j ≠ i}
    --> ⊢ (∫ (x : Config 10), Wk (x i) (x j) * (χ (x i) * cos (θ (x i)) * (χ (x j) * cos (θ (x j)))) ^ 2 * ψ x ^ 2) + ∫ (x : Config 10), Wk (x i) (x j) * (χ (x i) * sin (θ (x i)) * (χ (x j) * sin (θ (x j)))) ^ 2 * ψ x ^ 2 ≤ …
    rw [← integral_add (I tc i j) (I ts i j)]
    --> ⊢ ∫ (a : Config 10), Wk (a i) (a j) * (χ (a i) * cos (θ (a i)) * (χ (a j) * cos (θ (a j)))) ^ 2 * ψ a ^ 2 + Wk (a i) (a j) * (χ (a i) * sin (θ (a i)) * (χ (a j) * sin (θ (a j)))) ^ 2 * ψ a ^ 2 ≤ …
    refine integral_mono ((I tc i j).add (I ts i j)) (I h1 i j) fun x => ?_
    --> x : Config 10
    --> ⊢ Wk (x i) (x j) * (χ (x i) * cos (θ (x i)) * (χ (x j) * cos (θ (x j)))) ^ 2 * ψ x ^ 2 + Wk (x i) (x j) * (χ (x i) * sin (θ (x i)) * (χ (x j) * sin (θ (x j)))) ^ 2 * ψ x ^ 2 ≤ …
    have w := Wk_pos R (x i) (x j)
    --> w : 0 < Wk (x i) (x j)
    have k : (cos (θ (x i)) * cos (θ (x j))) ^ 2 + (sin (θ (x i)) * sin (θ (x j))) ^ 2 ≤ 1 := by
      rw [mul_pow, mul_pow]
      --> ⊢ cos (θ (x i)) ^ 2 * cos (θ (x j)) ^ 2 + sin (θ (x i)) ^ 2 * sin (θ (x j)) ^ 2 ≤ 1
      linarith [mul_le_of_le_one_right (sq_nonneg (cos (θ (x i)))) (cos_sq_le_one (θ (x j))), mul_le_of_le_one_right (sq_nonneg (sin (θ (x i)))) (sin_sq_le_one (θ (x j))), sin_sq_add_cos_sq (θ (x i))]
    have := mul_le_of_le_one_right (a := Wk (x i) (x j) * (χ (x i) * χ (x j)) ^ 2 * ψ x ^ 2) (by positivity) k
    --> this : Wk (x i) (x j) * (χ (x i) * χ (x j)) ^ 2 * ψ x ^ 2 * ((cos (θ (x i)) * cos (θ (x j))) ^ 2 + (sin (θ (x i)) * sin (θ (x j))) ^ 2) ≤ Wk (x i) (x j) * (χ (x i) * χ (x j)) ^ 2 * ψ x ^ 2
    dsimp only; linarith
  have one {u : Space → ℝ} (hu : Test u) : hq V (fun y => u y * cos (θ y)) + hq W (fun y => u y * sin (θ y)) ≤ hq (fun x => V x + W x) u + η * ∫ y, u y ^ 2 := by
    obtain ⟨i1, e1⟩ := hq_int hV (hu.mul_smooth hθ.cos)
    --> i1 : Integrable (fun y => gradSq (fun x => u x * cos (θ x)) y / 2 + (kap - V y) * (u y * cos (θ y)) ^ 2) volume
    --> e1 : (hq V fun x => u x * cos (θ x)) = ∫ (y : Space), gradSq (fun x => u x * cos (θ x)) y / 2 + (kap - V y) * (u y * cos (θ y)) ^ 2
    obtain ⟨i2, e2⟩ := hq_int hW (hu.mul_smooth hθ.sin)
    --> i2 : Integrable (fun y => gradSq (fun x => u x * sin (θ x)) y / 2 + (kap - W y) * (u y * sin (θ y)) ^ 2) volume
    --> e2 : (hq W fun x => u x * sin (θ x)) = ∫ (y : Space), gradSq (fun x => u x * sin (θ x)) y / 2 + (kap - W y) * (u y * sin (θ y)) ^ 2
    obtain ⟨i3, e3⟩ := hq_int hU hu
    --> i3 : Integrable (fun y => gradSq u y / 2 + (kap - (V y + W y)) * u y ^ 2) volume
    --> e3 : hq (fun x => V x + W x) u = ∫ (y : Space), gradSq u y / 2 + (kap - (V y + W y)) * u y ^ 2
    have i4 : Integrable fun y => η * u y ^ 2 := by simpa only [sq] using (hu.mul_smooth hu.smooth).integrable.const_mul η
    rw [e1, e2, e3, ← integral_const_mul, ← integral_add i1 i2, ← integral_add i3 i4]
    --> ⊢ ∫ (a : Space), gradSq (fun x => u x * cos (θ x)) a / 2 + (kap - V a) * (u a * cos (θ a)) ^ 2 + (gradSq (fun x => u x * sin (θ x)) a / 2 + (kap - W a) * (u a * sin (θ a)) ^ 2) ≤ ∫ (a : Space), gradSq u a / 2 + (kap - (V a + W a)) * u a ^ 2 + η * u a ^ 2
    refine integral_mono (i1.add i2) (i3.add i4) fun x => ?_
    --> x : Space
    --> ⊢ gradSq (fun x => u x * cos (θ x)) x / 2 + (kap - V x) * (u x * cos (θ x)) ^ 2 + (gradSq (fun x => u x * sin (θ x)) x / 2 + (kap - W x) * (u x * sin (θ x)) ^ 2) ≤ gradSq u x / 2 + (kap - (V x + W x)) * u x ^ 2 + η * u x ^ 2
    have du := (hu.smooth.differentiable (by simp) x).hasFDerivAt
    --> du : HasFDerivAt u (fderiv ℝ u x) x
    have dt := (hθ.differentiable (by simp) x).hasFDerivAt
    --> dt : HasFDerivAt θ (fderiv ℝ θ x) x
    have c := sin_sq_add_cos_sq (θ x)
    --> c : sin (θ x) ^ 2 + cos (θ x) ^ 2 = 1
    have g : gradSq (fun y => u y * cos (θ y)) x + gradSq (fun y => u y * sin (θ y)) x = gradSq u x + gradSq θ x * u x ^ 2 := by
      simp only [gradSq, sum_mul, ← sum_add_distrib]
      --> ⊢ ∑ x_1, (pd (unit x_1) (fun y => u y * cos (θ y)) x ^ 2 + pd (unit x_1) (fun y => u y * sin (θ y)) x ^ 2) = ∑ x_1, (pd (unit x_1) u x ^ 2 + pd (unit x_1) θ x ^ 2 * u x ^ 2)
      refine sum_congr rfl fun k _ => ?_
      --> k : Fin 3;  x✝ : k ∈ univ
      --> ⊢ pd (unit k) (fun y => u y * cos (θ y)) x ^ 2 + pd (unit k) (fun y => u y * sin (θ y)) x ^ 2 = pd (unit k) u x ^ 2 + pd (unit k) θ x ^ 2 * u x ^ 2
      have d1 : HasFDerivAt (fun y => u y * cos (θ y)) _ x := du.mul dt.cos
      --> d1 : HasFDerivAt (fun y => u y * cos (θ y)) (u x • -sin (θ x) • fderiv ℝ θ x + cos (θ x) • fderiv ℝ u x) x
      have d2 : HasFDerivAt (fun y => u y * sin (θ y)) _ x := du.mul dt.sin
      --> d2 : HasFDerivAt (fun y => u y * sin (θ y)) (u x • cos (θ x) • fderiv ℝ θ x + sin (θ x) • fderiv ℝ u x) x
      simp only [pd, d1.fderiv, d2.fderiv, ContinuousLinearMap.add_apply, ContinuousLinearMap.smul_apply, smul_eq_mul]
      --> ⊢ (u x * (-sin (θ x) * (fderiv ℝ θ x) (unit k)) + cos (θ x) * (fderiv ℝ u x) (unit k)) ^ 2 + (u x * (cos (θ x) * (fderiv ℝ θ x) (unit k)) + sin (θ x) * (fderiv ℝ u x) (unit k)) ^ 2 = (fderiv ℝ u x) (unit k) ^ 2 + (fderiv ℝ θ x) (unit k) ^ 2 * u x ^ 2
      linear_combination (fderiv ℝ u x (unit k) ^ 2 + fderiv ℝ θ x (unit k) ^ 2 * u x ^ 2) * c
    have k := mul_le_mul_of_nonneg_right (H x) (sq_nonneg (u x))
    --> k : (gradSq θ x / 2 + V x * sin (θ x) ^ 2 + W x * cos (θ x) ^ 2) * u x ^ 2 ≤ η * u x ^ 2
    dsimp only
    linear_combination k + g / 2 + (kap - V x - W x) * u x ^ 2 * c
  have o (i : Fin 10) : Hi V i (fun x => χ (x i) * cos (θ (x i)) * ψ x) + Hi W i (fun x => χ (x i) * sin (θ (x i)) * ψ x) ≤ Hi (fun x => V x + W x) i (fun x => χ (x i) * ψ x) + η := by
    have k := ((lifts_hq hV h.test tc i).add (lifts_hq hW h.test ts i)).le ((lifts_hq hU h.test h1 i).add (((Slice.one i).lifts_mean (v := fun y => χ y ^ 2) h.test.trial.rapid (by fun_prop)).const_mul η)) fun x => by
      --> x : Config 10
      --> ⊢ ((hq V fun y => χ y * cos (θ y) * (fun y => ψ ((Slice.one i).put x y)) y) + hq W fun y => χ y * sin (θ y) * (fun y => ψ ((Slice.one i).put x y)) y) ≤ (hq (fun x => V x + W x) fun y => χ y * (fun y => ψ ((Slice.one i).put x y)) y) + η * ∫ (y : Space), χ y ^ 2 * (fun y => ψ ((Slice.one i).put x y)) y ^ 2
      have := one (h1.mul_smooth ((Slice.one i).test h.test x).smooth)
      --> this : ((hq V fun y => χ y * ψ ((Slice.one i).put x y) * cos (θ y)) + hq W fun y => χ y * ψ ((Slice.one i).put x y) * sin (θ y)) ≤ (hq (fun x => V x + W x) fun x_1 => χ x_1 * ψ ((Slice.one i).put x x_1)) + η * ∫ (y : Space), (χ y * ψ ((Slice.one i).put x y)) ^ 2
      simpa only [mul_right_comm _ (ψ _), mul_pow] using this
    --> k : ((Hi V i fun x => χ (x i) * cos (θ (x i)) * ψ x) + Hi W i fun x => χ (x i) * sin (θ (x i)) * ψ x) ≤ (Hi (fun x => V x + W x) i fun x => χ (x i) * ψ x) + η * ∫ (x : Config 10), χ ((Slice.one i).get x) ^ 2 * ψ x ^ 2
    have n : ∫ x : Config 10, χ (x i) ^ 2 * ψ x ^ 2 ≤ 1 := by
      rw [← h.normal]
      --> ⊢ ∫ (x : Config 10), χ (x i) ^ 2 * ψ x ^ 2 ≤ ∫ (x : Config 10), ψ x ^ 2
      exact integral_mono_of_nonneg (.of_forall fun _ => by positivity) (by simpa using int_cont h.test (continuous_const (y := (1 : ℝ)))) (.of_forall fun x => mul_le_of_le_one_left (sq_nonneg _) (h2 _))
    simp only [Slice.one_get] at k
    --> k : … ≤ … + η * ∫ (x : Config 10), χ (x i) ^ 2 * ψ x ^ 2
    linarith [mul_le_of_le_one_right h0 n]
  have := sum_le_sum fun i (_ : i ∈ univ) => o i
  --> this : ∑ i, ((Hi V i fun x => χ (x i) * cos (θ (x i)) * ψ x) + Hi W i fun x => χ (x i) * sin (θ (x i)) * ψ x) ≤ ∑ i, ((Hi (fun x => V x + W x) i fun x => χ (x i) * ψ x) + η)
  simp only [sum_add_distrib, sum_const, card_univ, Fintype.card_fin, nsmul_eq_mul, Nat.cast_ofNat] at this
  --> this : ((∑ x, Hi V x fun x_1 => χ (x_1 x) * cos (θ (x_1 x)) * ψ x_1) + ∑ x, Hi W x fun x_1 => χ (x_1 x) * sin (θ (x_1 x)) * ψ x_1) ≤ (∑ x, Hi (fun x => V x + W x) x fun x_1 => χ (x_1 x) * ψ x_1) + 10 * η
  linarith

lemma ramp {k a b : ℝ} (hk : 0 < k) (h : π / 2 < k * (b - a)) : ∃ f : ℝ → ℝ, ContDiff ℝ (⊤ : ℕ∞) f ∧ (∀ r ≤ a, f r = 0) ∧ (∀ r ≥ b, f r = π / 2) ∧ ∀ x y, |f x - f y| ≤ k * |x - y| := by
  let B : ContDiffBump ((a + b) / 2) := ⟨π / (4 * k), (b - a) / 2, by positivity, by rw [div_lt_iff₀ (by positivity)]; /-> ⊢ π < (b - a) / 2 * (4 * k) -/ linarith⟩
  have c : Continuous (B.normed volume) := B.continuous_normed
  have s : Function.support (B.normed volume) = Set.Ioo a b := by
    rw [B.support_normed_eq, Real.ball_eq_Ioo]; /-> ⊢ Set.Ioo ((a + b) / 2 - B.rOut) ((a + b) / 2 + B.rOut) = Set.Ioo a b -/ congr 1 <;> simp only [B] <;> ring
  have d (r : ℝ) : HasDerivAt (fun r => π / 2 * ∫ x in a..r, B.normed volume x) (π / 2 * B.normed volume r) r := (c.integral_hasStrictDerivAt a r).hasDerivAt.const_mul _
  refine ⟨fun r => π / 2 * ∫ x in a..r, B.normed volume x, contDiff_infty_iff_deriv.2 ⟨fun r => (d r).differentiableAt, ?_⟩, fun r hr => ?_, fun r hr => ?_, fun x y => ?_⟩
  --> ⊢ ContDiff ℝ (↑⊤) (deriv fun r => π / 2 * ∫ (x : ℝ) in a..r, B.normed volume x)
  · rw [funext fun r => (d r).deriv]; /-> ⊢ ContDiff ℝ ↑⊤ fun r => π / 2 * B.normed volume r -/ exact contDiff_const.mul B.contDiff_normed
  --> r : ℝ;  hr : r ≤ a  ⊢ (fun r => π / 2 * ∫ (x : ℝ) in a..r, B.normed volume x) r = 0
  · dsimp only
    --> ⊢ π / 2 * ∫ (x : ℝ) in a..r, B.normed volume x = 0
    rw [intervalIntegral.integral_congr (g := fun _ => 0) fun x hx => ?_]; /-> ⊢ π / 2 * ∫ (x : ℝ) in a..r, 0 = 0 -/ · simp
    --> x : ℝ;  hx : x ∈ Set.uIcc a r  ⊢ B.normed volume x = (fun x => 0) x
    rw [Set.uIcc_of_ge hr] at hx
    --> hx : x ∈ Set.Icc r a
    exact Function.notMem_support.1 (by rw [s]; /-> ⊢ x ∉ Set.Ioo a b -/ exact fun q => not_lt.2 hx.2 q.1)
  --> r : ℝ;  hr : r ≥ b  ⊢ (fun r => π / 2 * ∫ (x : ℝ) in a..r, B.normed volume x) r = π / 2
  · dsimp only
    --> ⊢ π / 2 * ∫ (x : ℝ) in a..r, B.normed volume x = π / 2
    rw [intervalIntegral.integral_eq_integral_of_support_subset (by rw [s]; exact fun x q => ⟨q.1, q.2.le.trans hr⟩), B.integral_normed, mul_one]
  --> x y : ℝ
  --> ⊢ |(fun r => π / 2 * ∫ (x : ℝ) in a..r, B.normed volume x) x - (fun r => π / 2 * ∫ (x : ℝ) in a..r, B.normed volume x) y| ≤ k * |x - y|
  · refine convex_univ.norm_image_sub_le_of_norm_hasDerivWithin_le (C := k) (fun r _ => (d r).hasDerivWithinAt) (fun r _ => ?_) (Set.mem_univ y) (Set.mem_univ x)
    --> r : ℝ;  x✝ : r ∈ Set.univ  ⊢ ‖π / 2 * B.normed volume r‖ ≤ k
    have := B.normed_le_div_measure_closedBall_rIn volume r
    --> this : B.normed volume r ≤ 1 / volume.real (Metric.closedBall ((a + b) / 2) B.rIn)
    rw [Real.volume_real_closedBall B.rIn_pos.le] at this
    --> this : B.normed volume r ≤ 1 / (2 * B.rIn)
    rw [Real.norm_of_nonneg (mul_nonneg (by positivity) (B.nonneg_normed r))]
    --> ⊢ π / 2 * B.normed volume r ≤ k
    refine (mul_le_mul_of_nonneg_left this (by positivity)).trans (le_of_eq ?_)
    --> ⊢ π / 2 * (1 / (2 * B.rIn)) = k
    simp only [B]; field_simp; /-> ⊢ 4 = 2 ^ 2 -/ ring

lemma gradSq_lip {θ : Space → ℝ} {k : ℝ} (hk : 0 ≤ k) (h : ∀ x y, |θ x - θ y| ≤ k * ‖x - y‖) (x) : gradSq θ x ≤ k ^ 2 := by
  have a : ‖fderiv ℝ θ x‖ ≤ k := norm_fderiv_le_of_lip' ℝ hk (.of_forall fun y => h y x)
  let g : Space := ∑ d, pd (unit d) θ x • unit d
  have b : fderiv ℝ θ x g = gradSq θ x := by simp only [g, map_sum, map_smul, gradSq, pd, sq, smul_eq_mul]
  have c : ‖g‖ ^ 2 = gradSq θ x := by rw [nsq]; /-> ⊢ g.ofLp 0 ^ 2 + g.ofLp 1 ^ 2 + g.ofLp 2 ^ 2 = gradSq θ x -/ simp [g, gradSq, Fin.sum_univ_three, unit]
  have d := (le_abs_self _).trans ((fderiv ℝ θ x).le_of_opNorm_le a g)
  --> d : (fderiv ℝ θ x) g ≤ k * ‖g‖
  nlinarith [sq_nonneg (k - ‖g‖)]

lemma PV.split (R : Rad.Facts) {p k l m : ℕ} (hp : p < 2) (hk : k < 4) (hl : l < 4) (hm : m < 4) {a b c : Space} {E F} (db : imD p ≤ ‖a - b‖) (dc : imD p ≤ ‖a - c‖)
    (A : PV (fun x => Vr k ‖x - a‖) E) (B : PV (fun x => Vr l ‖x - b‖ + Vr m ‖x - c‖) F) :
    PV (fun x => Vr k ‖x - a‖ + (Vr l ‖x - b‖ + Vr m ‖x - c‖)) (E + F - 10 * (imK p ^ 2 / 2 + (imT p k + imT p l + imT p m))) := by
  obtain ⟨k0, r0, w⟩ := im_pos R hp
  --> k0 : 0 < imK p;  r0 : 0 < imR p;  w : π / 2 < imK p * (imD p - 2 * imR p)
  obtain ⟨f, f1, f2, f3, f4⟩ := ramp (a := imR p) (b := imD p - imR p) k0 (by linarith)
  --> f : ℝ → ℝ;  f1 : ContDiff ℝ (↑⊤) f;  f2 : ∀ r ≤ imR p, f r = 0;  f3 : ∀ r ≥ imD p - imR p, f r = π / 2
  --> f4 : ∀ (x y : ℝ), |f x - f y| ≤ imK p * |x - y|
  refine PV.ims R (θ := fun x => f ‖x - a‖) (weight_Vr k a) (by have := weight_Vr l b; have := weight_Vr m c; apply Weight.add <;> assumption) A B ?_ (by have := imT_nn R hp hk; have := imT_nn R hp hl; have := imT_nn R hp hm; positivity) fun x => ?_
  --> ⊢ ContDiff ℝ ↑⊤ fun x => f ‖x - a‖
  · refine contDiff_iff_contDiffAt.2 fun x => ?_
    --> x : Space  ⊢ ContDiffAt ℝ (↑⊤) (fun x => f ‖x - a‖) x
    by_cases e : x = a
    --> e : x = a
    · refine (contDiffAt_const (c := (0 : ℝ))).congr_of_eventuallyEq ?_
      --> ⊢ (fun x => f ‖x - a‖) =ᶠ[nhds x] fun x => 0
      filter_upwards [Metric.closedBall_mem_nhds x r0] with y hy
      --> y : Space;  hy : y ∈ Metric.closedBall x (imR p)  ⊢ f ‖y - a‖ = 0
      exact f2 _ (by rwa [← e, ← mem_closedBall_iff_norm])
    --> e : ¬x = a
    · exact f1.contDiffAt.comp x ((contDiffAt_id.sub contDiffAt_const).norm ℝ (sub_ne_zero.2 e))
  --> x : Space
  --> ⊢ gradSq (fun x => f ‖x - a‖) x / 2 + Vr k ‖x - a‖ * sin (f ‖x - a‖) ^ 2 + (Vr l ‖x - b‖ + Vr m ‖x - c‖) * cos (f ‖x - a‖) ^ 2 ≤ imK p ^ 2 / 2 + (imT p k + imT p l + imT p m)
  have g := gradSq_lip (θ := fun x => f ‖x - a‖) k0.le (fun x y => (f4 _ _).trans (mul_le_mul_of_nonneg_left (by simpa using abs_norm_sub_norm_le (x - a) (y - a)) k0.le)) x
  --> g : gradSq (fun x => f ‖x - a‖) x ≤ imK p ^ 2
  have sn (x y : ℝ) : sin (f x - f y) ^ 2 ≤ (imK p * (x - y)) ^ 2 := sin_sq_le_sq.trans (sq_le_sq.2 (by rw [abs_mul, abs_of_pos k0]; /-> g : gradSq (fun x => f ‖x - a‖) x✝ ≤ imK p ^ 2;  x y : ℝ  ⊢ |f x - f y| ≤ imK p * |x - y| -/ exact f4 x y))
  have s : Vr k ‖x - a‖ * sin (f ‖x - a‖) ^ 2 ≤ imT p k := by
    rcases le_total ‖x - a‖ (imR p) with e | e
    --> e : ‖x - a‖ ≤ imR p
    · simpa [f2 _ e] using imT_nn R hp hk
    --> e : imR p ≤ ‖x - a‖
    · exact im_tail R hp hk e (sq_nonneg _) (sin_sq_le_one _) (by simpa [f2 _ le_rfl] using sn ‖x - a‖ (imR p))
  have t {l} (hl : l < 4) {b : Space} (db : imD p ≤ ‖a - b‖) : Vr l ‖x - b‖ * cos (f ‖x - a‖) ^ 2 ≤ imT p l := by
    have tr := norm_sub_le_norm_sub_add_norm_sub a x b
    --> tr : ‖a - b‖ ≤ ‖a - x‖ + ‖x - b‖
    rw [norm_sub_rev a x] at tr
    --> tr : ‖a - b‖ ≤ ‖x - a‖ + ‖x - b‖
    rcases le_total (imD p - imR p) ‖x - a‖ with e | e
    --> e : imD p - imR p ≤ ‖x - a‖
    · simpa [f3 _ e] using imT_nn R hp hl
    --> e : ‖x - a‖ ≤ imD p - imR p
    · refine im_tail R hp hl (by linarith) (sq_nonneg _) (cos_sq_le_one _) ?_
      --> ⊢ cos (f ‖x - a‖) ^ 2 ≤ (imK p * (‖x - b‖ - imR p)) ^ 2
      have := sn (imD p - imR p) ‖x - a‖
      --> this : sin (f (imD p - imR p) - f ‖x - a‖) ^ 2 ≤ (imK p * (imD p - imR p - ‖x - a‖)) ^ 2
      rw [f3 _ le_rfl, sin_pi_div_two_sub] at this
      --> this : cos (f ‖x - a‖) ^ 2 ≤ (imK p * (imD p - imR p - ‖x - a‖)) ^ 2
      exact this.trans (pow_le_pow_left₀ (mul_nonneg k0.le (by linarith)) (mul_le_mul_of_nonneg_left (by linarith) k0.le) 2)
  linarith [t hl db, t hm dc]

lemma frame (b c : Space) : ∃ (Q : Space ≃ₗᵢ[ℝ] Space) (y z : ℝ), 0 ≤ y ∧ Q (pt 0 ‖b‖) = b ∧ Q (pt y z) = c := by
  obtain ⟨Q, hQ⟩ : ∃ Q : Space ≃ₗᵢ[ℝ] Space, Q (pt 0 ‖b‖) = b := ⟨_, Submodule.reflection_sub ((sq_eq_sq₀ (norm_nonneg _) (norm_nonneg _)).1 (by rw [nsq (pt _ _), pt0, pt1, pt2]; /-> ⊢ 0 ^ 2 + 0 ^ 2 + ‖b‖ ^ 2 = ‖b‖ ^ 2 -/ ring))⟩
  obtain ⟨v, rfl⟩ := Q.surjective c
  --> v : Space  ⊢ ∃ Q_1 y z, 0 ≤ y ∧ Q_1 (pt 0 ‖b‖) = b ∧ Q_1 (pt y z) = Q v
  have e : ‖pt √(v 0 ^ 2 + v 1 ^ 2) (v 2)‖ = ‖v‖ := (sq_eq_sq₀ (norm_nonneg _) (norm_nonneg _)).1 (by rw [nsq, nsq, pt0, pt1, pt2, sq_sqrt (by positivity)]; /-> ⊢ 0 ^ 2 + (v.ofLp 0 ^ 2 + v.ofLp 1 ^ 2) + v.ofLp 2 ^ 2 = v.ofLp 0 ^ 2 + v.ofLp 1 ^ 2 + v.ofLp 2 ^ 2 -/ ring)
  refine ⟨(Submodule.reflection (ℝ ∙ (pt √(v 0 ^ 2 + v 1 ^ 2) (v 2) - v))ᗮ).trans Q, √(v 0 ^ 2 + v 1 ^ 2), v 2, sqrt_nonneg _, ?_, ?_⟩
  --> ⊢ ((ℝ ∙ (pt (√(v.ofLp 0 ^ 2 + v.ofLp 1 ^ 2)) (v.ofLp 2) - v))ᗮ.reflection.trans Q) (pt 0 ‖b‖) = b
  · rw [LinearIsometryEquiv.trans_apply, Submodule.reflection_mem_subspace_eq_self, hQ]
    --> ⊢ pt 0 ‖b‖ ∈ (ℝ ∙ (pt (√(v.ofLp 0 ^ 2 + v.ofLp 1 ^ 2)) (v.ofLp 2) - v))ᗮ
    rw [Submodule.mem_orthogonal_singleton_iff_inner_right]
    --> ⊢ inner ℝ (pt (√(v.ofLp 0 ^ 2 + v.ofLp 1 ^ 2)) (v.ofLp 2) - v) (pt 0 ‖b‖) = 0
    simp [PiLp.inner_apply, Fin.sum_univ_three, pt0, pt1, pt2]
  --> ⊢ ((ℝ ∙ (pt (√(v.ofLp 0 ^ 2 + v.ofLp 1 ^ 2)) (v.ofLp 2) - v))ᗮ.reflection.trans Q) (pt (√(v.ofLp 0 ^ 2 + v.ofLp 1 ^ 2)) (v.ofLp 2)) = Q v
  · rw [LinearIsometryEquiv.trans_apply, Submodule.reflection_sub e]

lemma Vr3 (h : sgN 3 = 0) (r) : Vr 3 r = 0 := by simp [Vr, chg, scr, h]
lemma ccl_symm (k l q) : ccl k l q = ccl l k q := by
  unfold ccl; rw [sum_comm]; /-> ⊢ ∑ y ∈ range (sgN l), ∑ x ∈ range (sgN k), sgQ k x * sgQ l y * wSm (sgW k x + sgW l y) q = ∑ m ∈ range (sgN l), ∑ n ∈ range (sgN k), sgQ l m * sgQ k n * wSm (sgW l m + sgW k n) q -/ exact sumc fun _ _ => sumc fun _ _ => by rw [add_comm]; /-> x✝² : x✝³ < sgN l;  x✝ : x✝¹ < sgN k  ⊢ sgQ k x✝¹ * sgQ l x✝³ * wSm (sgW l x✝³ + sgW k x✝¹) q = sgQ l x✝³ * sgQ k x✝¹ * wSm (sgW l x✝³ + sgW k x✝¹) q -/ ring
lemma nr_symm (k l r) : nr k l r = nr l k r := by rw [nr, nr, ccl_symm, mul_comm]
lemma nr3 (h : sgN 3 = 0) (k r) : nr 3 k r = 0 ∧ nr k 3 r = 0 := by simp [nr, chg, ccl, h]
def G1 (k : ℕ) (a : Space) (E : ℝ) : Prop := PV (fun x => Vr k ‖x - a‖) E
def G2 (k l : ℕ) (a b : Space) (E : ℝ) : Prop := PV (fun x => Vr k ‖x - a‖ + Vr l ‖x - b‖) (E - nr k l ‖a - b‖)
def G3 (k l m : ℕ) (a b c : Space) (E : ℝ) : Prop := PV (fun x => Vr k ‖x - a‖ + Vr l ‖x - b‖ + Vr m ‖x - c‖) (E - nr k l ‖a - b‖ - nr k m ‖a - c‖ - nr l m ‖b - c‖)
lemma G3.mono {k l m a b c E F} (H : G3 k l m a b c E) (h : F ≤ E) : G3 k l m a b c F := PV.mono H (fun _ => rfl) (by linarith)
lemma G3.swap {k l m a b c E} (H : G3 k l m a b c E) : G3 l k m b a c E := PV.mono H (fun _ => by ring) (by rw [nr_symm l k, norm_sub_rev b a]; /-> ⊢ E - nr k l ‖a - b‖ - nr l m ‖b - c‖ - nr k m ‖a - c‖ ≤ E - nr k l ‖a - b‖ - nr k m ‖a - c‖ - nr l m ‖b - c‖ -/ linarith)
lemma G3.swap' {k l m a b c E} (H : G3 k l m a b c E) : G3 k m l a c b E := PV.mono H (fun _ => by ring) (by rw [nr_symm m l, norm_sub_rev c b]; /-> ⊢ E - nr k m ‖a - c‖ - nr k l ‖a - b‖ - nr l m ‖b - c‖ ≤ E - nr k l ‖a - b‖ - nr k m ‖a - c‖ - nr l m ‖b - c‖ -/ linarith)
lemma G3.rigid {k l m a b c E} (H : G3 k l m a b c E) (Q : Space ≃ₗᵢ[ℝ] Space) (d : Space) : G3 k l m (Q a + d) (Q b + d) (Q c + d) E := by
  refine PV.rigid Q d ?_
  --> ⊢ PV (fun x => Vr k ‖Q x + d - (Q a + d)‖ + Vr l ‖Q x + d - (Q b + d)‖ + Vr m ‖Q x + d - (Q c + d)‖) (E - nr k l ‖Q a + d - (Q b + d)‖ - nr k m ‖Q a + d - (Q c + d)‖ - nr l m ‖Q b + d - (Q c + d)‖)
  simp only [add_sub_add_right_eq_sub, ← map_sub, Q.norm_map]; /-> ⊢ PV (fun x => Vr k ‖x - a‖ + Vr l ‖x - b‖ + Vr m ‖x - c‖) (E - nr k l ‖a - b‖ - nr k m ‖a - c‖ - nr l m ‖b - c‖) -/ exact H

end LB
end
end

-- Module POns
section
noncomputable section
namespace LB
open QM Real Finset Numerics MeasureTheory

lemma pk_wSm : PosKernel fun x y : Space × ℝ => wSm (|x.2| + |y.2|) (‖x.1 - y.1‖ ^ 2) := by
  unfold wSm
  --> ⊢ PosKernel fun x y => ∑ k ∈ range wNum, |wRaw k 1| / √(1 + wExp k * (|x.2| + |y.2|)) ^ 3 * rexp (-(wExp k / (1 + wExp k * (|x.2| + |y.2|))) * ‖x.1 - y.1‖ ^ 2)
  refine PosKernel.sum fun k _ => ?_
  --> k : ℕ;  x✝ : k ∈ range wNum  ⊢ PosKernel fun x y => …
  have e := wExp_pos k
  --> e : 0 < wExp k
  refine ((posKernel_cloud_overlap (fun x : Space × ℝ => x.1) (s := fun x => 1 / (2 * wExp k) + |x.2|) fun x => by positivity).const_mul (a := |wRaw k 1| / √(wExp k) ^ 3) (by positivity)).congr fun x y => ?_
  --> x y : Space × ℝ
  --> ⊢ |wRaw k 1| / √(wExp k) ^ 3 * (rexp (-‖x.1 - y.1‖ ^ 2 / (1 / (2 * wExp k) + |x.2| + (1 / (2 * wExp k) + |y.2|))) / √(1 / (2 * wExp k) + |x.2| + (1 / (2 * wExp k) + |y.2|)) ^ 3) = …
  have a : 1 / (2 * wExp k) + |x.2| + (1 / (2 * wExp k) + |y.2|) = (1 + wExp k * (|x.2| + |y.2|)) / wExp k := by field_simp; /-> ⊢ 1 + 2 * wExp k * |x.2| + (1 + 2 * wExp k * |y.2|) = 2 * (1 + wExp k * (|x.2| + |y.2|)) -/ ring
  have b : 0 < 1 + wExp k * (|x.2| + |y.2|) := by positivity
  rw [a, sqrt_div b.le]
  --> ⊢ |wRaw k 1| / √(wExp k) ^ 3 * (rexp (-‖x.1 - y.1‖ ^ 2 / ((1 + wExp k * (|x.2| + |y.2|)) / wExp k)) / (√(1 + wExp k * (|x.2| + |y.2|)) / √(wExp k)) ^ 3) = …
  generalize 1 + wExp k * (|x.2| + |y.2|) = d at b
  --> d : ℝ;  b : 0 < d
  --> ⊢ |wRaw k 1| / √(wExp k) ^ 3 * (rexp (-‖x.1 - y.1‖ ^ 2 / (d / wExp k)) / (√d / √(wExp k)) ^ 3) = |wRaw k 1| / √d ^ 3 * rexp (-(wExp k / d) * ‖x.1 - y.1‖ ^ 2)
  rw [show -‖x.1 - y.1‖ ^ 2 / (d / wExp k) = -(wExp k / d) * ‖x.1 - y.1‖ ^ 2 by field_simp]
  --> ⊢ |wRaw k 1| / √(wExp k) ^ 3 * (… / (√d / √(wExp k)) ^ 3) = |wRaw k 1| / √d ^ 3 * rexp (-(wExp k / d) * ‖x.1 - y.1‖ ^ 2)
  field_simp

lemma ons_wSm (x : Config 10) (p : ℕ → Space) : ∑ i, (∑ k ∈ range 3, scr k (‖x i - p k‖ ^ 2) - wSm 0 0 / 2) - (∑ k ∈ range 3, ∑ l ∈ range 3, ccl k l (‖p k - p l‖ ^ 2)) / 2 ≤ ∑ i, ∑ j ∈ Iio i, wSm 0 (‖x i - x j‖ ^ 2) := by
  have := pk_wSm.onsager (fun i => (x i, 0)) ((range 3).sigma fun k => range (sgN k)) (fun a => sgQ a.1 a.2) fun a => (p a.1, sgW a.1 a.2)
  simp only [sum_sigma, abs_zero, zero_add, abs_of_pos (sgW_pos _ _), sub_self, norm_zero, zero_pow two_ne_zero] at this
  --> this : ∑ x_1, (∑ x_2 ∈ range 3, ∑ x_3 ∈ range (sgN x_2), sgQ x_2 x_3 * wSm (sgW x_2 x_3) (‖x x_1 - p x_2‖ ^ 2) - wSm 0 0 / 2) - (∑ x ∈ range 3, ∑ x_1 ∈ range (sgN x), ∑ x_2 ∈ range 3, ∑ x_3 ∈ range (sgN x_2), sgQ x x_1 * wSm (sgW x x_1 + sgW x_2 x_3) (‖p x - p x_2‖ ^ 2) * sgQ x_2 x_3) / 2 ≤ ∑ x_1, ∑ x_2 < x_1, wSm 0 (‖x x_1 - x x_2‖ ^ 2)
  refine le_trans (le_of_eq (congrArg₂ _ rfl (congrArg (· / 2) (sumc fun k _ => ?_)))) this
  --> k : ℕ;  x✝ : k < 3
  --> ⊢ … = ∑ x ∈ range (sgN k), ∑ x_1 ∈ range 3, ∑ x_2 ∈ range (sgN x_1), sgQ k x * wSm (sgW k x + sgW x_1 x_2) (‖p k - p x_1‖ ^ 2) * sgQ x_1 x_2
  rw [sum_comm]
  --> ⊢ … = ∑ y ∈ range 3, ∑ x ∈ range (sgN k), ∑ x_1 ∈ range (sgN y), sgQ k x * wSm (sgW k x + sgW y x_1) (‖p k - p y‖ ^ 2) * sgQ y x_1
  exact sumc fun l _ => sumc fun m _ => sumc fun n _ => by ring

def mol (a b c : Space) := molecule 10 5 [(5, a), (3, b), (1, c)]
lemma mol_pot (a b c x) : (mol a b c).potential x = ∑ i, ((∑ j ∈ Iio i, 1 / ‖x i - x j‖) - (5 / ‖x i - a‖ + 3 / ‖x i - b‖ + 1 / ‖x i - c‖)) + (15 / ‖a - b‖ + 5 / ‖a - c‖ + 3 / ‖b - c‖) := by
  simp only [mol, molecule, coulomb, nuclearRepulsion, List.map, List.sum_cons, List.sum_nil, add_zero, add_assoc]; /-> ⊢ ∑ x_1, (∑ j < x_1, 1 / ‖x x_1 - x j‖ - (5 / ‖x x_1 - a‖ + (3 / ‖x x_1 - b‖ + 1 / ‖x x_1 - c‖))) + (5 * 3 / ‖a - b‖ + (5 * 1 / ‖a - c‖ + 3 * 1 / ‖b - c‖)) = ∑ x_1, (∑ j < x_1, 1 / ‖x x_1 - x j‖ - (5 / ‖x x_1 - a‖ + (3 / ‖x x_1 - b‖ + 1 / ‖x x_1 - c‖))) + (15 / ‖a - b‖ + (5 / ‖a - c‖ + 3 / ‖b - c‖)) -/ norm_num
def Tk (ψ : Config 10 → ℝ) : ℝ := ∑ i, (∫ x, gradSqOf i ψ x) / 2
def Vk (a b c : Space) (ψ : Config 10 → ℝ) : ℝ := ∫ x, (mol a b c).potential x * ψ x ^ 2
lemma int_weight {ψ f : Config 10 → ℝ} (h : Test ψ) (hf : Weight f) : Integrable fun x => f x * ψ x ^ 2 := by
  exact (hf.mul_rapid (g := fun x => ψ x ^ 2) (by fun_prop)).integrable
lemma mol_energy {ψ} (h : Test ψ) (a b c) : (mol a b c).energy ψ = Tk ψ + Vk a b c ψ := by
  have I (i : Fin 10) : Integrable fun x => gradSqOf i ψ x / 2 := Rapid.integrable (by unfold gradSqOf; /-> i : Fin 10  ⊢ Rapid fun x => (∑ k, pd (unitOf i k) ψ x ^ 2) / 2 -/ fun_prop)
  have m : (mol a b c).mass = fun _ => 1 := rfl
  --> m : (mol a b c).mass = fun x => 1
  simp only [Particles.energy, kinetic_eq, m, mul_one]
  --> ⊢ ∫ (x : Fin 10 → Space), ∑ x_1, gradSqOf x_1 ψ x / 2 + (mol a b c).potential x * ψ x ^ 2 = Tk ψ + Vk a b c ψ
  rw [integral_add (integrable_finset_sum _ fun i _ => I i) (int_weight (f := (mol a b c).potential) h (regular_molecule ..).weight), integral_finset_sum _ fun i _ => I i]
  --> ⊢ (∑ i, ∫ (a : Config 10), gradSqOf i ψ a / 2) + ∫ (a_1 : Config 10), (mol a b c).potential a_1 * ψ a_1 ^ 2 = Tk ψ + Vk a b c ψ
  simp only [integral_div, Tk, Vk]
lemma half_pairs (W : Fin 10 → Fin 10 → ℝ) (h : ∀ i j, W i j = W j i) : (∑ i, ∑ j with j ≠ i, W i j) / 2 = ∑ i, ∑ j ∈ Iio i, W i j := by
  have a (i : Fin 10) : ∑ j with j ≠ i, W i j = ∑ j ∈ Iio i, W i j + ∑ j ∈ Ioi i, W i j := by
    rw [← sum_union (by simp only [disjoint_left, mem_Iio, mem_Ioi]; omega)]; congr 1; ext; /-> ⊢ a✝ ∈ {j | j ≠ i} ↔ a✝ ∈ Iio i ∪ Ioi i -/ simp
  have b : ∑ i, ∑ j ∈ Ioi i, W i j = ∑ i, ∑ j ∈ Iio i, W i j := by
    rw [sum_comm' (t' := univ) (s' := fun j => Iio j) (by simp)]
    --> ⊢ ∑ y, ∑ x < y, W x y = ∑ i, ∑ j < i, W i j
    exact sum_congr rfl fun _ _ => sum_congr rfl fun _ _ => h _ _
  simp only [a, sum_add_distrib, b]; /-> ⊢ (∑ x, ∑ j < x, W x j + ∑ x, ∑ j < x, W x j) / 2 = ∑ x, ∑ j < x, W x j -/ ring

lemma G3.energy (R : Rad.Facts) {a b c E} (H : G3 0 1 2 a b c (E + (10 * kap + 45 * dee + 5 * wSm 0 0 + (∑ k ∈ range 3, ccl k k 0) / 2))) {ψ} (h : St ψ) : E ≤ Tk ψ + Vk a b c ψ := by
  obtain ⟨r, r0, hr⟩ := h.test.compact.isCompact.isBounded.subset_closedBall_lt 0 0
  --> r : ℝ;  r0 : 0 < r;  hr : tsupport ψ ⊆ Metric.closedBall 0 r
  let B : ContDiffBump (0 : Space) := ⟨r, r + 1, r0, by linarith⟩
  have one {x : Config 10} (e : ψ x ≠ 0) (i) : B (x i) = 1 := B.one_of_mem_closedBall (mem_closedBall_zero_iff.2 ((norm_le_pi_norm x i).trans (mem_closedBall_zero_iff.1 (hr (subset_tsupport _ e)))))
  have e1 (x : Config 10) (i) : B (x i) * ψ x = ψ x := by by_cases e : ψ x = 0; simp [e]; /-> e : ¬ψ x = 0 -/ simp [one e]
  have e2 (x : Config 10) (i j) (w : ℝ) : w * (B (x i) * B (x j)) ^ 2 * ψ x ^ 2 = w * ψ x ^ 2 := by by_cases e : ψ x = 0; simp [e]; simp [one e]
  have K := H ψ h B ⟨B.contDiff, B.hasCompactSupport⟩ fun x => pow_le_one₀ B.nonneg B.le_one
  --> K : E + (10 * kap + 45 * dee + 5 * wSm 0 0 + (∑ k ∈ range 3, ccl k k 0) / 2) - nr 0 1 ‖a - b‖ - nr 0 2 ‖a - c‖ - nr 1 2 ‖b - c‖ ≤ (∑ i, Hi (fun x => Vr 0 ‖x - a‖ + Vr 1 ‖x - b‖ + Vr 2 ‖x - c‖) i fun x => ↑B (x i) * ψ x) + Pair ψ ↑B
  simp only [Pair, Hi, e1, e2, sum_add_distrib] at K
  --> K : … ≤ (∑ x, (∫ (x_1 : Config 10), gradSqOf x (fun x => ψ x) x_1) / 2 + ∑ x, ∫ (x_1 : Config 10), (kap - (Vr 0 ‖x_1 x - a‖ + Vr 1 ‖x_1 x - b‖ + Vr 2 ‖x_1 x - c‖)) * ψ x_1 ^ 2) + (∑ x, ∑ x_1 with x_1 ≠ x, ∫ (x_2 : Config 10), Wk (x_2 x) (x_2 x_1) * ψ x_2 ^ 2) / 2
  rw [half_pairs _ fun i j => by simp only [Wk]; congr 1; ext x; rw [norm_sub_rev]] at K
  --> K : … ≤ … + ∑ i, ∑ j < i, ∫ (x : Config 10), Wk (x i) (x j) * ψ x ^ 2
  have w : Weight fun y : Space => kap - (Vr 0 ‖y - a‖ + Vr 1 ‖y - b‖ + Vr 2 ‖y - c‖) := Weight.sub (by fun_prop) (((weight_Vr 0 a).add (weight_Vr 1 b)).add (weight_Vr 2 c))
  have I1 (i : Fin 10) (_ : i ∈ univ) := int_weight h.test (w.comp (A := fun x : Config 10 => x i) (Slice.one i).onto)
  --> I1 : ∀ i ∈ univ, Integrable (fun x => (kap - (Vr 0 ‖x i - a‖ + Vr 1 ‖x i - b‖ + Vr 2 ‖x i - c‖)) * ψ x ^ 2) volume
  have I2 (i j : Fin 10) (_ : j ∈ Iio i) := int_cont h.test (Wk_cont R (continuous_apply i) (continuous_apply j))
  --> I2 : ∀ (i j : Fin 10), j ∈ Iio i → Integrable (fun x => Wk (x i) (x j) * ψ x ^ 2) volume
  have I3 (i : Fin 10) (_ : i ∈ univ) := integrable_finset_sum _ (I2 i)
  --> I3 : ∀ i ∈ univ, Integrable (fun a => ∑ i_1 < i, Wk (a i) (a i_1) * ψ a ^ 2) volume
  simp only [← integral_finset_sum _ (I2 _)] at K
  --> K : … ≤ … + ∑ x, ∫ (a : Config 10), ∑ i < x, Wk (a x) (a i) * ψ a ^ 2
  rw [← integral_finset_sum _ I1, ← integral_finset_sum _ I3] at K
  --> K : … ≤ (… + ∫ (a_1 : Config 10), ∑ i, (kap - (Vr 0 ‖a_1 i - a‖ + Vr 1 ‖a_1 i - b‖ + Vr 2 ‖a_1 i - c‖)) * ψ a_1 ^ 2) + ∫ (a : Config 10), ∑ i, ∑ i_1 < i, Wk (a i) (a i_1) * ψ a ^ 2
  have gen {f g v : Config 10 → ℝ} (C : ℝ) (hf : Integrable f) (hg : Integrable g) (hv : Integrable v) (k : ∀ᵐ x, f x + g x + C * ψ x ^ 2 ≤ v x) : (∫ x, f x) + (∫ x, g x) + C ≤ ∫ x, v x := by
    have i := int_cont h.test (continuous_const (y := C))
    --> i : Integrable (fun x => C * ψ x ^ 2) volume
    have := integral_mono_ae ((hf.add hg).add i) hv k
    --> this : ∫ (x : Config 10), (f + g + fun x => C * ψ x ^ 2) x ∂volume ≤ ∫ (x : Config 10), v x ∂volume
    rwa [integral_add' (hf.add hg) i, integral_add' hf hg, integral_const_mul, h.normal, mul_one] at this
  have L := gen (nr 0 1 ‖a - b‖ + nr 0 2 ‖a - c‖ + nr 1 2 ‖b - c‖ - (10 * kap + 45 * dee + 5 * wSm 0 0 + (∑ k ∈ range 3, ccl k k 0) / 2)) (integrable_finset_sum _ I1) (integrable_finset_sum _ I3) (int_weight (f := (mol a b c).potential) h.test (regular_molecule ..).weight) (by
    --> ⊢ ∀ᵐ (x : Config 10), ∑ i, (kap - (Vr 0 ‖x i - a‖ + Vr 1 ‖x i - b‖ + Vr 2 ‖x i - c‖)) * ψ x ^ 2 + ∑ i, ∑ i_1 < i, Wk (x i) (x i_1) * ψ x ^ 2 + (nr 0 1 ‖a - b‖ + nr 0 2 ‖a - c‖ + nr 1 2 ‖b - c‖ - (10 * kap + 45 * dee + 5 * wSm 0 0 + (∑ k ∈ range 3, ccl k k 0) / 2)) * ψ x ^ 2 ≤ (mol a b c).potential x * ψ x ^ 2
    filter_upwards [ae_distinct (N := 10)] with x hx
    --> x : Config 10;  hx : ∀ (i j : Fin 10), i ≠ j → x i ≠ x j
    simp only [← sum_mul, ← add_mul]
    --> ⊢ (∑ i, … + ∑ i, ∑ i_1 < i, Wk (x i) (x i_1) + …) * ψ x ^ 2 ≤ (mol a b c).potential x * ψ x ^ 2
    refine mul_le_mul_of_nonneg_right ?_ (sq_nonneg _)
    --> ⊢ … + … ≤ (mol a b c).potential x
    have o := ons_wSm x fun k => if k = 0 then a else if k = 1 then b else c
    --> o : ∑ i, (∑ k ∈ range 3, scr k (‖x i - if k = 0 then a else if k = 1 then b else c‖ ^ 2) - wSm 0 0 / 2) - (∑ k ∈ range 3, ∑ l ∈ range 3, ccl k l (‖(if k = 0 then a else if k = 1 then b else c) - if l = 0 then a else if l = 1 then b else c‖ ^ 2)) / 2 ≤ ∑ i, ∑ j < i, wSm 0 (‖x i - x j‖ ^ 2)
    have e := sum_le_sum fun i (_ : i ∈ univ) => sum_le_sum fun j (hj : j ∈ Iio i) => ee_le R (norm_pos_iff.2 (sub_ne_zero.2 (hx i j (mem_Iio.1 hj).ne')))
    --> e : ∑ i, ∑ i_1 < i, (wSm 0 (‖x i - x i_1‖ ^ 2) + 1 / Phi (‖x i - x i_1‖ ^ 2)) ≤ ∑ i, ∑ i_1 < i, (1 / ‖x i - x i_1‖ + dee)
    have n : ∑ i : Fin 10, ∑ _j ∈ Iio i, dee = 45 * dee := by simp only [sum_const, Fin.card_Iio]; simp [Fin.sum_univ_succ]; /-> ⊢ dee + ((1 + 1) * dee + ((1 + 1 + 1) * dee + ((1 + 1 + 1 + 1) * dee + ((1 + 1 + 1 + 1 + 1) * dee + ((1 + 1 + 1 + 1 + 1 + 1) * dee + ((1 + 1 + 1 + 1 + 1 + 1 + 1) * dee + ((1 + 1 + 1 + 1 + 1 + 1 + 1 + 1) * dee + (1 + 1 + 1 + 1 + 1 + 1 + 1 + 1 + 1) * dee))))))) = 45 * dee -/ ring
    simp only [sum_add_distrib, n] at e
    --> e : ∑ x_1, ∑ x_2 < x_1, wSm 0 (‖x x_1 - x x_2‖ ^ 2) + ∑ x_1, ∑ x_2 < x_1, 1 / Phi (‖x x_1 - x x_2‖ ^ 2) ≤ ∑ x_1, ∑ x_2 < x_1, 1 / ‖x x_1 - x x_2‖ + 45 * dee
    have c0 : chg 0 = 5 ∧ chg 1 = 3 ∧ chg 2 = 1 := by simp [chg]
    simp only [sum_range_succ, sum_range_zero, zero_add, if_true, one_ne_zero, OfNat.ofNat_ne_zero, OfNat.ofNat_ne_one, if_false, sub_self, norm_zero, zero_pow two_ne_zero, ccl_symm 1 0, ccl_symm 2 0, ccl_symm 2 1, norm_sub_rev b a, norm_sub_rev c a, norm_sub_rev c b, mol_pot, Vr, nr, Wk, c0, sum_sub_distrib, sum_add_distrib, sum_const, card_univ, Fintype.card_fin, nsmul_eq_mul, Nat.cast_ofNat] at o ⊢
    --> o : ∑ x_1, scr 0 (‖x x_1 - a‖ ^ 2) + ∑ x_1, scr 1 (‖x x_1 - b‖ ^ 2) + ∑ x_1, scr 2 (‖x x_1 - c‖ ^ 2) - 10 * (wSm 0 0 / 2) - (ccl 0 0 0 + ccl 0 1 (‖a - b‖ ^ 2) + ccl 0 2 (‖a - c‖ ^ 2) + (ccl 0 1 (‖a - b‖ ^ 2) + ccl 1 1 0 + ccl 1 2 (‖b - c‖ ^ 2)) + (ccl 0 2 (‖a - c‖ ^ 2) + ccl 1 2 (‖b - c‖ ^ 2) + ccl 2 2 0)) / 2 ≤ …
    --> ⊢ (long)
    linear_combination o + e)
  --> L : ((∫ (x : Config 10), ∑ i, (kap - (Vr 0 ‖x i - a‖ + Vr 1 ‖x i - b‖ + Vr 2 ‖x i - c‖)) * ψ x ^ 2) + ∫ (x : Config 10), ∑ i, ∑ i_1 < i, Wk (x i) (x i_1) * ψ x ^ 2) + (nr 0 1 ‖a - b‖ + nr 0 2 ‖a - c‖ + nr 1 2 ‖b - c‖ - (10 * kap + 45 * dee + 5 * wSm 0 0 + (∑ k ∈ range 3, ccl k k 0) / 2)) ≤ ∫ (x : Config 10), (mol a b c).potential x * ψ x ^ 2
  unfold Tk Vk; /-> ⊢ E ≤ ∑ i, (∫ (x : Config 10), gradSqOf i ψ x) / 2 + ∫ (x : Fin 10 → Space), (mol a b c).potential x * ψ x ^ 2 -/ linarith

lemma scale_state {ψ} (h : St ψ) {t : ℝ} (ht : 0 < t) (a b c : Space) : ∃ φ, St φ ∧ Tk φ = t ^ 2 * Tk ψ ∧ Vk a b c φ = t * Vk (t • a) (t • b) (t • c) ψ := by
  obtain ⟨k, k0, hk⟩ : ∃ k : ℝ, 0 < k ∧ t ^ (10 * 3) = k ^ 2 := ⟨t ^ 15, by positivity, by ring⟩
  have S (f : Config 10 → ℝ) := similarity (.refl ℝ Space) 0 ht f
  have S2 := (pauli_similarity (.refl ℝ Space) 0 ht 5 ψ k k0).2 h.pauli
  --> S2 : Pauli 5 fun x => k * ψ fun i => t • (LinearIsometryEquiv.refl ℝ Space) (x i) + 0
  simp only [hk] at S
  simp only [LinearIsometryEquiv.coe_refl, id, add_zero] at S S2
  --> S : ∀ (f : Config 10 → ℝ), (∫ (x : Config 10), f fun i => t • x i) = (∫ (x : Config 10), f x) / k ^ 2 ∧ (Test f → Test fun x => f fun i => t • x i) ∧ ∀ (j : Fin 10) (x : Config 10), gradSqOf j (fun x => f fun i => t • x i) x = t ^ 2 * gradSqOf j f fun i => t • x i
  --> S2 : Pauli 5 fun x => k * ψ fun i => t • x i
  have I (f : Config 10 → ℝ) : ∫ x : Config 10, k ^ 2 * f (fun i => t • x i) = ∫ x, f x := by rw [integral_const_mul, (S f).1]; /-> ⊢ k ^ 2 * ((∫ (x : Config 10), f x) / k ^ 2) = ∫ (x : Config 10), f x -/ field_simp
  have T := h.test
  --> T : Test ψ
  refine ⟨fun x => k * ψ fun i => t • x i, ⟨(S fun x => k * ψ x).2.1 (by fun_prop), S2, ?_⟩, ?_, ?_⟩
  --> ⊢ ∫ (x : Config 10), (k * ψ fun i => t • x i) ^ 2 = 1
  · simp only [mul_pow]; /-> ⊢ ∫ (x : Config 10), k ^ 2 * (ψ fun i => t • x i) ^ 2 = 1 -/ exact (I fun x => ψ x ^ 2).trans h.normal
  --> ⊢ (Tk fun x => k * ψ fun i => t • x i) = t ^ 2 * Tk ψ
  · simp only [Tk, mul_sum]
    --> ⊢ ∑ i, (∫ (x : Config 10), gradSqOf i (fun x => k * ψ fun i => t • x i) x) / 2 = ∑ i, t ^ 2 * ((∫ (x : Config 10), gradSqOf i ψ x) / 2)
    refine sum_congr rfl fun i _ => ?_
    --> i : Fin 10;  x✝ : i ∈ univ
    --> ⊢ (∫ (x : Config 10), gradSqOf i (fun x => k * ψ fun i => t • x i) x) / 2 = t ^ 2 * ((∫ (x : Config 10), gradSqOf i ψ x) / 2)
    rw [← I (gradSqOf i ψ), ← mul_div_assoc, ← integral_const_mul]
    --> ⊢ … = (∫ (a : Config 10), t ^ 2 * (k ^ 2 * gradSqOf i ψ fun i => t • a i)) / 2
    refine congrArg (· / 2) (congrArg _ (funext fun x => ?_))
    --> x : Config 10
    --> ⊢ gradSqOf i (fun x => k * ψ fun i => t • x i) x = t ^ 2 * (k ^ 2 * gradSqOf i ψ fun i => t • x i)
    rw [(S fun x => k * ψ x).2.2 i x]
    --> ⊢ (t ^ 2 * gradSqOf i (fun x => k * ψ x) fun i => t • x i) = t ^ 2 * (k ^ 2 * gradSqOf i ψ fun i => t • x i)
    simp only [gradSqOf, pd_const_mul, mul_pow, mul_sum]
  --> ⊢ (Vk a b c fun x => k * ψ fun i => t • x i) = t * Vk (t • a) (t • b) (t • c) ψ
  · rw [Vk, Vk, ← I fun x => (mol (t • a) (t • b) (t • c)).potential x * ψ x ^ 2, ← integral_const_mul]
    --> ⊢ ∫ (x : Fin 10 → Space), (mol a b c).potential x * (k * ψ fun i => t • x i) ^ 2 = ∫ (a_1 : Config 10), t * (k ^ 2 * (((mol (t • a) (t • b) (t • c)).potential fun i => t • a_1 i) * (ψ fun i => t • a_1 i) ^ 2))
    refine congrArg _ (funext fun x => ?_)
    --> x : Fin 10 → Space  ⊢ … = t * (k ^ 2 * ((… fun i => t • x i) * (ψ fun i => t • x i) ^ 2))
    have : (mol (t • a) (t • b) (t • c)).potential (fun i => t • x i) = (mol a b c).potential x / t := by
      simp only [mol_pot, ← smul_sub, norm_smul, Real.norm_of_nonneg ht.le, add_div, sub_div, sum_div, div_div, mul_comm t]
    rw [this]; /-> ⊢ … = t * (k ^ 2 * ((mol a b c).potential x / t * (ψ fun i => t • x i) ^ 2)) -/ field_simp
lemma Tk_nn (ψ) : 0 ≤ Tk ψ := sum_nonneg fun _ _ => div_nonneg (integral_nonneg fun _ => sum_nonneg fun _ _ => sq_nonneg _) zero_le_two

end LB
end
end

-- Module PFar
section
noncomputable section
namespace LB
open QM Real Finset Numerics MeasureTheory

def VQ (s t : ℕ) (p : Space) (u : Fn) : ℝ := Ko 1 u u - (At (slT s 0) (slP s 0) u + At (slT s 1) (slP s 1) u + At t p u)
structure FF : Prop where
  R : Rad.Facts
  C : Cells.Facts
  F : Far.Facts
  T : ∀ s < nSl, ∀ d < 2, slT s d < nTy
  V : ∀ v < nVx, vxT v < nTy ∧ PQ (VQ (vxS v) (vxT v) (pt (vxY v) (vxZ v))) (vxE v)

lemma locate {h y : ℝ} {N : ℕ} (h0 : 0 < h) (y0 : 0 ≤ y) (y1 : y < h * N) : ∃ I < N, ∃ α : ℝ, 0 ≤ α ∧ α < 1 ∧ y = h * (I + α) := by
  have p : 0 ≤ y / h := by positivity
  exact ⟨⌊y / h⌋₊, (Nat.floor_lt p).2 ((div_lt_iff₀' h0).2 y1), y / h - ⌊y / h⌋₊, sub_nonneg.2 (Nat.floor_le p), by linarith [Nat.lt_floor_add_one (y / h)], by field_simp; /-> ⊢ y = h * ↑⌊y / h⌋₊ + (y - h * ↑⌊y / h⌋₊) -/ ring⟩
lemma slP_dist (s d y z) : ‖slP s d - pt y z‖ ^ 2 = y ^ 2 + (z - slZ s d) ^ 2 := by rw [slP, pt_sub, nsq, pt0, pt1, pt2]; /-> ⊢ 0 ^ 2 + (0 - y) ^ 2 + (slZ s d - z) ^ 2 = y ^ 2 + (z - slZ s d) ^ 2 -/ ring
lemma slP_zero (s) : slP s 0 = 0 := by simp [slP, slZ, pt_zero]
lemma slP_one (s) : slP s 1 = pt 0 (slR s) := by simp [slP, slZ]
lemma norm_axis {z : ℝ} (h : 0 ≤ z) : ‖pt 0 z‖ = z := (sq_eq_sq₀ (norm_nonneg _) h).1 (by rw [nsq, pt0, pt1, pt2]; /-> ⊢ 0 ^ 2 + 0 ^ 2 + z ^ 2 = z ^ 2 -/ ring)
lemma npos {a b : Space} (h : a ≠ b) : 0 < ‖a - b‖ := norm_pos_iff.2 (sub_ne_zero.2 h)
lemma interp {T V L m n t u : ℝ} (u0 : 0 < u) (u1 : u < 1) (t1 : 1 ≤ t) (a : L + m ^ 2 ≤ t ^ 2 * T + t * V) (b : L + n ^ 2 ≤ u ^ 2 * T + u * V) (c : 0 ≤ (L + m ^ 2) / t * u + (L + n ^ 2) / u * t - 2 * L + 2 * m * n) : L ≤ T + V := by
  have t0 : 0 < t := by linarith
  have d : 0 < t - u := by linarith
  obtain ⟨l, l0, l1, e⟩ : ∃ l : ℝ, 0 ≤ l ∧ 0 ≤ 1 - l ∧ l * t + (1 - l) * u = 1 := ⟨(1 - u) / (t - u), div_nonneg (by linarith) d.le, by rw [sub_nonneg, div_le_one d]; linarith, by field_simp; /-> ⊢ (1 - u) * t + u * (t - u - (1 - u)) = t - u -/ ring⟩
  have a' : (L + m ^ 2) / t ≤ t * T + V := by rw [div_le_iff₀ t0]; /-> ⊢ L + m ^ 2 ≤ (t * T + V) * t -/ linarith
  have b' : (L + n ^ 2) / u ≤ u * T + V := by rw [div_le_iff₀ u0]; /-> ⊢ L + n ^ 2 ≤ (u * T + V) * u -/ linarith
  have e1 := div_mul_cancel₀ (L + m ^ 2) t0.ne'
  --> e1 : (L + m ^ 2) / t * t = L + m ^ 2
  have e2 := div_mul_cancel₀ (L + n ^ 2) u0.ne'
  --> e2 : (L + n ^ 2) / u * u = L + n ^ 2
  generalize (L + m ^ 2) / t = A at *
  --> A : ℝ;  c : 0 ≤ A * u + (L + n ^ 2) / u * t - 2 * L + 2 * m * n;  a' : A ≤ t * T + V
  --> e1 : A * t = L + m ^ 2
  generalize (L + n ^ 2) / u = B at *
  --> B : ℝ;  b' : B ≤ u * T + V;  e2 : B * u = L + n ^ 2;  c : 0 ≤ A * u + B * t - 2 * L + 2 * m * n
  linear_combination mul_le_mul_of_nonneg_left a' l0 + mul_le_mul_of_nonneg_left b' l1 + mul_nonneg (mul_nonneg l0 l1) c + sq_nonneg (l * m - (1 - l) * n) + (T + l * A + (1 - l) * B) * e - l ^ 2 * e1 - (1 - l) ^ 2 * e2

variable (h : FF)
include h
lemma sg3 : sgN 3 = 0 := h.R.2.1
lemma slR_pos {s} (hs : s < nSl) : 0 < slR s := (h.C.1.2 s hs).2.2.2.2.2.2
lemma mix {ι} [Fintype ι] {s t} (hs : s < nSl) (ht : t < nTy) (c : Space) (l E : ι → ℝ) (p : ι → Space) (l0 : ∀ i, 0 ≤ l i) (l1 : ∑ i, l i = 1) (hv : ∀ x, ∑ i, l i * ‖x - p i‖ ^ 2 ≤ ‖x - c‖ ^ 2 + tVar t) (H : ∀ i, PQ (VQ s t (p i)) (E i)) :
    PV (fun x => Vr (tKind (slT s 0)) ‖x - slP s 0‖ + Vr (tKind (slT s 1)) ‖x - slP s 1‖ + Vr (tKind t) ‖x - c‖) (∑ i, l i * E i) := by
  refine PV.of (((weight_Vr _ _).add (weight_Vr _ _)).add (weight_Vr _ _)) ((PQ.convex H l0 l1).mono (fun u hu => ?_) le_rfl)
  --> u : Fn;  hu : Test u.v
  --> ⊢ ∑ i, l i * VQ s t (p i) u ≤ ((Ko 1) u) u - ∫ (x : Space), (… + Vr (tKind t) ‖x - c‖) * u.v x ^ 2
  have I (k : ℕ) (c : Space) : Integrable fun x => Vr k ‖x - c‖ * u.v x ^ 2 := by simpa only [sq] using int_w (weight_Vr k c) u u
  simp only [VQ, mul_sub, mul_add, sum_sub_distrib, sum_add_distrib, ← sum_mul, l1, one_mul, add_mul]
  --> ⊢ ((Ko 1) u) u - (At (slT s 0) (slP s 0) u + At (slT s 1) (slP s 1) u + ∑ x, l x * At t (p x) u) ≤ ((Ko 1) u) u - ∫ (x : Space), Vr (tKind (slT s 0)) ‖x - slP s 0‖ * u.v x ^ 2 + Vr (tKind (slT s 1)) ‖x - slP s 1‖ * u.v x ^ 2 + Vr (tKind t) ‖x - c‖ * u.v x ^ 2
  rw [integral_add (by exact (I _ _).add (I _ _)) (I _ _), integral_add (I _ _) (I _ _)]
  --> ⊢ … ≤ ((Ko 1) u) u - (((∫ (a : Space), Vr (tKind (slT s 0)) ‖a - slP s 0‖ * u.v a ^ 2) + ∫ (a : Space), Vr (tKind (slT s 1)) ‖a - slP s 1‖ * u.v a ^ 2) + ∫ (a : Space), Vr (tKind t) ‖a - c‖ * u.v a ^ 2)
  linarith [jensen h.R ht c l p l0 l1 hv u hu, jensen1 h.R (h.T s hs 0 (by omega)) (slP s 0) u hu, jensen1 h.R (h.T s hs 1 (by omega)) (slP s 1) u hu]
lemma sl_line {s} (hs : s < nSl) : Numerics.line (slLn s) (slR s ^ 2) ≤ nr (tKind (slT s 0)) (tKind (slT s 1)) ‖slP s 0 - slP s 1‖ := by
  obtain ⟨a, b, _, _, _, _, r⟩ := h.C.1.2 s hs
  --> a : slLn s < nLn;  b : ∀ d < 2, lnK (slLn s) d = tKind (slT s d);  left✝³ : slV0 s < nVx
  --> left✝² : vxS (slV0 s) = s;  left✝¹ : tKind (vxT (slV0 s)) = 3
  --> left✝ : slE0 s ≤ vxE (slV0 s) + line (slLn s) (slR s ^ 2);  r : 0 < slR s
  rw [slP_zero, slP_one, zero_sub, norm_neg, norm_axis r.le, ← b 0 (by omega), ← b 1 (by omega)]
  --> ⊢ line (slLn s) (slR s ^ 2) ≤ nr (lnK (slLn s) 0) (lnK (slLn s) 1) (slR s)
  exact line_le h.R a r
lemma slice_null {s} (hs : s < nSl) : G3 (tKind (slT s 0)) (tKind (slT s 1)) 3 (slP s 0) (slP s 1) 0 (slE0 s) := by
  obtain ⟨_, _, a, b, c, d, _⟩ := h.C.1.2 s hs
  --> left✝¹ : slLn s < nLn;  left✝ : ∀ d < 2, lnK (slLn s) d = tKind (slT s d);  a : slV0 s < nVx
  --> b : vxS (slV0 s) = s;  c : tKind (vxT (slV0 s)) = 3
  --> d : slE0 s ≤ vxE (slV0 s) + line (slLn s) (slR s ^ 2);  right✝ : 0 < slR s
  obtain ⟨t, v⟩ := h.V _ a
  --> t : vxT (slV0 s) < nTy
  --> v : PQ (VQ (vxS (slV0 s)) (vxT (slV0 s)) (pt (vxY (slV0 s)) (vxZ (slV0 s)))) (vxE (slV0 s))
  rw [b] at v
  --> v : PQ (VQ s (vxT (slV0 s)) (pt (vxY (slV0 s)) (vxZ (slV0 s)))) (vxE (slV0 s))
  refine (mix h (ι := Unit) hs t (pt (vxY (slV0 s)) (vxZ (slV0 s))) (fun _ => 1) _ _ (by simp) (by simp) (fun x => by simpa using (ty_pos h.R t).2.2.2) fun _ => v).mono (fun x => by simp only [c, Vr3 (sg3 h)]) ?_
  --> ⊢ slE0 s - nr (tKind (slT s 0)) (tKind (slT s 1)) ‖slP s 0 - slP s 1‖ - nr (tKind (slT s 0)) 3 ‖slP s 0 - 0‖ - nr (tKind (slT s 1)) 3 ‖slP s 1 - 0‖ ≤ ∑ i, 1 * vxE (slV0 s)
  simp only [nr3 (sg3 h), Fintype.sum_unique]
  --> ⊢ slE0 s - nr (tKind (slT s 0)) (tKind (slT s 1)) ‖slP s 0 - slP s 1‖ - 0 - 0 ≤ 1 * vxE (slV0 s)
  linarith [sl_line h hs]

lemma slice_cell {s I J i j : ℕ} (hs : s < nSl) (hI : I < slNY s) (hJ : J < slNZ s) (hi : i < if s < 3 then 1 else sqK s I J) (hj : j < sqK s I J) {α β y z : ℝ} (a0 : 0 ≤ α) (a1 : α < 1) (b0 : 0 ≤ β) (b1 : β < 1)
    (hy : y = side / sqK s I J * (I * sqK s I J + i + α)) (hz : z = side / sqK s I J * (J * sqK s I J + j + β) - slOff s) (ne : ∀ d < 2, slP s d ≠ pt y z) :
    G3 (tKind (slT s 0)) (tKind (slT s 1)) 2 (slP s 0) (slP s 1) (pt y z) (slE s) := by
  obtain ⟨L, C⟩ := h.C.2.2.1 s hs I hI J hJ i hi j hj
  --> L : ∀ d < 2, cellL d (cell s I J i j) < nLn ∧ lnK (cellL d (cell s I J i j)) 0 = tKind (slT s d) ∧ lnK (cellL d (cell s I J i j)) 1 = 2
  --> C : ∀ a < 2, ∀ b < 2, 0 ≤ corner s (cell s I J i j) (sqK s I J) (I * sqK s I J + i + a) (J * sqK s I J + j + b) (vxT (cellV 0 0 (cell s I J i j))) (cellV a b (cell s I J i j))
  generalize cell s I J i j = c at L C
  --> c : ℕ;  L : ∀ d < 2, cellL d c < nLn ∧ lnK (cellL d c) 0 = tKind (slT s d) ∧ lnK (cellL d c) 1 = 2
  --> C : ∀ a < 2, ∀ b < 2, 0 ≤ corner s c (sqK s I J) (I * sqK s I J + i + a) (J * sqK s I J + j + b) (vxT (cellV 0 0 c)) (cellV a b c)
  generalize vxT (cellV 0 0 c) = t at C
  --> t : ℕ
  --> C : ∀ a < 2, ∀ b < 2, 0 ≤ corner s c (sqK s I J) (I * sqK s I J + i + a) (J * sqK s I J + j + b) t (cellV a b c)
  generalize sqK s I J = k at *
  --> k : ℕ;  hi : i < if s < 3 then 1 else k;  hj : j < k;  hy : y = side / ↑k * (↑I * ↑k + ↑i + α)
  --> hz : z = side / ↑k * (↑J * ↑k + ↑j + β) - slOff s
  --> C : ∀ a < 2, ∀ b < 2, 0 ≤ corner s c k (I * k + i + a) (J * k + j + b) t (cellV a b c)
  have k0 : (0 : ℝ) < k := by exact_mod_cast (by omega : 0 < k)
  obtain ⟨w, hw⟩ : ∃ w, w = side / k := ⟨_, rfl⟩
  rw [← hw] at hy hz
  --> hz : z = w * (↑J * ↑k + ↑j + β) - slOff s;  hy : y = w * (↑I * ↑k + ↑i + α)
  let p (a : Fin 2 × Fin 2) := pt (w * (I * k + i + (a.1 : ℕ))) (w * (J * k + j + (a.2 : ℕ)) - slOff s)
  let l (a : Fin 2 × Fin 2) := ![1 - α, α] a.1 * ![1 - β, β] a.2
  have l0 (a) : 0 ≤ l a := by
    rcases a with ⟨a, b⟩
    --> a b : Fin 2  ⊢ 0 ≤ l (a, b)
    refine mul_nonneg ?_ ?_
    --> ⊢ 0 ≤ ![1 - α, α] (a, b).1
    · fin_cases a <;> simp [a0, a1.le]
    --> ⊢ 0 ≤ ![1 - β, β] (a, b).2
    · fin_cases b <;> simp [b0, b1.le]
  have l1 : ∑ a, l a = 1 := by simp [l, Fintype.sum_prod_type]; /-> ⊢ (1 - α) * (1 - β) + (1 - α) * β + (α * (1 - β) + α * β) = 1 -/ ring
  have var (x : Space) : ∑ a, l a * ‖x - p a‖ ^ 2 = ‖x - pt y z‖ ^ 2 + w ^ 2 * (α * (1 - α) + β * (1 - β)) := by
    simp only [nsq]
    --> ⊢ ∑ x_1, l x_1 * ((x - p x_1).ofLp 0 ^ 2 + (x - p x_1).ofLp 1 ^ 2 + (x - p x_1).ofLp 2 ^ 2) = (x - pt y z).ofLp 0 ^ 2 + (x - pt y z).ofLp 1 ^ 2 + (x - pt y z).ofLp 2 ^ 2 + w ^ 2 * (α * (1 - α) + β * (1 - β))
    simp [l, p, Fintype.sum_prod_type, pt0, pt1, pt2, hy, hz]; ring
  have V (a : Fin 2 × Fin 2) : t < nTy ∧ tKind t = 2 ∧ w ^ 2 / 2 ≤ tVar t ∧ PQ (VQ s t (p a)) (slE s - Numerics.line (slLn s) (slR s ^ 2) - Numerics.line (cellL 0 c) (‖slP s 0 - p a‖ ^ 2) - Numerics.line (cellL 1 c) (‖slP s 1 - p a‖ ^ 2)) := by
    have q := C a.1 a.1.2 a.2 a.2.2
    --> q : 0 ≤ corner s c k (I * k + i + ↑a.1) (J * k + j + ↑a.2) t (cellV (↑a.1) (↑a.2) c)
    generalize cellV a.1 a.2 c = v at q
    --> v : ℕ;  q : 0 ≤ corner s c k (I * k + i + ↑a.1) (J * k + j + ↑a.2) t v
    unfold corner at q
    --> q : 0 ≤ if v < nVx ∧ vxS v = s ∧ vxT v = t ∧ tKind t = 2 ∧ (side / ↑k) ^ 2 / 2 ≤ tVar t ∧ vxI v * k = 840 * (I * k + i + ↑a.1) ∧ vxJ v * k = 840 * (J * k + j + ↑a.2) then vxE v + line (cellL 0 c) (vxY v ^ 2 + (vxZ v - slZ s 0) ^ 2) + line (cellL 1 c) (vxY v ^ 2 + (vxZ v - slZ s 1) ^ 2) + line (slLn s) (slR s ^ 2) - slE s else -1
    split_ifs at q with e
    swap; /-> e : ¬(v < nVx ∧ vxS v = s ∧ vxT v = t ∧ tKind t = 2 ∧ (side / ↑k) ^ 2 / 2 ≤ tVar t ∧ vxI v * k = 840 * (I * k + i + ↑a.1) ∧ vxJ v * k = 840 * (J * k + j + ↑a.2));  q : 0 ≤ -1 -/ · norm_num at q
    --> e : v < nVx ∧ vxS v = s ∧ vxT v = t ∧ tKind t = 2 ∧ (side / ↑k) ^ 2 / 2 ≤ tVar t ∧ vxI v * k = 840 * (I * k + i + ↑a.1) ∧ vxJ v * k = 840 * (J * k + j + ↑a.2)
    --> q : 0 ≤ vxE v + line (cellL 0 c) (vxY v ^ 2 + (vxZ v - slZ s 0) ^ 2) + line (cellL 1 c) (vxY v ^ 2 + (vxZ v - slZ s 1) ^ 2) + line (slLn s) (slR s ^ 2) - slE s
    obtain ⟨e1, e2, e3, e4, e5, e6, e7⟩ := e
    --> e1 : v < nVx;  e2 : vxS v = s;  e3 : vxT v = t;  e4 : tKind t = 2;  e5 : (side / ↑k) ^ 2 / 2 ≤ tVar t
    --> e6 : vxI v * k = 840 * (I * k + i + ↑a.1);  e7 : vxJ v * k = 840 * (J * k + j + ↑a.2)
    obtain ⟨v1, v2⟩ := h.V v e1
    --> v1 : vxT v < nTy;  v2 : PQ (VQ (vxS v) (vxT v) (pt (vxY v) (vxZ v))) (vxE v)
    have e6 := congrArg (Nat.cast (R := ℝ)) e6
    --> e6 : ↑(vxI v * k) = ↑(840 * (I * k + i + ↑a.1))
    have e7 := congrArg (Nat.cast (R := ℝ)) e7
    --> e7 : ↑(vxJ v * k) = ↑(840 * (J * k + j + ↑a.2))
    push_cast at e6 e7
    --> e6 : ↑(vxI v) * ↑k = 840 * (↑I * ↑k + ↑i + ↑↑a.1);  e7 : ↑(vxJ v) * ↑k = 840 * (↑J * ↑k + ↑j + ↑↑a.2)
    have pe : p a = pt (vxY v) (vxZ v) := by
      simp only [p, vxY, vxZ, e2, hw]
      --> ⊢ pt (side / ↑k * (↑I * ↑k + ↑i + ↑↑a.1)) (side / ↑k * (↑J * ↑k + ↑j + ↑↑a.2) - slOff s) = pt (side * ↑(vxI v) / 840) (side * ↑(vxJ v) / 840 - slOff s)
      rw [eq_div_of_mul_eq k0.ne' e6, eq_div_of_mul_eq k0.ne' e7]
      --> ⊢ … = pt (side * (840 * (↑I * ↑k + ↑i + ↑↑a.1) / ↑k) / 840) (side * (840 * (↑J * ↑k + ↑j + ↑↑a.2) / ↑k) / 840 - slOff s)
      congr 1 <;> ring
    rw [e2, e3] at v2
    --> v2 : PQ (VQ s t (pt (vxY v) (vxZ v))) (vxE v)
    refine ⟨e3 ▸ v1, e4, hw ▸ e5, ?_⟩
    --> ⊢ PQ (VQ s t (p a)) (slE s - line (slLn s) (slR s ^ 2) - line (cellL 0 c) (‖slP s 0 - p a‖ ^ 2) - line (cellL 1 c) (‖slP s 1 - p a‖ ^ 2))
    rw [pe, slP_dist, slP_dist]
    --> ⊢ PQ (VQ s t (pt (vxY v) (vxZ v))) (slE s - line (slLn s) (slR s ^ 2) - line (cellL 0 c) (vxY v ^ 2 + (vxZ v - slZ s 0) ^ 2) - line (cellL 1 c) (vxY v ^ 2 + (vxZ v - slZ s 1) ^ 2))
    exact v2.mono (fun _ _ => le_rfl) (by linarith)
  obtain ⟨t1, t2, t3, _⟩ := V (0, 0)
  --> t1 : t < nTy;  t2 : tKind t = 2;  t3 : w ^ 2 / 2 ≤ tVar t
  --> right✝ : PQ (VQ s t (p (0, 0))) (slE s - line (slLn s) (slR s ^ 2) - line (cellL 0 c) (‖slP s 0 - p (0, 0)‖ ^ 2) - line (cellL 1 c) (‖slP s 1 - p (0, 0)‖ ^ 2))
  clear_value l p
  refine (mix h hs t1 (pt y z) l _ p l0 l1 (fun x => by rw [var]; linarith [sq_nonneg (w * (α - 1 / 2)), sq_nonneg (w * (β - 1 / 2))]) fun a => (V a).2.2.2).mono (fun x => by rw [t2]) ?_
  --> ⊢ slE s - nr (tKind (slT s 0)) (tKind (slT s 1)) ‖slP s 0 - slP s 1‖ - nr (tKind (slT s 0)) 2 ‖slP s 0 - pt y z‖ - nr (tKind (slT s 1)) 2 ‖slP s 1 - pt y z‖ ≤ ∑ i, l i * (slE s - line (slLn s) (slR s ^ 2) - line (cellL 0 c) (‖slP s 0 - p i‖ ^ 2) - line (cellL 1 c) (‖slP s 1 - p i‖ ^ 2))
  have ln (d) (hd : d < 2) : ∑ a, l a * Numerics.line (cellL d c) (‖slP s d - p a‖ ^ 2) ≤ nr (tKind (slT s d)) 2 ‖slP s d - pt y z‖ := by
    obtain ⟨m1, m2, m3⟩ := L d hd
    --> m1 : cellL d c < nLn;  m2 : lnK (cellL d c) 0 = tKind (slT s d);  m3 : lnK (cellL d c) 1 = 2
    have := line_le h.R m1 (npos (ne d hd))
    --> this : line (cellL d c) (‖slP s d - pt y z‖ ^ 2) ≤ nr (lnK (cellL d c) 0) (lnK (cellL d c) 1) ‖slP s d - pt y z‖
    rw [m2, m3] at this
    --> this : line (cellL d c) (‖slP s d - pt y z‖ ^ 2) ≤ nr (tKind (slT s d)) 2 ‖slP s d - pt y z‖
    refine le_trans ?_ this
    --> ⊢ ∑ a, l a * line (cellL d c) (‖slP s d - p a‖ ^ 2) ≤ line (cellL d c) (‖slP s d - pt y z‖ ^ 2)
    simp only [Numerics.line, mul_sub (l _), sum_sub_distrib, ← sum_mul, l1, mul_left_comm (l _), ← mul_sum, var]
    --> ⊢ 1 * lnA (cellL d c) - |lnB (cellL d c)| * (‖slP s d - pt y z‖ ^ 2 + w ^ 2 * (α * (1 - α) + β * (1 - β))) ≤ lnA (cellL d c) - |lnB (cellL d c)| * ‖slP s d - pt y z‖ ^ 2
    have := sub_pos.2 a1; have := sub_pos.2 b1
    --> this✝ : 0 < 1 - α;  this : 0 < 1 - β
    have : 0 ≤ |lnB (cellL d c)| * (w ^ 2 * (α * (1 - α) + β * (1 - β))) := by positivity
    linarith
  simp only [mul_sub, sum_sub_distrib, ← sum_mul, l1]
  --> ⊢ … ≤ 1 * slE s - 1 * line (slLn s) (slR s ^ 2) - ∑ x, l x * line (cellL 0 c) (‖slP s 0 - p x‖ ^ 2) - ∑ x, l x * line (cellL 1 c) (‖slP s 1 - p x‖ ^ 2)
  linarith [ln 0 (by omega), ln 1 (by omega), sl_line h hs]

lemma slice_box {s} (hs : s < nSl) {y z : ℝ} (y0 : 0 ≤ y) (y1 : y < side * slNY s) (z0 : 0 ≤ z + slOff s) (z1 : z + slOff s < side * slNZ s) (ax : s < 3 → y = 0) (ne : ∀ d < 2, slP s d ≠ pt y z) :
    G3 (tKind (slT s 0)) (tKind (slT s 1)) 2 (slP s 0) (slP s 1) (pt y z) (slE s) ∨ slD s ≤ ‖slP s 0 - pt y z‖ ∧ slD s ≤ ‖slP s 1 - pt y z‖ ∨ slLens s = 1 ∧ (slD s ≤ ‖slP s 0 - pt y z‖ ∨ slD s ≤ ‖slP s 1 - pt y z‖) := by
  have s0 := h.C.1.1
  --> s0 : 0 < side
  obtain ⟨I, hI, a, a0, a1, ey⟩ := locate s0 y0 y1
  --> I : ℕ;  hI : I < slNY s;  a : ℝ;  a0 : 0 ≤ a;  a1 : a < 1;  ey : y = side * (↑I + a)
  obtain ⟨J, hJ, b, b0, b1, ez⟩ := locate s0 z0 z1
  --> J : ℕ;  hJ : J < slNZ s;  b : ℝ;  b0 : 0 ≤ b;  b1 : b < 1;  ez : z + slOff s = side * (↑J + b)
  have far {d} (e : slD s ^ 2 ≤ sqDist s I J d) : slD s ≤ ‖slP s d - pt y z‖ := by
    refine le_of_sq_le_sq (e.trans ?_) (norm_nonneg _)
    --> ⊢ sqDist s I J d ≤ ‖slP s d - pt y z‖ ^ 2
    rw [slP_dist, sqDist, ← sq_abs (z - _)]
    --> ⊢ (side * ↑I) ^ 2 + max 0 (max (side * ↑J - slOff s - slZ s d) (slZ s d - (side * (↑J + 1) - slOff s))) ^ 2 ≤ y ^ 2 + |z - slZ s d| ^ 2
    have := mul_nonneg s0.le a0; have := mul_nonneg s0.le b0; have := mul_le_of_le_one_right s0.le b1.le
    --> this✝¹ : 0 ≤ side * a;  this✝ : 0 ≤ side * b;  this : side * b ≤ side
    refine add_le_add (pow_le_pow_left₀ (by positivity) (by linarith) 2) (pow_le_pow_left₀ (le_max_left _ _) (max_le (abs_nonneg _) (max_le ?_ ?_)) 2)
    --> ⊢ side * ↑J - slOff s - slZ s d ≤ |z - slZ s d|
    · linarith [le_abs_self (z - slZ s d)]
    --> ⊢ slZ s d - (side * (↑J + 1) - slOff s) ≤ |z - slZ s d|
    · linarith [neg_le_abs (z - slZ s d)]
  refine (h.C.2.1 s hs I hI J hJ).imp (fun k => ?_) (.imp (.imp far far) (.imp id (.imp far far)))
  --> k : 0 < sqK s I J  ⊢ G3 (tKind (slT s 0)) (tKind (slT s 1)) 2 (slP s 0) (slP s 1) (pt y z) (slE s)
  have k0 : (0 : ℝ) < sqK s I J := by exact_mod_cast k
  obtain ⟨i, hi, α, c0, c1, ea⟩ := locate (N := sqK s I J) (inv_pos.2 k0) a0 (by rwa [inv_mul_cancel₀ k0.ne'])
  --> i : ℕ;  hi : i < sqK s I J;  α : ℝ;  c0 : 0 ≤ α;  c1 : α < 1;  ea : a = (↑(sqK s I J))⁻¹ * (↑i + α)
  obtain ⟨j, hj, β, d0, d1, eb⟩ := locate (N := sqK s I J) (inv_pos.2 k0) b0 (by rwa [inv_mul_cancel₀ k0.ne'])
  --> j : ℕ;  hj : j < sqK s I J;  β : ℝ;  d0 : 0 ≤ β;  d1 : β < 1;  eb : b = (↑(sqK s I J))⁻¹ * (↑j + β)
  refine slice_cell h (i := i) hs hI hJ ?_ hj c0 c1 d0 d1 (by rw [ey, ea]; field_simp; ring) (by rw [eq_sub_iff_add_eq, ez, eb]; field_simp; ring) ne
  --> ⊢ i < if s < 3 then 1 else sqK s I J
  split_ifs with e
  --> e : s < 3  ⊢ i < 1
  · by_contra n
    --> n : ¬i < 1  ⊢ False
    have : 0 < i := by omega
    exact (ax e).not_gt (by rw [ey, ea]; /-> ⊢ 0 < side * (↑I + (↑(sqK s I J))⁻¹ * (↑i + α)) -/ positivity)
  --> e : ¬s < 3  ⊢ i < sqK s I J
  · exact hi

lemma split3 {p k l m : ℕ} (hp : p < 2) (hk : k < 4 ∧ l < 4 ∧ m < 4 ∧ k ≠ l ∧ k ≠ m ∧ l ≠ m) {a b c : Space} {E F} (db : imD p ≤ ‖a - b‖) (dc : imD p ≤ ‖a - c‖) (A : G1 k a E) (B : G2 l m b c F) : G3 k l m a b c (E + F - cost p) := by
  obtain ⟨hk, hl, hm, n1, n2, n3⟩ := hk
  --> hk : k < 4;  hl : l < 4;  hm : m < 4;  n1 : k ≠ l;  n2 : k ≠ m;  n3 : l ≠ m
  refine (PV.split h.R hp hk hl hm db dc A B).mono (fun _ => by ring) ?_
  --> ⊢ E + F - cost p - nr k l ‖a - b‖ - nr k m ‖a - c‖ - nr l m ‖b - c‖ ≤ E + (F - nr l m ‖b - c‖) - 10 * (imK p ^ 2 / 2 + (imT p k + imT p l + imT p m))
  obtain ⟨k0, r0, w⟩ := im_pos h.R hp
  --> k0 : 0 < imK p;  r0 : 0 < imR p;  w : π / 2 < imK p * (imD p - 2 * imR p)
  have d : 0 < imD p := by nlinarith [pi_pos]
  have := sum_le_sum_of_subset_of_nonneg (f := imT p) (s := {k, l, m}) (t := range 4) (by simp [insert_subset_iff, hk, hl, hm]) fun i hi _ => imT_nn h.R hp (mem_range.1 hi)
  --> this : ∑ i ∈ {k, l, m}, imT p i ≤ ∑ i ∈ range 4, imT p i
  rw [sum_insert (by simp [n1, n2]), sum_pair n3] at this
  --> this : imT p k + (imT p l + imT p m) ≤ ∑ i ∈ range 4, imT p i
  unfold cost
  --> ⊢ E + F - (10 * (imK p ^ 2 / 2 + ∑ k ∈ range 4, imT p k) + 2 * tiny) - nr k l ‖a - b‖ - nr k m ‖a - c‖ - nr l m ‖b - c‖ ≤ …
  linarith [nr_tiny h.R hk hl (d.trans_le db), nr_tiny h.R hk hm (d.trans_le dc)]
lemma G3.two {k l a b c E} (H : G3 k l 3 a b c E) : G2 k l a b E := PV.mono H (by simp [Vr3 (sg3 h)]) (by simp [nr3 (sg3 h)])
lemma G2_one {k a b E} : G2 k 3 a b E ↔ G1 k a E := by simp [G1, G2, Vr3 (sg3 h), nr3 (sg3 h)]
lemma pair_near {s} (hs : s < 3) {a c : Space} (ne : a ≠ c) (d : ‖c - a‖ < slD s) : G2 (if s < 2 then s else 3) 2 a c (slE s) := by
  obtain ⟨e0, e1, e2, e3, e4, e5, e6, e7⟩ := h.F.1.2.1 s hs
  --> e0 : tKind (slT s 0) = if s < 2 then s else 3;  e1 : tKind (slT s 1) = 3;  e2 : slOff s = 0
  --> e3 : slLens s = 0;  e4 : 0 < slNY s;  e5 : 0 < slD s;  e6 : slD s ≤ side * ↑(slNZ s)
  --> e7 : slD s ≤ slR s
  have n := h.F.1.1
  --> n : 3 < nSl
  have r := npos ne.symm
  --> r : 0 < ‖c - a‖
  have s0 := h.C.1.1
  --> s0 : 0 < side
  have nm : ‖slP s 0 - pt 0 ‖c - a‖‖ = ‖c - a‖ := by rw [slP_zero, zero_sub, norm_neg, norm_axis r.le]
  rcases slice_box h (s := s) (by omega) (y := 0) (z := ‖c - a‖) le_rfl (by positivity) (by linarith) (by linarith) (fun _ => rfl) (fun k _ e => by
    --> k : ℕ;  x✝ : k < 2;  e : slP s k = pt 0 ‖c - a‖  ⊢ False
    have := congrArg (fun x : Space => x 2) e
    --> this : (slP s k).ofLp 2 = (pt 0 ‖c - a‖).ofLp 2
    simp only [slP, pt2, slZ] at this
    --> this : (if k = 0 then 0 else slR s) = ‖c - a‖
    split_ifs at this <;> linarith) with g | g | g
  --> g : G3 (tKind (slT s 0)) (tKind (slT s 1)) 2 (slP s 0) (slP s 1) (pt 0 ‖c - a‖) (slE s)
  · obtain ⟨Q, _, _, _, q, _⟩ := frame (c - a) 0
    --> Q : Space ≃ₗᵢ[ℝ] Space;  w✝¹ w✝ : ℝ;  left✝ : 0 ≤ w✝¹;  q : Q (pt 0 ‖c - a‖) = c - a
    --> right✝ : Q (pt w✝¹ w✝) = 0
    rw [e0, e1] at g
    --> g : G3 (if s < 2 then s else 3) 3 2 (slP s 0) (slP s 1) (pt 0 ‖c - a‖) (slE s)
    have := (g.rigid Q a).swap'.two h
    --> this : G2 (if s < 2 then s else 3) 2 (Q (slP s 0) + a) (Q (pt 0 ‖c - a‖) + a) (slE s)
    rwa [q, slP_zero, map_zero, zero_add, sub_add_cancel] at this
  --> g : slD s ≤ ‖slP s 0 - pt 0 ‖c - a‖‖ ∧ slD s ≤ ‖slP s 1 - pt 0 ‖c - a‖‖
  · linarith [g.1]
  --> g : slLens s = 1 ∧ (slD s ≤ ‖slP s 0 - pt 0 ‖c - a‖‖ ∨ slD s ≤ ‖slP s 1 - pt 0 ‖c - a‖‖)
  · omega
lemma single_H (c : Space) : G1 2 c (slE 2) := by
  have d := (h.F.1.2.1 2 (by omega)).2.2.2.2.2.1
  --> d : 0 < slD 2
  have n : ‖c - (c - pt 0 (slD 2 / 2))‖ = slD 2 / 2 := by rw [sub_sub_cancel, norm_axis (by linarith)]
  exact PV.mono (pair_near h (s := 2) (by omega) (a := c - pt 0 (slD 2 / 2)) (c := c) (fun e => by rw [e, sub_self, norm_zero] at n; linarith) (by linarith)) (by simp [Vr3 (sg3 h)]) (by simp [nr3 (sg3 h)])
lemma single_A {s} (hs : s < 2) (a : Space) : G1 s a (slE0 s) := by
  obtain ⟨e0, e1, _⟩ := h.F.1.2.1 s (by omega)
  --> e0 : tKind (slT s 0) = if s < 2 then s else 3;  e1 : tKind (slT s 1) = 3
  --> right✝ : slOff s = 0 ∧ slLens s = 0 ∧ 0 < slNY s ∧ 0 < slD s ∧ slD s ≤ side * ↑(slNZ s) ∧ slD s ≤ slR s
  have n := h.F.1.1
  --> n : 3 < nSl
  have := ((slice_null h (s := s) (by omega)).rigid (.refl ℝ Space) a).two h
  --> this : G2 (tKind (slT s 0)) (tKind (slT s 1)) ((LinearIsometryEquiv.refl ℝ Space) (slP s 0) + a) ((LinearIsometryEquiv.refl ℝ Space) (slP s 1) + a) (slE0 s)
  rwa [e0, e1, G2_one h, if_pos hs, slP_zero, map_zero, zero_add] at this
lemma pair_all {s} (hs : s < 2) {a c : Space} (ne : a ≠ c) : G2 s 2 a c (pairE s) := by
  rcases lt_or_ge ‖c - a‖ (slD s) with d | d
  --> d : ‖c - a‖ < slD s
  · have := pair_near h (by omega) ne d
    --> this : G2 (if s < 2 then s else 3) 2 a c (slE s)
    rw [if_pos hs] at this
    --> this : G2 s 2 a c (slE s)
    exact PV.mono this (fun _ => rfl) (sub_le_sub_right (min_le_left _ _) _)
  --> d : slD s ≤ ‖c - a‖
  · rw [h.F.1.2.2 s hs, norm_sub_rev] at d
    --> d : imD 1 ≤ ‖a - c‖
    exact ((split3 h (by omega) (by omega) d d (single_A h hs a) ((G2_one h).2 (single_H h c))).mono (min_le_right _ _)).two h
lemma apart_le {a b c : Space} (ac : a ≠ c) (bc : b ≠ c) (d : imD 0 ≤ ‖a - b‖) (e : imD 0 ≤ ‖a - c‖ ∨ imD 0 ≤ ‖b - c‖) : G3 0 1 2 a b c Numerics.apart := by
  rcases e with e | e
  --> e : imD 0 ≤ ‖a - c‖
  · exact (split3 h (by omega) (by omega) d e (single_A h (s := 0) (by omega) a) (pair_all h (s := 1) (by omega) bc)).mono (sub_le_sub_right (min_le_left _ _) _)
  --> e : imD 0 ≤ ‖b - c‖
  · rw [norm_sub_rev] at d
    --> d : imD 0 ≤ ‖b - a‖
    exact (split3 h (by omega) (by omega) d e (single_A h (s := 1) (by omega) b) (pair_all h (s := 0) (by omega) ac)).swap.mono (sub_le_sub_right (min_le_right _ _) _)

lemma slice_plane {s} (hs : s < nSl) (s3 : 3 ≤ s) {y z : ℝ} (y0 : 0 ≤ y) (ne : ∀ d < 2, slP s d ≠ pt y z) : G3 0 1 2 (slP s 0) (slP s 1) (pt y z) (slF s + Numerics.shift) := by
  obtain ⟨e0, e1, e2, e3, e4, e5, e6, e7, e8⟩ := (h.F.2.1 s hs).resolve_left (by omega)
  --> e0 : tKind (slT s 0) = 0;  e1 : tKind (slT s 1) = 1;  e2 : slD s = imD 0
  --> e3 : imD 0 ≤ side * ↑(slNY s);  e4 : imD 0 ≤ slOff s;  e5 : slR s + imD 0 ≤ side * ↑(slNZ s) - slOff s
  --> e6 : slF s + shift ≤ slE s;  e7 : slF s + shift ≤ slE0 s + slE 2 - cost 0
  --> e8 : slLens s = 0 ∨ imD 0 ≤ slR s ∧ slF s + shift ≤ apart
  have r := slR_pos h hs
  --> r : 0 < slR s
  by_cases f : imD 0 ≤ ‖slP s 0 - pt y z‖ ∧ imD 0 ≤ ‖slP s 1 - pt y z‖
  --> f : imD 0 ≤ ‖slP s 0 - pt y z‖ ∧ imD 0 ≤ ‖slP s 1 - pt y z‖
  · have g := (slice_null h hs).two h
    --> g : G2 (tKind (slT s 0)) (tKind (slT s 1)) (slP s 0) (slP s 1) (slE0 s)
    rw [e0, e1] at g
    --> g : G2 0 1 (slP s 0) (slP s 1) (slE0 s)
    simp only [norm_sub_rev _ (pt y z)] at f
    --> f : imD 0 ≤ ‖pt y z - slP s 0‖ ∧ imD 0 ≤ ‖pt y z - slP s 1‖
    exact (split3 h (by omega) (by omega) f.1 f.2 (single_H h _) g).swap.swap'.mono (by linarith)
  --> f : ¬(imD 0 ≤ ‖slP s 0 - pt y z‖ ∧ imD 0 ≤ ‖slP s 1 - pt y z‖)
  have b (d) : y ≤ ‖slP s d - pt y z‖ ∧ |z - slZ s d| ≤ ‖slP s d - pt y z‖ := by
    constructor <;> refine le_of_sq_le_sq ?_ (norm_nonneg _) <;> simp [slP_dist, sq_nonneg]
  have b0 := b 0; have b1 := b 1
  --> b0 : y ≤ ‖slP s 0 - pt y z‖ ∧ |z - slZ s 0| ≤ ‖slP s 0 - pt y z‖
  --> b1 : y ≤ ‖slP s 1 - pt y z‖ ∧ |z - slZ s 1| ≤ ‖slP s 1 - pt y z‖
  simp only [abs_le, slZ, if_true, one_ne_zero, if_false] at b0 b1
  --> b0 : y ≤ ‖slP s 0 - pt y z‖ ∧ -‖slP s 0 - pt y z‖ ≤ z - 0 ∧ z - 0 ≤ ‖slP s 0 - pt y z‖
  --> b1 : y ≤ ‖slP s 1 - pt y z‖ ∧ -‖slP s 1 - pt y z‖ ≤ z - slR s ∧ z - slR s ≤ ‖slP s 1 - pt y z‖
  obtain ⟨_, _, _⟩ := b0; obtain ⟨_, _, _⟩ := b1
  --> left✝³ : y ≤ ‖slP s 0 - pt y z‖;  left✝² : -‖slP s 0 - pt y z‖ ≤ z - 0
  --> right✝¹ : z - 0 ≤ ‖slP s 0 - pt y z‖;  left✝¹ : y ≤ ‖slP s 1 - pt y z‖
  --> left✝ : -‖slP s 1 - pt y z‖ ≤ z - slR s;  right✝ : z - slR s ≤ ‖slP s 1 - pt y z‖
  have := slice_box h hs (z := z) y0 (by by_contra n; exact f ⟨by linarith, by linarith⟩) (by by_contra n; exact f ⟨by linarith, by linarith⟩) (by by_contra n; exact f ⟨by linarith, by linarith⟩) (by omega) ne
  --> this : G3 (tKind (slT s 0)) (tKind (slT s 1)) 2 (slP s 0) (slP s 1) (pt y z) (slE s) ∨ slD s ≤ ‖slP s 0 - pt y z‖ ∧ slD s ≤ ‖slP s 1 - pt y z‖ ∨ slLens s = 1 ∧ (slD s ≤ ‖slP s 0 - pt y z‖ ∨ slD s ≤ ‖slP s 1 - pt y z‖)
  rw [e0, e1, e2] at this
  --> this : G3 0 1 2 (slP s 0) (slP s 1) (pt y z) (slE s) ∨ imD 0 ≤ ‖slP s 0 - pt y z‖ ∧ imD 0 ≤ ‖slP s 1 - pt y z‖ ∨ slLens s = 1 ∧ (imD 0 ≤ ‖slP s 0 - pt y z‖ ∨ imD 0 ≤ ‖slP s 1 - pt y z‖)
  rcases this with g | g | g
  --> g : G3 0 1 2 (slP s 0) (slP s 1) (pt y z) (slE s)
  · exact g.mono e6
  --> g : imD 0 ≤ ‖slP s 0 - pt y z‖ ∧ imD 0 ≤ ‖slP s 1 - pt y z‖
  · exact (f g).elim
  --> g : slLens s = 1 ∧ (imD 0 ≤ ‖slP s 0 - pt y z‖ ∨ imD 0 ≤ ‖slP s 1 - pt y z‖)
  · have e := e8.resolve_left (by omega)
    --> e : imD 0 ≤ slR s ∧ slF s + shift ≤ apart
    exact (apart_le h (ne 0 (by omega)) (ne 1 (by omega)) (by rw [slP_zero, slP_one, zero_sub, norm_neg, norm_axis r.le]; exact e.1) g.2).mono e.2
lemma slice_all {s} (hs : s < nSl) (s3 : 3 ≤ s) {a b c : Space} (ac : a ≠ c) (bc : b ≠ c) (d : ‖b - a‖ = slR s) : G3 0 1 2 a b c (slF s + Numerics.shift) := by
  obtain ⟨Q, y, z, y0, qb, qc⟩ := frame (b - a) (c - a)
  --> Q : Space ≃ₗᵢ[ℝ] Space;  y z : ℝ;  y0 : 0 ≤ y;  qb : Q (pt 0 ‖b - a‖) = b - a
  --> qc : Q (pt y z) = c - a
  have ea : Q (slP s 0) + a = a := by simp [slP_zero]
  have eb : Q (slP s 1) + a = b := by rw [slP_one, ← d, qb, sub_add_cancel]
  have ec : Q (pt y z) + a = c := by rw [qc, sub_add_cancel]
  have := (slice_plane h hs s3 (z := z) y0 fun k hk e => by
    --> k : ℕ;  hk : k < 2;  e : slP s k = pt y z  ⊢ False
    interval_cases k
    --> hk : 0 < 2;  e : slP s 0 = pt y z
    · rw [e, ec] at ea; /-> ea : c = a -/ exact ac ea.symm
    --> hk : 1 < 2;  e : slP s 1 = pt y z
    · rw [e, ec] at eb; exact bc eb.symm).rigid Q a
  --> this : G3 0 1 2 (Q (slP s 0) + a) (Q (slP s 1) + a) (Q (pt y z) + a) (slF s + shift)
  rwa [ea, eb, ec] at this

lemma lower_state {a b c : Space} (ab : a ≠ b) (ac : a ≠ c) (bc : b ≠ c) {ψ} (hψ : St ψ) : Numerics.lower ≤ Tk ψ + Vk a b c ψ := by
  have r := npos ab.symm
  --> r : 0 < ‖b - a‖
  have n := h.F.1.1
  --> n : 3 < nSl
  have S (s) (hs : s < nSl) (s3 : 3 ≤ s) : slF s ≤ (‖b - a‖ / slR s) ^ 2 * Tk ψ + ‖b - a‖ / slR s * Vk a b c ψ := by
    have rs := slR_pos h hs
    --> rs : 0 < slR s
    have t0 := div_pos r rs
    --> t0 : 0 < ‖b - a‖ / slR s
    generalize e : ‖b - a‖ / slR s = t at t0
    --> t : ℝ;  e : ‖b - a‖ / slR s = t;  t0 : 0 < t  ⊢ slF s ≤ t ^ 2 * Tk ψ + t * Vk a b c ψ
    obtain ⟨φ, f1, f2, f3⟩ := scale_state hψ t0 (t⁻¹ • a) (t⁻¹ • b) (t⁻¹ • c)
    --> φ : Config 10 → ℝ;  f1 : St φ;  f2 : Tk φ = t ^ 2 * Tk ψ
    --> f3 : Vk (t⁻¹ • a) (t⁻¹ • b) (t⁻¹ • c) φ = t * Vk (t • t⁻¹ • a) (t • t⁻¹ • b) (t • t⁻¹ • c) ψ
    simp only [smul_inv_smul₀ t0.ne'] at f3
    --> f3 : Vk (t⁻¹ • a) (t⁻¹ • b) (t⁻¹ • c) φ = t * Vk a b c ψ
    rw [← f2, ← f3]
    --> ⊢ slF s ≤ Tk φ + Vk (t⁻¹ • a) (t⁻¹ • b) (t⁻¹ • c) φ
    have inj := smul_right_injective Space (inv_ne_zero t0.ne')
    --> inj : Function.Injective fun x => t⁻¹ • x
    exact G3.energy h.R (slice_all h hs s3 (inj.ne ac) (inj.ne bc) (by rw [← smul_sub, norm_smul, norm_inv, Real.norm_of_nonneg t0.le, ← e]; field_simp)) f1
  obtain ⟨f1, f2, f3, f4⟩ := h.F.2.2.2.1
  --> f1 : 0 ≤ slF 3;  f2 : lower ≤ 0;  f3 : 2 * imD 0 ≤ slR (nSl - 1);  f4 : lower + shift ≤ apart
  rcases lt_or_ge ‖b - a‖ (slR 3) with e | e
  --> e : ‖b - a‖ < slR 3
  · have k := f1.trans (S 3 n le_rfl)
    --> k : 0 ≤ (‖b - a‖ / slR 3) ^ 2 * Tk ψ + ‖b - a‖ / slR 3 * Vk a b c ψ
    have t0 := div_pos r (slR_pos h n)
    --> t0 : 0 < ‖b - a‖ / slR 3
    have t1 := (div_lt_one (slR_pos h n)).2 e
    --> t1 : ‖b - a‖ / slR 3 < 1
    generalize ‖b - a‖ / slR 3 = t at *
    --> t : ℝ;  k : 0 ≤ t ^ 2 * Tk ψ + t * Vk a b c ψ;  t0 : 0 < t;  t1 : t < 1
    have : 0 ≤ t * Tk ψ + Vk a b c ψ := nonneg_of_mul_nonneg_right (by linarith) t0
    linarith [mul_le_of_le_one_left (Tk_nn ψ) t1.le]
  --> e : slR 3 ≤ ‖b - a‖
  rcases cover (fun i => slR (i + 3)) (nSl - 4) e with e | ⟨i, hi, e1, e2⟩
  --> e : slR (nSl - 4 + 3) ≤ ‖b - a‖
  · rw [show nSl - 4 + 3 = nSl - 1 by omega] at e
    --> e : slR (nSl - 1) ≤ ‖b - a‖
    have tr := norm_sub_le_norm_sub_add_norm_sub b c a
    --> tr : ‖b - a‖ ≤ ‖b - c‖ + ‖c - a‖
    rw [norm_sub_rev c a] at tr
    --> tr : ‖b - a‖ ≤ ‖b - c‖ + ‖a - c‖
    exact G3.energy h.R ((apart_le h ac bc (by rw [norm_sub_rev]; linarith) (by by_contra! k; linarith [k.1, k.2])).mono f4) hψ
  --> i : ℕ;  hi : i < nSl - 4;  e1 : slR (i + 3) ≤ ‖b - a‖;  e2 : ‖b - a‖ < slR (i + 1 + 3)
  · have r1 := slR_pos h (s := i + 3) (by omega)
    --> r1 : 0 < slR (i + 3)
    have r2 := slR_pos h (s := i + 3 + 1) (by omega)
    --> r2 : 0 < slR (i + 3 + 1)
    refine interp (m := slM (i + 3)) (n := slM (i + 3 + 1)) (div_pos r r2) ((div_lt_one r2).2 e2) ((one_le_div r1).2 e1) (S (i + 3) (by omega) (by omega)) (S (i + 3 + 1) (by omega) (by omega)) (((h.F.2.2.1 (i + 3) (by omega)).resolve_left (by omega)).trans (le_of_eq ?_))
    --> ⊢ slF (i + 3) * slR (i + 3) / slR (i + 3 + 1) + slF (i + 3 + 1) * slR (i + 3 + 1) / slR (i + 3) - 2 * lower + 2 * slM (i + 3) * slM (i + 3 + 1) = (lower + slM (i + 3) ^ 2) / (‖b - a‖ / slR (i + 3)) * (‖b - a‖ / slR (i + 3 + 1)) + (lower + slM (i + 3 + 1) ^ 2) / (‖b - a‖ / slR (i + 3 + 1)) * (‖b - a‖ / slR (i + 3)) - 2 * lower + 2 * slM (i + 3) * slM (i + 3 + 1)
    unfold slF; /-> ⊢ (lower + slM (i + 3) ^ 2) * slR (i + 3) / slR (i + 3 + 1) + (lower + slM (i + 3 + 1) ^ 2) * slR (i + 3 + 1) / slR (i + 3) - 2 * lower + 2 * slM (i + 3) * slM (i + 3 + 1) = … -/ field_simp

lemma lower_energy {R : Fin 3 → Space} (i : Function.Injective R) : Numerics.lower ≤ energyAt R := by
  have : energyAt R = (mol (R 0) (R 1) (R 2)).groundEnergy := by simp [energyAt, surface, mol, List.ofFn_succ]
  rw [this]
  --> ⊢ lower ≤ (mol (R 0) (R 1) (R 2)).groundEnergy
  refine (regular_molecule ..).le_groundEnergy_iff_states.2 fun ψ s => ?_
  --> ψ : (Fin 10 → Space) → ℝ;  s : (molecule 10 5 [(5, R 0), (3, R 1), (1, R 2)]).IsState ψ
  --> ⊢ lower ≤ (molecule 10 5 [(5, R 0), (3, R 1), (1, R 2)]).energy ψ
  exact (lower_state h (i.ne (by decide)) (i.ne (by decide)) (i.ne (by decide)) ⟨(show Test ψ from ⟨s.1, s.2.1⟩), s.2.2.1, s.2.2.2⟩).trans (mol_energy (show Test ψ from ⟨s.1, s.2.1⟩) (R 0) (R 1) (R 2)).ge

end LB
end
end

-- Module PAll
section
noncomputable section
namespace LB
open QM Real Finset Numerics
lemma mkFF (h : FS) (h2 : Two.Facts) (hC : Cells.Facts) (hF : Far.Facts) : FF := by
  refine ⟨h.R, hC, hF, fun s hs d hd => ?_, fun v hv => ⟨(h2.1 v hv).2.1, ?_⟩⟩
  --> s : ℕ;  hs : s < nSl;  d : ℕ;  hd : d < 2  ⊢ slT s d < nTy
  · have a := h.S.1 s hs
    --> a : slT s 0 < nTy ∧ slT s 1 < nTy ∧ ∀ j < slN s, fnS s j < 2 ∧ fnM s j < famN (fnT s j)
    interval_cases d
    --> hd : 0 < 2  ⊢ slT s 0 < nTy
    exacts [a.1, a.2.1]
  --> v : ℕ;  hv : v < nVx  ⊢ PQ (VQ (vxS v) (vxT v) (pt (vxY v) (vxZ v))) (vxE v)
  · obtain ⟨n, F, a, b⟩ := vertex_le h h2 hv
    --> n : ℕ;  F : ℕ → Fn
    --> a : ∀ (u : Fn), At (slT (vxS v) 0) (slP (vxS v) 0) u + At (slT (vxS v) 1) (slP (vxS v) 1) u + At (vxT v) (pt (vxY v) (vxZ v)) u ≤ (((Ko 1) u) u + quad (orbN (slCert (vxS v))) (sosN (slCert (vxS v))) fun a => (ip (orb (vxS v) a)) u) + ∑ r ∈ range n, (ip (F r)) u ^ 2
    --> b : vxE v ≤ sosC (slCert (vxS v)) - 2 * ∑ r ∈ range n, (ip (F r)) (F r)
    refine ((sos h hF.2.2.2.2.1 (h2.1 v hv).1).sq (range n) F).mono (fun u _ => ?_) b
    --> u : Fn;  x✝ : Test u.v
    --> ⊢ (-quad (orbN (slCert (vxS v))) (sosN (slCert (vxS v))) fun a => (ip (orb (vxS v) a)) u) - ∑ i ∈ range n, (ip (F i)) u ^ 2 ≤ VQ (vxS v) (vxT v) (pt (vxY v) (vxZ v)) u
    have := a u
    --> this : At (slT (vxS v) 0) (slP (vxS v) 0) u + At (slT (vxS v) 1) (slP (vxS v) 1) u + At (vxT v) (pt (vxY v) (vxZ v)) u ≤ (((Ko 1) u) u + quad (orbN (slCert (vxS v))) (sosN (slCert (vxS v))) fun a => (ip (orb (vxS v) a)) u) + ∑ r ∈ range n, (ip (F r)) u ^ 2
    simp only [VQ]; /-> ⊢ … ≤ ((Ko 1) u) u - (At (slT (vxS v) 0) (slP (vxS v) 0) u + At (slT (vxS v) 1) (slP (vxS v) 1) u + At (vxT v) (pt (vxY v) (vxZ v)) u) -/ linarith
lemma both (h : FF) {a b : ℝ} (ha : a ≤ Numerics.lower) (hb : ∃ R, Function.Injective R ∧ energyAt R < b) : Claim a ∧ ¬Claim b := by
  obtain ⟨R, i, l⟩ := hb
  --> R : Fin 3 → Space;  i : Function.Injective R;  l : energyAt R < b
  have B : ∀ x ∈ energyAt '' {R | Function.Injective R}, a ≤ x := by
    rintro _ ⟨R, i, rfl⟩; /-> i✝ : Function.Injective R✝;  l : energyAt R✝ < b;  i : R ∈ {R | Function.Injective R}  ⊢ a ≤ energyAt R -/ exact ha.trans (lower_energy h i)
  exact ⟨le_csInf ⟨_, R, i, rfl⟩ B, not_le.2 (lt_of_le_of_lt (csInf_le ⟨a, B⟩ ⟨R, i, rfl⟩) l)⟩
end LB
end
end

-- Module Up
def Up.Facts : Prop :=
  (∀ «a» : ℕ, «a» < (Numerics.«ubN») → ((0 : ℝ) < (Numerics.«ubA» «a»))) ∧
  (∀ «i» : ℕ, «i» < (Numerics.«uoN») → ((0 : ℝ) < (Numerics.«uoW» «i» «i»))) ∧
  (((0 : ℝ) < (Numerics.«unR» (0 : ℕ) (1 : ℕ))) ∧ (((0 : ℝ) < (Numerics.«unR» (0 : ℕ) (2 : ℕ))) ∧ ((0 : ℝ) < (Numerics.«unR» (1 : ℕ) (2 : ℕ))))) ∧
  (∀ «I» : ℕ, «I» < (Numerics.«udN») → (∀ «s» : ℕ, «s» < (2 : ℕ) → ((∑ «p» ∈ Finset.range ((2 : ℕ) * (Numerics.«uoN»)), (if (((Numerics.«udO» «I» «p») = (1 : ℕ)) ∧ ((«p» % (2 : ℕ)) = «s»)) then (1 : ℕ) else (0 : ℕ))) = (5 : ℕ)))) ∧
  True
section
noncomputable section
namespace UB
open QM Real Finset Numerics MeasureTheory

def cen (a : ℕ) : Space := .toLp 2 fun k => ubX a k
def nuc (a : ℕ) : Space := .toLp 2 fun k => unX a k
def bf (a : ℕ) : Space → ℝ := gto (ubA a) (cen a) fun k => ubL a k
def nucs : List (ℝ × Space) := [(5, nuc 0), (3, nuc 1), (1, nuc 2)]
def h1 : (Space → ℝ) → (Space → ℝ) → ℝ := form₁ fun y => -(nucs.map fun n => n.1 / ‖y - n.2‖).sum
def g2 (ρ σ : Space → ℝ) : ℝ := ∫ y, ∫ z, ρ y * σ z / ‖y - z‖
lemma els : Elements (form (molecule 10 5 nucs)) (nuclearRepulsion nucs) h1 g2 := elements_molecule 10 5 nucs
lemma sc {n : ℕ} {f g : ℕ → ℝ} (h : ∀ i < n, f i = g i) : ∑ i ∈ range n, f i = ∑ i ∈ range n, g i := sum_congr rfl fun i hi => h i (mem_range.1 hi)
lemma dist_eq (a b) : ‖nuc a - nuc b‖ = unR a b := by
  simp [EuclideanSpace.norm_eq, nuc, unR, Fin.sum_univ_three]
lemma S_eq {a b} (ha : 0 < ubA a) (hb : 0 < ubA b) : ∫ y, bf a y * bf b y = ubS a b := by
  unfold bf; rw [gto_overlap (add_pos ha hb), Fin.prod_univ_three]; /-> ⊢ qm_overlap (ubA a) ((cen a).ofLp 0) (ubL a ↑0) (ubA b) ((cen b).ofLp 0) (ubL b ↑0) * qm_overlap (ubA a) ((cen a).ofLp 1) (ubL a ↑1) (ubA b) ((cen b).ofLp 1) (ubL b ↑1) * qm_overlap (ubA a) ((cen a).ofLp 2) (ubL a ↑2) (ubA b) ((cen b).ofLp 2) (ubL b ↑2) = ubS a b -/ rfl
lemma V_eq {a b} (ha : 0 < ubA a) (hb : 0 < ubA b) (n) : ∫ y, 1 / ‖y - nuc n‖ * (bf a y * bf b y) = ubV a b n := by
  unfold bf; rw [gto_coulomb (add_pos ha hb)]; simp only [hermiteSum, hermiteCoulomb_eq, ubV, Nat.cast_ofNat]; rfl
lemma H_eq {a b} (ha : 0 < ubA a) (hb : 0 < ubA b) : h1 (bf a) (bf b) = ubH a b := by
  have ta : Trial (bf a) := trial_gto ha
  have tb : Trial (bf b) := trial_gto hb
  have I (n) : Integrable fun y => 1 / ‖y - nuc n‖ * (bf a y * bf b y) := by fun_prop
  simp only [h1, nucs, List.map, List.sum_cons, List.sum_nil]
  --> ⊢ form₁ (fun y => -(5 / ‖y - nuc 0‖ + (3 / ‖y - nuc 1‖ + (1 / ‖y - nuc 2‖ + 0)))) (bf a) (bf b) = ubH a b
  rw [form₁_eq (by fun_prop) ta tb, ubH, sub_eq_add_neg]
  --> ⊢ ∑ k, (∫ (x : Space), pd (unit k) (bf a) x * pd (unit k) (bf b) x) / 2 + ∫ (x : Space), -(5 / ‖x - nuc 0‖ + (3 / ‖x - nuc 1‖ + (1 / ‖x - nuc 2‖ + 0))) * (bf a x * bf b x) = (ubD a b 0 * ubO a b 1 * ubO a b 2 + ubO a b 0 * ubD a b 1 * ubO a b 2 + ubO a b 0 * ubO a b 1 * ubD a b 2) / 2 + -(5 * ubV a b 0 + 3 * ubV a b 1 + ubV a b 2)
  congr 1
  --> ⊢ ∑ k, (∫ (x : Space), pd (unit k) (bf a) x * pd (unit k) (bf b) x) / 2 = (ubD a b 0 * ubO a b 1 * ubO a b 2 + ubO a b 0 * ubD a b 1 * ubO a b 2 + ubO a b 0 * ubO a b 1 * ubD a b 2) / 2
  · unfold bf; simp only [gto_slopes (add_pos ha hb), Fin.sum_univ_three, Fin.prod_univ_three]
    simp [ubD, ubO, cen, add_div]
  --> ⊢ ∫ (x : Space), -(5 / ‖x - nuc 0‖ + (3 / ‖x - nuc 1‖ + (1 / ‖x - nuc 2‖ + 0))) * (bf a x * bf b x) = -(5 * ubV a b 0 + 3 * ubV a b 1 + ubV a b 2)
  · simp only [← V_eq ha hb]
    --> ⊢ … = -(((5 * ∫ (y : Space), 1 / ‖y - nuc 0‖ * (bf a y * bf b y)) + 3 * ∫ (y : Space), 1 / ‖y - nuc 1‖ * (bf a y * bf b y)) + ∫ (y : Space), 1 / ‖y - nuc 2‖ * (bf a y * bf b y))
    rw [← integral_const_mul, ← integral_const_mul, ← integral_add ((I _).const_mul _) ((I _).const_mul _), ← integral_add (by exact ((I _).const_mul _).add ((I _).const_mul _)) (I _), ← integral_neg]
    --> ⊢ … = ∫ (a_1 : Space), -(5 * (1 / ‖a_1 - nuc 0‖ * (bf a a_1 * bf b a_1)) + 3 * (1 / ‖a_1 - nuc 1‖ * (bf a a_1 * bf b a_1)) + 1 / ‖a_1 - nuc 2‖ * (bf a a_1 * bf b a_1))
    congr 1; ext y; push_cast; /-> y : Space  ⊢ -(5 / ‖y - nuc 0‖ + (3 / ‖y - nuc 1‖ + (1 / ‖y - nuc 2‖ + 0))) * (bf a y * bf b y) = -(5 * (1 / ‖y - nuc 0‖ * (bf a y * bf b y)) + 3 * (1 / ‖y - nuc 1‖ * (bf a y * bf b y)) + 1 / ‖y - nuc 2‖ * (bf a y * bf b y)) -/ ring
lemma G0_eq {a b c d} (ha : 0 < ubA a) (hb : 0 < ubA b) (hc : 0 < ubA c) (hd : 0 < ubA d) (h : b ≤ a) (k : d ≤ c) (l : c ≤ a) : g2 (bf a * bf b) (bf c * bf d) = ubG0 a b c d := by
  have z (x y : ℝ) [Decidable (x = 0)] : (if x = 0 then 0 else x * y) = x * y := by split_ifs with h <;> simp [h]
  unfold g2 bf; simp only [Pi.mul_apply]
  --> ⊢ ∫ (y : Space) (z : Space), gto (ubA a) (cen a) (fun k => ubL a ↑k) y * gto (ubA b) (cen b) (fun k => ubL b ↑k) y * (gto (ubA c) (cen c) (fun k => ubL c ↑k) z * gto (ubA d) (cen d) (fun k => ubL d ↑k) z) / ‖y - z‖ = ubG0 a b c d
  rw [gto_repulsion (add_pos ha hb) (add_pos hc hd), ubG0, if_pos ⟨h, k, l⟩]
  simp only [hermiteSum, hermiteCoulomb_eq, ubI, Nat.cast_ofNat, Nat.cast_zero, Nat.cast_one, z]; rfl
lemma g2_comm {f g : Space → ℝ} (hf : Rapid f) (hg : Rapid g) : g2 f g = g2 g f := by
  unfold g2; rw [integral_integral_swap (f := fun y z => f y * g z / ‖y - z‖) (Electrostatics.integrable hf hg)]
  congr 1; ext y; congr 1; ext z; rw [mul_comm, norm_sub_rev]
lemma G_eq {a b c d} (ha : 0 < ubA a) (hb : 0 < ubA b) (hc : 0 < ubA c) (hd : 0 < ubA d) (h : b ≤ a) (k : d ≤ c) : g2 (bf a * bf b) (bf c * bf d) = ubG a b c d := by
  have r {a b} (h : 0 < ubA a) (k : 0 < ubA b) : Rapid (bf a * bf b) := by
    have ta : Trial (bf a) := trial_gto h
    have tb : Trial (bf b) := trial_gto k
    show Rapid fun x => bf a x * bf b x
    fun_prop
  rw [ubG]; split_ifs with l
  --> l : c ≤ a  ⊢ g2 (bf a * bf b) (bf c * bf d) = ubG0 a b c d
  · exact G0_eq ha hb hc hd h k l
  --> l : ¬c ≤ a  ⊢ g2 (bf a * bf b) (bf c * bf d) = ubG0 c d a b
  · exact (g2_comm (r ha hb) (r hc hd)).trans (G0_eq hc hd ha hb k h (by omega))

def orb : ℕ → Space → ℝ := combine ubN bf uoU
section
variable (hp : ∀ a < ubN, 0 < ubA a)
include hp
lemma oH_eq (i j) : h1 (orb i) (orb j) = uoH i j :=
  (els.one_combine (b := bf) (fun p h => trial_gto (hp p h)) i j).trans (sc fun a ha => sc fun b hb => by rw [H_eq (hp a ha) (hp b hb)])
lemma oG_eq (i j k l) : g2 (orb i * orb j) (orb k * orb l) = uoG i j k l := by
  wlog h : l ≤ k
  --> this : (∀ a < ubN, 0 < ubA a) → ∀ (i j k l : ℕ), l ≤ k → g2 (orb i * orb j) (orb k * orb l) = uoG i j k l
  --> h : ¬l ≤ k
  · rw [mul_comm (orb k), this hp i j l k (by omega), uoG, uoG, max_comm, min_comm]
  --> h : l ≤ k
  have m (a b) : bf a * bf b = bf (max a b) * bf (min a b) := by
    rcases le_total a b with h | h
    --> h : a ≤ b
    · rw [max_eq_right h, min_eq_left h, mul_comm]
    --> h : b ≤ a
    · rw [max_eq_left h, min_eq_right h]
  refine (els.two_combine (b := bf) (fun p h => trial_gto (hp p h)) i j k l).trans ?_
  --> ⊢ ∑ p ∈ range ubN, ∑ q ∈ range ubN, ∑ r ∈ range ubN, ∑ s ∈ range ubN, uoU i p * uoU j q * g2 (bf p * bf q) (bf r * bf s) * (uoU k r * uoU l s) = uoG i j k l
  rw [uoG, max_eq_left h, min_eq_right h]
  --> ⊢ … = uoG4 k l i j
  simp only [uoG4, uoG3, uoG2, uoG1, h, min_le_max, and_self, if_true, mul_sum]
  --> ⊢ … = ∑ x ∈ range ubN, ∑ x_1 ∈ range ubN, ∑ x_2 ∈ range ubN, ∑ i_1 ∈ range ubN, uoU i x * (uoU j x_1 * (uoU k x_2 * (uoU l i_1 * ubG (max x x_1) (min x x_1) (max x_2 i_1) (min x_2 i_1))))
  refine sc fun a ha => sc fun b hb => sc fun c hc => sc fun d hd => ?_
  --> a : ℕ;  ha : a < ubN;  b : ℕ;  hb : b < ubN;  c : ℕ;  hc : c < ubN;  d : ℕ;  hd : d < ubN
  --> ⊢ uoU i a * uoU j b * g2 (bf a * bf b) (bf c * bf d) * (uoU k c * uoU l d) = uoU i a * (uoU j b * (uoU k c * (uoU l d * ubG (max a b) (min a b) (max c d) (min c d))))
  have := G_eq (hp (max a b) (by omega)) (hp (min a b) (by omega)) (hp (max c d) (by omega)) (hp (min c d) (by omega)) min_le_max min_le_max
  --> this : g2 (bf (max a b) * bf (min a b)) (bf (max c d) * bf (min c d)) = ubG (max a b) (min a b) (max c d) (min c d)
  rw [← m, ← m] at this; rw [← this]; /-> this : g2 (bf a * bf b) (bf c * bf d) = ubG (max a b) (min a b) (max c d) (min c d)  ⊢ … = uoU i a * (uoU j b * (uoU k c * (uoU l d * g2 (bf a * bf b) (bf c * bf d)))) -/ ring
end

def oc (I : ℕ) : Finset ℕ := {p ∈ range (2 * uoN) | udO I p = 1}
lemma mem_oc {I p} : p ∈ oc I ↔ p < 2 * uoN ∧ udO I p = 1 := by simp [oc]
lemma oc_sub (I) : oc I ⊆ range (2 * uoN) := filter_subset _ _
lemma oc_top (I) : (oc I).erase (2 * uoN) = oc I := erase_eq_of_notMem (by simp [mem_oc])
lemma P_eq (I p) : udP I p = CI.phase p (oc I) := by
  rw [CI.phase, oc, prod_filter, udP]; try simp only [Nat.cast_one]
lemma D_eq (I J p r q s) : udD I J p r q s = #((((oc I).erase p).erase r) \ (((oc J).erase q).erase s)) := by
  rw [udD, ← card_filter]; congr 1; ext x; simp only [mem_filter, mem_range, mem_sdiff, mem_erase, mem_oc]; /-> x : ℕ  ⊢ x < 2 * uoN ∧ (udO I x = 1 ∧ x ≠ p ∧ x ≠ r) ∧ ¬(udO J x = 1 ∧ x ≠ q ∧ x ≠ s) ↔ (x ≠ r ∧ x ≠ p ∧ x < 2 * uoN ∧ udO I x = 1) ∧ ¬(x ≠ s ∧ x ≠ q ∧ x < 2 * uoN ∧ udO J x = 1) -/ tauto
lemma D0 (I J p r q s) : udD I J p r q s = 0 ↔ ((oc I).erase p).erase r ⊆ ((oc J).erase q).erase s := by
  rw [D_eq, card_eq_zero, sdiff_eq_empty_iff_subset]
lemma dbb {M A} (h : A ⊆ range M) (B) : CI.dot M (CI.basis A) (CI.basis B) = if A = B then 1 else 0 := by
  rw [CI.dot_basis h, CI.basis, Pi.single_apply]
lemma dS_eq (I J) : CI.dot (2 * uoN) (CI.basis (oc I)) (CI.basis (oc J)) = udS I J := by
  simp only [dbb (oc_sub I), udS, udF, D0, oc_top, ← Subset.antisymm_iff]; /-> ⊢ (if oc I = oc J then 1 else 0) = ↑(if oc I = oc J then 1 else 0) -/ try simp
lemma d1 (I J p q) : CI.dot (2 * uoN) (CI.ann p (CI.basis (oc I))) (CI.ann q (CI.basis (oc J))) = if p ∈ oc I ∧ q ∈ oc J ∧ (oc I).erase p = (oc J).erase q then udP I p * udP J q else 0 := by
  simp only [CI.ann_basis, P_eq]
  --> ⊢ ((CI.dot (2 * uoN)) (if p ∈ oc I then CI.phase p (oc I) • CI.basis ((oc I).erase p) else 0)) (if q ∈ oc J then CI.phase q (oc J) • CI.basis ((oc J).erase q) else 0) = if … then CI.phase p (oc I) * CI.phase q (oc J) else 0
  by_cases a : p ∈ oc I; swap; /-> a : p ∉ oc I -/ · simp [a]
  --> a : p ∈ oc I
  by_cases b : q ∈ oc J; swap; /-> b : q ∉ oc J -/ · simp [b]
  --> b : q ∈ oc J
  simp [a, b, dbb ((erase_subset _ _).trans (oc_sub I))]; /-> ⊢ (if (oc I).erase p = (oc J).erase q then CI.phase q (oc J) * CI.phase p (oc I) else 0) = if (oc I).erase p = (oc J).erase q then … else 0 -/ simp only [mul_comm]
lemma aa (I p r) : CI.ann r (CI.ann p (CI.basis (oc I))) = if p ∈ oc I ∧ r ∈ (oc I).erase p then udQ I p r • CI.basis (((oc I).erase p).erase r) else 0 := by
  rw [CI.ann_basis]
  --> ⊢ (CI.ann r) (if p ∈ oc I then CI.phase p (oc I) • CI.basis ((oc I).erase p) else 0) = …
  by_cases a : p ∈ oc I; swap; · simp [a]
  --> a : p ∈ oc I
  simp only [a, if_true, map_smul, CI.ann_basis, true_and, CI.phase_erase a, udQ, P_eq, smul_ite, smul_zero, smul_smul, Nat.cast_one]
lemma d2 (I J p q r s) : CI.dot (2 * uoN) (CI.ann r (CI.ann p (CI.basis (oc I)))) (CI.ann s (CI.ann q (CI.basis (oc J)))) = if (p ∈ oc I ∧ r ∈ (oc I).erase p) ∧ (q ∈ oc J ∧ s ∈ (oc J).erase q) ∧ ((oc I).erase p).erase r = ((oc J).erase q).erase s then udQ I p r * udQ J q s else 0 := by
  rw [aa, aa]
  --> ⊢ ((CI.dot (2 * uoN)) (if p ∈ oc I ∧ r ∈ (oc I).erase p then udQ I p r • CI.basis (((oc I).erase p).erase r) else 0)) (if q ∈ oc J ∧ s ∈ (oc J).erase q then udQ J q s • CI.basis (((oc J).erase q).erase s) else 0) = …
  by_cases a : p ∈ oc I ∧ r ∈ (oc I).erase p; swap; /-> a : ¬(p ∈ oc I ∧ r ∈ (oc I).erase p) -/ · simp only [a, false_and, if_false, map_zero, LinearMap.zero_apply]
  --> a : p ∈ oc I ∧ r ∈ (oc I).erase p
  by_cases b : q ∈ oc J ∧ s ∈ (oc J).erase q; swap; /-> b : ¬(q ∈ oc J ∧ s ∈ (oc J).erase q) -/ · simp only [b, false_and, and_false, if_false, map_zero]
  --> b : q ∈ oc J ∧ s ∈ (oc J).erase q
  simp only [a, b, true_and, if_true]
  --> ⊢ ((CI.dot (2 * uoN)) (udQ I p r • CI.basis (((oc I).erase p).erase r))) (udQ J q s • CI.basis (((oc J).erase q).erase s)) = if … then udQ I p r * udQ J q s else 0
  simp [dbb ((erase_subset _ _).trans ((erase_subset _ _).trans (oc_sub I)))]; /-> ⊢ (if … then udQ J q s * udQ I p r else 0) = if ((oc I).erase p).erase r = ((oc J).erase q).erase s then udQ I p r * udQ J q s else 0 -/ simp only [mul_comm]
lemma near {I J p r} (h : ((oc I).erase p).erase r ⊆ oc J) : udF I J ≤ 2 := by
  simp only [udF, D_eq, oc_top]
  --> ⊢ #(oc I \ oc J) ≤ 2
  refine (card_le_card fun x hx => ?_).trans (card_le_two (a := p) (b := r))
  --> x : ℕ;  hx : x ∈ oc I \ oc J  ⊢ x ∈ {p, r}
  have := @h x
  --> this : x ∈ ((oc I).erase p).erase r → x ∈ oc J
  simp only [mem_sdiff, mem_erase, mem_insert, mem_singleton] at *; /-> hx : x ∈ oc I ∧ x ∉ oc J;  this : x ≠ r ∧ x ≠ p ∧ x ∈ oc I → x ∈ oc J  ⊢ x = p ∨ x = r -/ tauto
lemma its (P : Prop) [Decidable P] (n) (f : ℕ → ℝ) : (if P then ∑ i ∈ range n, f i else 0) = ∑ i ∈ range n, if P then f i else 0 := by
  split_ifs <;> simp
lemma dH_eq (I J) : CI.element (2 * uoN) (· % 2) unE (fun p q => uoH (p / 2) (q / 2)) (fun p q r s => uoG (p / 2) (q / 2) (r / 2) (s / 2)) (CI.basis (oc I)) (CI.basis (oc J)) = udH I J := by
  have : udH I J = unE * (if udF I J ≤ 2 then udS I J else 0) + (if udF I J ≤ 2 then ud1 I J else 0) + (if udF I J ≤ 2 then ud2 I J else 0) / 2 := by
    unfold udH; /-> ⊢ (if udF I J ≤ 2 then unE * udS I J + ud1 I J + ud2 I J / 2 else 0) = … -/ split_ifs <;> simp
  rw [this, CI.element]
  refine congrArg₂ _ (congrArg₂ _ (congrArg _ ?_) ?_) (congrArg (· / 2) ?_)
  --> ⊢ ((CI.dot (2 * uoN)) (CI.basis (oc I))) (CI.basis (oc J)) = if udF I J ≤ 2 then udS I J else 0
  · rw [dS_eq]; split_ifs with h; /-> h : udF I J ≤ 2  ⊢ udS I J = udS I J -/ · rfl
    --> h : ¬udF I J ≤ 2  ⊢ udS I J = 0
    rw [udS, if_neg (by omega)]; /-> ⊢ ↑0 = 0 -/ try simp
  --> ⊢ ∑ p ∈ range (2 * uoN), ∑ q ∈ range (2 * uoN), (if p % 2 = q % 2 then uoH (p / 2) (q / 2) else 0) * ((CI.dot (2 * uoN)) ((CI.ann p) (CI.basis (oc I)))) ((CI.ann q) (CI.basis (oc J))) = if udF I J ≤ 2 then ud1 I J else 0
  · simp only [ud1, Nat.cast_zero, its, d1, ite_zero_mul_ite_zero, ← ite_and]
    refine sc fun p hp => sc fun q hq => if_congr ?_ rfl rfl
    --> p : ℕ;  hp : p < 2 * uoN;  q : ℕ;  hq : q < 2 * uoN
    --> ⊢ p % 2 = q % 2 ∧ p ∈ oc I ∧ q ∈ oc J ∧ (oc I).erase p = (oc J).erase q ↔ udF I J ≤ 2 ∧ (udO I p = 1 ∧ udD I J p p (2 * uoN) (2 * uoN) = 0) ∧ udO J q = 1 ∧ p % 2 = q % 2 ∧ udD I J p p q q = 0 ∧ udD J I q q p p = 0
    have a : (oc I).erase p ⊆ (oc J).erase q → (oc I).erase p ⊆ oc J := fun h => h.trans (erase_subset _ _)
    have b := @near I J p p
    --> b : ((oc I).erase p).erase p ⊆ oc J → udF I J ≤ 2
    simp only [D0, oc_top, erase_idem, mem_oc, hp, hq, true_and, Subset.antisymm_iff] at b ⊢
    --> b : (oc I).erase p ⊆ oc J → udF I J ≤ 2
    --> ⊢ p % 2 = q % 2 ∧ udO I p = 1 ∧ udO J q = 1 ∧ (oc I).erase p ⊆ (oc J).erase q ∧ (oc J).erase q ⊆ (oc I).erase p ↔ udF I J ≤ 2 ∧ (udO I p = 1 ∧ (oc I).erase p ⊆ oc J) ∧ udO J q = 1 ∧ p % 2 = q % 2 ∧ (oc I).erase p ⊆ (oc J).erase q ∧ (oc J).erase q ⊆ (oc I).erase p
    constructor
    --> ⊢ p % 2 = q % 2 ∧ udO I p = 1 ∧ udO J q = 1 ∧ (oc I).erase p ⊆ (oc J).erase q ∧ (oc J).erase q ⊆ (oc I).erase p → udF I J ≤ 2 ∧ (udO I p = 1 ∧ (oc I).erase p ⊆ oc J) ∧ udO J q = 1 ∧ p % 2 = q % 2 ∧ (oc I).erase p ⊆ (oc J).erase q ∧ (oc J).erase q ⊆ (oc I).erase p
    · rintro ⟨x, y, z, u, v⟩; /-> x : p % 2 = q % 2;  y : udO I p = 1;  z : udO J q = 1;  u : (oc I).erase p ⊆ (oc J).erase q;  v : (oc J).erase q ⊆ (oc I).erase p -/ simp only [x, y, z, u, v, a u, b (a u), and_self]
    --> ⊢ … → p % 2 = q % 2 ∧ udO I p = 1 ∧ udO J q = 1 ∧ (oc I).erase p ⊆ (oc J).erase q ∧ (oc J).erase q ⊆ (oc I).erase p
    · intro h; /-> h : udF I J ≤ 2 ∧ (udO I p = 1 ∧ (oc I).erase p ⊆ oc J) ∧ udO J q = 1 ∧ p % 2 = q % 2 ∧ (oc I).erase p ⊆ (oc J).erase q ∧ (oc J).erase q ⊆ (oc I).erase p -/ simp only [h, and_self]
  --> ⊢ ∑ p ∈ range (2 * uoN), ∑ q ∈ range (2 * uoN), ∑ r ∈ range (2 * uoN), ∑ s ∈ range (2 * uoN), (if p % 2 = q % 2 ∧ r % 2 = s % 2 then uoG (p / 2) (q / 2) (r / 2) (s / 2) else 0) * ((CI.dot (2 * uoN)) ((CI.ann r) ((CI.ann p) (CI.basis (oc I))))) ((CI.ann s) ((CI.ann q) (CI.basis (oc J)))) = if udF I J ≤ 2 then ud2 I J else 0
  · simp only [ud2, ud3, Nat.cast_zero, its, d2, ite_zero_mul_ite_zero, ← ite_and]
    refine sc fun p hp => sum_comm.trans <| sc fun r hr => sc fun q hq => sc fun s hs => if_congr ?_ rfl rfl
    --> p : ℕ;  hp : p < 2 * uoN;  r : ℕ;  hr : r < 2 * uoN;  q : ℕ;  hq : q < 2 * uoN;  s : ℕ
    --> hs : s < 2 * uoN
    --> ⊢ (p % 2 = q % 2 ∧ r % 2 = s % 2) ∧ (p ∈ oc I ∧ r ∈ (oc I).erase p) ∧ (q ∈ oc J ∧ s ∈ (oc J).erase q) ∧ ((oc I).erase p).erase r = ((oc J).erase q).erase s ↔ udF I J ≤ 2 ∧ udO I p = 1 ∧ (udO I r = 1 ∧ r ≠ p ∧ udD I J p r (2 * uoN) (2 * uoN) = 0) ∧ (udO J q = 1 ∧ p % 2 = q % 2) ∧ udO J s = 1 ∧ s ≠ q ∧ r % 2 = s % 2 ∧ udD I J p r q s = 0 ∧ udD J I q s p r = 0
    have a : ((oc I).erase p).erase r ⊆ ((oc J).erase q).erase s → ((oc I).erase p).erase r ⊆ oc J := fun h => h.trans ((erase_subset _ _).trans (erase_subset _ _))
    have b := @near I J p r
    --> b : ((oc I).erase p).erase r ⊆ oc J → udF I J ≤ 2
    simp only [D0, oc_top, mem_erase, mem_oc, hp, hq, hr, hs, true_and, Subset.antisymm_iff, ne_eq] at b ⊢
    constructor
    · intro h; have u := h.2.2.2.1; simp only [h, a u, b (a u), and_self, not_false_eq_true]
    · intro h; simp only [h, and_self, not_false_eq_true]

theorem upper (h : Up.Facts) {E : ℝ} (hE : upH < E * upS) : ∃ R, Function.Injective R ∧ energyAt R < E := by
  obtain ⟨hp, hW, hR, hO, -⟩ := h
  --> hp : ∀ a < ubN, 0 < ubA a;  hW : ∀ i < uoN, 0 < uoW i i;  hR : 0 < unR 0 1 ∧ 0 < unR 0 2 ∧ 0 < unR 1 2
  --> hO : ∀ I < udN, ∀ s < 2, (∑ p ∈ range (2 * uoN), if udO I p = 1 ∧ p % 2 = s then 1 else 0) = 5
  have ne (a b) (h : 0 < unR a b) : nuc a ≠ nuc b := by rwa [← dist_eq, norm_pos_iff, sub_ne_zero] at h
  refine ⟨![nuc 0, nuc 1, nuc 2], fun i j => ?_, ?_⟩
  --> i j : Fin 3  ⊢ ![nuc 0, nuc 1, nuc 2] i = ![nuc 0, nuc 1, nuc 2] j → i = j
  · have a := ne _ _ hR.1; have b := ne _ _ hR.2.1; have c := ne _ _ hR.2.2
    --> a : nuc 0 ≠ nuc 1;  b : nuc 0 ≠ nuc 2;  c : nuc 1 ≠ nuc 2
    fin_cases i <;> fin_cases j <;> simp [a, b, c, a.symm, b.symm, c.symm]
  --> ⊢ energyAt ![nuc 0, nuc 1, nuc 2] < E
  have e : energyAt ![nuc 0, nuc 1, nuc 2] = (molecule 10 5 nucs).groundEnergy := by
    simp [energyAt, surface, nucs, List.ofFn_succ]
  have O : Orbitals uoN orb := orbitals_of_gramSchmidt (b := bf) (fun p h => trial_gto (hp p h)) ubS uoC uoW (fun p a q b => S_eq (hp p a) (hp q b))
    (fun j _ i _ => by rw [uoW]) (fun i p => by rw [uoU]) hW
  have B := CI.SpinOrbitals.interleave (φ := fun _ => orb) fun _ _ => O
  --> B : CI.SpinOrbitals (2 * uoN) (fun x => x % 2) fun p => orb (p / 2)
  have S : ∑ I ∈ range udN, udC I • CI.basis (oc I) ∈ CI.sector (2 * uoN) (· % 2) 5 5 := by
    refine Submodule.sum_mem _ fun I hI => Submodule.smul_mem _ _ (CI.basis_mem ?_)
    --> I : ℕ;  hI : I ∈ range udN
    --> ⊢ oc I ⊆ range (2 * uoN) ∧ #(oc I) = 5 + 5 ∧ #({p ∈ oc I | p % 2 = 0}) = 5 ∧ #({p ∈ oc I | p % 2 = 1}) = 5
    have c (s) (hs : s < 2) : #{p ∈ oc I | p % 2 = s} = 5 := by
      rw [oc, filter_filter, card_filter]; /-> ⊢ (∑ i ∈ range (2 * uoN), if udO I i = 1 ∧ i % 2 = s then 1 else 0) = 5 -/ exact hO I (mem_range.1 hI) s hs
    refine ⟨oc_sub I, ?_, c 0 (by omega), c 1 (by omega)⟩
    --> ⊢ #(oc I) = 5 + 5
    rw [← card_filter_add_card_filter_not (fun p => p % 2 = 0), c 0 (by omega)]
    --> ⊢ 5 + #({a ∈ oc I | ¬a % 2 = 0}) = 5 + 5
    simp only [Nat.mod_two_not_eq_zero, c 1 (by omega)]
  have N : nuclearRepulsion nucs = unE := by
    simp [nuclearRepulsion, nucs, dist_eq, unE]; /-> ⊢ 5 * 3 / unR 0 1 = 15 / unR 0 1 -/ norm_num
  rw [e]
  --> ⊢ (molecule 10 5 nucs).groundEnergy < E
  refine (regular_molecule 10 5 nucs).groundEnergy_lt (φ := CI.wave 10 5 (2 * uoN) (· % 2) (fun p => orb (p / 2)) (∑ I ∈ range udN, udC I • CI.basis (oc I))) ((smoothable_pauli 5).admits (CI.trial_wave B) CI.pauli_wave) ?_
  --> ⊢ (molecule 10 5 nucs).energy (CI.wave 10 5 (2 * uoN) (fun x => x % 2) (fun p => orb (p / 2)) (∑ I ∈ range udN, udC I • CI.basis (oc I))) < E * ∫ (x : Config 10), CI.wave 10 5 (2 * uoN) (fun x => x % 2) (fun p => orb (p / 2)) (∑ I ∈ range udN, udC I • CI.basis (oc I)) x ^ 2
  simp only [← form_self, sq]
  --> ⊢ form (molecule 10 5 nucs) … (CI.wave 10 5 (2 * uoN) (fun x => x % 2) (fun p => orb (p / 2)) …) < E * ∫ (x : Config 10), CI.wave 10 5 (2 * uoN) (fun x => x % 2) (fun p => orb (p / 2)) (∑ I ∈ range udN, udC I • CI.basis (oc I)) x * CI.wave 10 5 (2 * uoN) (fun x => x % 2) (fun p => orb (p / 2)) (∑ I ∈ range udN, udC I • CI.basis (oc I)) x
  rw [CI.element_wave els B (down := 5) rfl S S, CI.overlap_wave B (down := 5) rfl S S, CI.element_sum]
  --> ⊢ ∑ i ∈ range udN, ∑ j ∈ range udN, udC i * CI.element (2 * uoN) (fun x => x % 2) (nuclearRepulsion nucs) (fun p q => h1 (orb (p / 2)) (orb (q / 2))) (fun p q r s => g2 (orb (p / 2) * orb (q / 2)) (orb (r / 2) * orb (s / 2))) (CI.basis (oc i)) (CI.basis (oc j)) * udC j < E * ((CI.dot (2 * uoN)) …) …
  simp only [N, oH_eq hp, oG_eq hp, dH_eq]
  --> ⊢ ∑ x ∈ range udN, ∑ x_1 ∈ range udN, udC x * udH x x_1 * udC x_1 < …
  refine hE.trans_eq (congrArg _ ?_)
  --> ⊢ upS = ((CI.dot (2 * uoN)) (∑ I ∈ range udN, udC I • CI.basis (oc I))) (∑ I ∈ range udN, udC I • CI.basis (oc I))
  simp only [map_sum, map_smul, LinearMap.sum_apply, LinearMap.smul_apply, dS_eq, smul_eq_mul, mul_sum]
  --> ⊢ upS = ∑ x ∈ range udN, ∑ i ∈ range udN, udC x * (udC i * udS i x)
  exact sum_comm.trans (sc fun _ _ => sc fun _ _ => by ring)
end UB
end
end

-- Module Main
def Main.Facts : Prop :=
  ((-(38.8534 : ℝ)) ≤ (Numerics.«lower»)) ∧
  (Numerics.«upH» < ((-(32.7574 : ℝ)) * Numerics.«upS»)) ∧
  True
theorem Facts.Rad (h : _root_.Facts) : Rad.Facts := …  -- left out, as it's much like another proof
theorem Facts.Fam (h : _root_.Facts) : Fam.Facts := …  -- left out, as it's much like another proof
theorem Facts.Count (h : _root_.Facts) : Count.Facts :=
  ⟨h.2.2.2.2.2.2.2.2.2.2.2.2.2.2.1, h.2.2.2.2.2.2.2.2.2.2.2.2.2.2.2.1, trivial⟩
theorem Facts.Atom (h : _root_.Facts) : Atom.Facts := …  -- left out, as it's much like another proof
theorem Facts.Sli (h : _root_.Facts) : Sli.Facts :=
  ⟨h.2.2.2.2.2.2.2.2.2.2.2.2.2.2.2.2.2.2.2.2.2.1, h.2.2.2.2.2.2.2.2.2.2.2.2.2.2.2.2.2.2.2.2.2.2.1, trivial⟩
theorem Facts.Eri (h : _root_.Facts) : Eri.Facts := …  -- left out, as it's much like another proof
theorem Facts.Sos (h : _root_.Facts) : Sos.Facts := …  -- left out, as it's much like another proof
theorem Facts.One (h : _root_.Facts) : One.Facts := …  -- left out, as it's much like another proof
theorem Facts.Two (h : _root_.Facts) : Two.Facts :=
  ⟨h.2.2.2.2.2.2.2.2.2.2.2.2.2.2.2.2.2.2.2.2.2.2.2.2.2.2.2.2.2.2.2.2.2.2.1, h.2.2.2.2.2.2.2.2.2.2.2.2.2.2.2.2.2.2.2.2.2.2.2.2.2.2.2.2.2.2.2.2.2.2.2.1, trivial⟩
theorem Facts.Cells (h : _root_.Facts) : Cells.Facts :=
  ⟨h.2.2.2.2.2.2.2.2.2.2.2.2.2.2.2.2.2.2.2.2.2.2.2.2.2.2.2.2.2.2.2.2.2.2.2.2.1, h.2.2.2.2.2.2.2.2.2.2.2.2.2.2.2.2.2.2.2.2.2.2.2.2.2.2.2.2.2.2.2.2.2.2.2.2.2.1, h.2.2.2.2.2.2.2.2.2.2.2.2.2.2.2.2.2.2.2.2.2.2.2.2.2.2.2.2.2.2.2.2.2.2.2.2.2.2.1, trivial⟩
theorem Facts.Far (h : _root_.Facts) : Far.Facts :=
  ⟨h.2.2.2.2.2.2.2.2.2.2.2.2.2.2.2.2.2.2.2.2.2.2.2.2.2.2.2.2.2.2.2.2.2.2.2.2.2.2.2.1, h.2.2.2.2.2.2.2.2.2.2.2.2.2.2.2.2.2.2.2.2.2.2.2.2.2.2.2.2.2.2.2.2.2.2.2.2.2.2.2.2.1, h.2.2.2.2.2.2.2.2.2.2.2.2.2.2.2.2.2.2.2.2.2.2.2.2.2.2.2.2.2.2.2.2.2.2.2.2.2.2.2.2.2.1, h.2.2.2.2.2.2.2.2.2.2.2.2.2.2.2.2.2.2.2.2.2.2.2.2.2.2.2.2.2.2.2.2.2.2.2.2.2.2.2.2.2.2.1, h.2.2.2.2.2.2.2.2.2.2.2.2.2.2.2.2.2.2.2.2.2.2.2.2.2.2.2.2.2.2.2.2.2.2.2.2.2.2.2.2.2.2.2.1, trivial⟩
theorem Facts.Up (h : _root_.Facts) : Up.Facts := …  -- left out, as it's much like another proof
theorem Facts.Main (h : _root_.Facts) : Main.Facts :=
  ⟨h.2.2.2.2.2.2.2.2.2.2.2.2.2.2.2.2.2.2.2.2.2.2.2.2.2.2.2.2.2.2.2.2.2.2.2.2.2.2.2.2.2.2.2.2.2.2.2.2.1, h.2.2.2.2.2.2.2.2.2.2.2.2.2.2.2.2.2.2.2.2.2.2.2.2.2.2.2.2.2.2.2.2.2.2.2.2.2.2.2.2.2.2.2.2.2.2.2.2.2.1, trivial⟩
section
theorem main : Facts → Claim (-38.8534) ∧ ¬Claim (-32.7574) := fun h =>
  LB.both (LB.mkFF ⟨⟨h.Rad, h.Fam, h.Count, h.Atom⟩, h.Sli, h.Eri, h.Sos, h.One⟩ h.Two h.Cells h.Far)
    (le_trans (by norm_num) h.Main.1) (UB.upper h.Up (lt_of_lt_of_eq h.Main.2.1 (by norm_num)))
end
```
